# Mass gap of lattice φ⁴ theory: bounds proved in Lean

## Problem

I want a rigorous lower bound on the mass gap of φ⁴ theory on a lattice in one space dimension, which is also the softest phonon of a quantum anharmonic chain. Each site has a real field φᵢ, and the Hamiltonian is H = Σᵢ [−½ ∂²/∂φᵢ² + ½ (φᵢ₊₁ − φᵢ)² + ½ m² φᵢ² + ¼ λ φᵢ⁴], with m² = 0.5 and λ = 2 in lattice units, and no normal ordering. The gap is the difference between the two lowest energies of a ring, in the limit of many sites. Without the quartic term it would be m = 0.707. The known value, from my own diagonalization of rings, extrapolated in their length, is 1.403783.

## Result

The exact value is between 1.4037828687990587388087696271253559812372673290422753 and 1.4037828687990587388087696271253559812372673290488045. The bounds differ by 4.7e-48 of the upper one. The known value quoted above is only approximate.

## The claim in Lean 4

```lean
import Mathlib

open MeasureTheory

/-- The square of the bare mass. -/
noncomputable def massSquared : ℝ := 0.5

/-- The quartic coupling. -/
noncomputable def quartic : ℝ := 2

/-- The potential energy of the field `φ` on a ring of `L` sites. -/
noncomputable def potential {L : ℕ} [NeZero L] (φ : ZMod L → ℝ) : ℝ :=
  ∑ x, ((φ (x + 1) - φ x) ^ 2 / 2 + massSquared * φ x ^ 2 / 2 + quartic * φ x ^ 4 / 4)

/-- `ψ` is a normalised state of the field. The Hamiltonian is real, so real wavefunctions are
enough. -/
def IsState (L : ℕ) [NeZero L] (ψ : (ZMod L → ℝ) → ℝ) : Prop :=
  ContDiff ℝ (⊤ : ℕ∞) ψ ∧ HasCompactSupport ψ ∧ ∫ φ, ψ φ ^ 2 = 1

/-- The mean energy of `ψ`. -/
noncomputable def energy {L : ℕ} [NeZero L] (ψ : (ZMod L → ℝ) → ℝ) : ℝ :=
  ∫ φ, ((∑ x, fderiv ℝ ψ φ (Pi.single x 1) ^ 2 / 2) + potential φ * ψ φ ^ 2)

/-- On every large enough ring, every state orthogonal to some state `ψ` lies at least `bound` above
it. By the min–max principle, the supremum of such bounds is the gap. -/
def Claim (bound : ℝ) : Prop :=
  ∀ᶠ L : ℕ in Filter.atTop, ∀ [NeZero L], ∃ ψ, IsState L ψ ∧
    ∀ χ, IsState L χ → ∫ φ, ψ φ * χ φ = 0 → energy ψ + bound ≤ energy χ
```

## Numerical facts

These assertions were checked in ball arithmetic. The proof assumes them, as the proposition `Facts` about exact real numbers, with their definitions in the namespace `Numerics`. A body of `...` stands for an array in the certificate.

```python
bits = 256
m2 = real(0.5)
lam = real(2)

# Sizes and scalar parameters. A parameter is the sum of six floats.
def nat(i: Nat) -> Nat: ...
def limb(i: Nat, l: Nat) -> Real: ...
def num(i: Nat) -> Real:
    return sum(limb(i, l) for l in range(6))

pairs = nat(0)
nn = 2 * pairs
L = nn + 2  # The length of the reference ring.

# ---- 0. The logarithm of the ground state is concave, with curvature at least kappa. ----
kappa = num(0)
bend = num(11)
assert (0 < kappa and 0 < bend and 0 < lam and kappa ** 2 <= m2 + 3 * bend / (2 * sqrt(kappa ** 2 + 2))
        and bend * (2 + 5 * bend / (4 * sqrt(kappa ** 2 + 2) ** 3)) <= lam)

# ---- 1. A moment bootstrap: the ground energy per site is at least elow. ----
nw = nat(1)  # The number of sites in the window.
ng = nat(2)  # The number of generators: monomials (gs = 0) and forces at the site gs.
nm = nat(3)  # The number of moments.
def gs(a: Nat) -> Nat: ...
def ga(a: Nat, i: Nat) -> Nat: ...
def mo(k: Nat, i: Nat) -> Nat: ...
def Z(f: Nat, a: Nat, b: Nat) -> Real: ...
def idx(f: Nat, a: Nat, b: Nat, t: Nat) -> Nat: ...
def sh(f: Nat, a: Nat, b: Nat, t: Nat) -> Nat: ...

def unit(j: Nat, i: Nat) -> Nat:
    return 1 if i == j else 0
def vc(t: Nat) -> Real:
    return lam if t == 3 else (m2 + 2 if t == 1 else -1)
def ve(j: Nat, t: Nat, i: Nat) -> Nat:
    return 3 * unit(j, i) if t == 3 else unit(j + t - 1, i)
# The Gram form (f = 0) or the energy form (f = 1) of two generators has tn terms, with
# coefficients tc and exponents te. A force must come first.
def tn(f: Nat, a: Nat, b: Nat) -> Nat:
    return (1 if gs(b) == 0 else 4) if f == 0 else (nw if gs(a) == 0 else 4)
def tc(f: Nat, a: Nat, b: Nat, t: Nat) -> Real:
    return (1 if f == 0 else real(ga(a, t)) * ga(b, t) / 2) if gs(a) == 0 else (
        (ga(b, gs(a)) / 2 if f == 0 else vc(t)) if gs(b) == 0 else
        (vc(t) if f == 0 else vc(t) * ve(gs(a), t, gs(b)) / 2))
def te(f: Nat, a: Nat, b: Nat, t: Nat, i: Nat) -> Nat:
    return (ga(a, i) + ga(b, i) if f == 0 else (ga(a, i) - unit(t, i)) + (ga(b, i) - unit(t, i))) if gs(a) == 0 else (
        (ga(b, i) - unit(gs(a), i) if f == 0 else ga(b, i) + ve(gs(a), t, i)) if gs(b) == 0 else
        (unit(gs(b), i) + ve(gs(a), t, i) if f == 0 else ve(gs(a), t, i) - unit(gs(b), i)))
def zz(f: Nat, a: Nat, b: Nat) -> Real:
    return (Z(f, a, b) + Z(f, b, a)) * (1 / 2 if gs(a) == gs(b) else (1 if gs(b) < gs(a) else 0))

assert 3 <= nw and nw <= L and 4 <= nm and all(gs(a) + 1 < nw for a in range(ng))
assert all(psd(ng, lambda a, b: Z(f, a, b)) for f in range(2))
assert all(zz(f, a, b) == 0 or all(tc(f, a, b, t) == 0 or (idx(f, a, b, t) < nm and all(
    (te(f, a, b, t, i) if i < nw else 0) == (0 if i < sh(f, a, b, t) else mo(idx(f, a, b, t), i - sh(f, a, b, t)))
    for i in range(sh(f, a, b, t) + nw))) for t in range(tn(f, a, b))) for f in range(2) for a in range(ng) for b in range(ng))
assert all(mo(0, i) == 0 and mo(1, i) == 2 * unit(0, i) and mo(2, i) == 4 * unit(0, i)
           and mo(3, i) == unit(0, i) + unit(1, i) for i in range(nw))
def deg(k: Nat) -> Nat:
    return sum(mo(k, i) for i in range(nw))
assert all(deg(k) % 2 == 0 for k in range(nm))

@table(nm)
def slack(k: Nat) -> Real:
    return (m2 + 2 if k == 1 else (3 * lam / 4 if k == 2 else (-2 if k == 3 else 0))) - sum(
        0 if zz(f, a, b) == 0 else sum(zz(f, a, b) * tc(f, a, b, t) if idx(f, a, b, t) == k else 0 for t in range(tn(f, a, b)))
        for f in range(2) for a in range(ng) for b in range(ng))
def box(k: Nat) -> Real:
    return nw * prod((2 * real(j) + 1) / (2 * kappa) for j in range(deg(k) // 2))
elow = show(sum(slack(k) if k == 0 else -(abs(slack(k)) * box(k)) for k in range(nm)))

# ---- 2. Matrix product states for the vacuum (s = 0) and the phonon (s = 1) of the reference ring. ----
hd = nat(4)
bond = 2 * hd  # The bond dimension. The parity of a bond or site state is that of its index.
hp = nat(5)
loc = 2 * hp  # The number of one-site functions,
nh = nat(6)  # which are sums of this many Hermite functions.
sig = num(1)
e0 = num(2)  # Nearly the energy per site.
g0 = num(3)  # Nearly the gap.
nu = num(4)
scale = num(5)
def basis(l: Nat, j: Nat, n: Nat) -> Real: ...
def step(a: Nat) -> Real: ...

# Rows of whole numbers, stored digit by digit in base 256, with the zeros at the end of each line of digits left out.
def digits(row: Nat) -> Nat: ...
def width(line: Nat) -> Nat: ...
def byte(i: Nat) -> Nat: ...
@table(nat(9))
def firstline(row: Nat) -> Nat:
    return 0 if row == 0 else firstline(row - 1) + digits(row - 1)
@table(nat(10))
def firstbyte(line: Nat) -> Nat:
    return 0 if line == 0 else firstbyte(line - 1) + width(line - 1)
def stored(row: Nat, c: Nat) -> Real:
    return sum((real(byte(firstbyte(firstline(row) + l) + c)) - 128) * real(256) ** l if c < width(firstline(row) + l) else 0
               for l in range(digits(row)))

@table(loc, nh)
def hu(j: Nat, n: Nat) -> Real:
    return scale * (basis(0, j, n) + basis(1, j, n)) / sqrt(factorial(n))
assert 0 < sig and all((j + n) % 2 == 0 or hu(j, n) == 0 for j in range(loc) for n in range(nh))
# The coefficients of x^k times the j-th function, and of its k-th derivative.
def xs(k: Nat, j: Nat, n: Nat) -> Real:
    return (hu(j, n) if n < nh else 0) if k == 0 else (
        sig * (0 if n == 0 else xs(k - 1, j, n - 1)) + sig * ((real(n) + 1) * xs(k - 1, j, n + 1)))
def ds(k: Nat, j: Nat, n: Nat) -> Real:
    return xs(0, j, n) if k == 0 else (
        -(1 / (2 * sig)) * (0 if n == 0 else ds(k - 1, j, n - 1)) + 1 / (2 * sig) * ((real(n) + 1) * ds(k - 1, j, n + 1)))
# The tensor P is the sum over j < 2 half(P) of the function cf(P, j) times the matrix MM(j).
# P = 0 is the state, P = 1 the field times it, and P = 2 half of the one-site energy with a telescoping term.
def half(P: Nat) -> Nat:
    return hp if P < 2 else loc
@table(3, 2 * loc, nh + 4)
def cf(P: Nat, j: Nat, n: Nat) -> Real:
    return (xs(P, j, n) if P < 2 else
            (m2 / 2 + 1) / 2 * xs(2, j, n) + lam / 8 * xs(4, j, n) - e0 / 2 * xs(0, j, n) - 1 / 4 * ds(2, j, n)
            ) if j < loc else xs(0, j - loc, n)
@table(3, 3, 2 * loc, 2 * loc)
def O(P: Nat, Q: Nat, j: Nat, k: Nat) -> Real:
    return sum(factorial(n) * (cf(P, j, n) * cf(Q, k, n)) for n in range(nh + 4))
assert all((P + Q + k + j) % 2 == 0 or O(P, Q, j, k) == 0
           for P in range(3) for Q in range(3) for j in range(2 * half(P)) for k in range(2 * half(Q)))

def raw(j: Nat, a: Nat, b: Nat) -> Real:
    return stored((2 * j + (j + a + b) % 2) * bond + a, b // 2) * step(a) * step(b) * step(bond + j // loc * 2 + (j + a + b) % 2)
def sy(j: Nat, a: Nat, b: Nat) -> Real:
    return raw(j, max(a, b), min(a, b))
def lower(j: Nat, a: Nat, b: Nat) -> Real:
    return raw(loc + j, a, b) if b < a else 0
def full(j: Nat, s: Nat, a: Nat, b: Nat) -> Real:
    return sy(j, a, b) if j < loc else lower(j - loc, a, b) - lower(j - loc, b, a) - g0 / 2 * s * sy(j - loc, a, b)
# Only the entries that parity allows are stored.
@table(2 * loc, 2, bond, hd)
def Mc(j: Nat, s: Nat, b: Nat, c: Nat) -> Real:
    return full(j, s, 2 * c + (j + s + b) % 2, b)
def MM(j: Nat, s: Nat, a: Nat, b: Nat) -> Real:
    return Mc(j, s, b, a // 2) if (j + s + b + a) % 2 == 0 else 0
# Each column ends in zeros.
def used(j: Nat, s: Nat, b: Nat) -> Nat: ...
def reach(j: Nat, b: Nat) -> Nat: ...
assert all(used(j, s, a) <= hd and all(c < used(j, s, a) or Mc(j, s, a, c) == 0 for c in range(hd))
           and all(used(j, s, a) <= reach(j, b) for b in range(a + 1)) for a in range(bond) for j in range(2 * loc) for s in range(2))

# The leading eigenvector of the transfer matrix. The bra has s phonons and the ket has t.
def fix(s: Nat, t: Nat, a: Nat, b: Nat) -> Real:
    return stored((4 * loc + 2 * s + t) * bond + a, b // 2) * step(bond + 4)
@table(2, 2, bond, hd)
def rc(s: Nat, t: Nat, a: Nat, c: Nat) -> Real:
    return fix(s, t, a, 2 * c + (s + t + a) % 2) + fix(t, s, 2 * c + (s + t + a) % 2, a)
def rr(s: Nat, t: Nat, a: Nat, b: Nat) -> Real:
    return rc(s, t, a, b // 2) if (s + t + a + b) % 2 == 0 else 0

# G(P, Q) is that vector times the transfer matrix between the tensors P and Q. To save memory, its lower triangle is
# found nb columns at a time. We only keep how far the products of two G are from what the data claims, and how far
# G(0, 0) is from a multiple of the vector.
nz = nat(11)
nb = nat(12)
assert bond == nz * nb
def claims(z: Nat, P: Nat, R: Nat, Q: Nat, S: Nat, s: Nat, t: Nat, l: Nat) -> Real: ...
def claimed(z: Nat, P: Nat, R: Nat, Q: Nat, S: Nat, s: Nat, t: Nat) -> Real:
    return sum(claims(z, P, R, Q, S, s, t, l) for l in range(5))
def miss(z: Nat) -> Real:
    @table(nb, 2, 2, hd, 2 * loc)
    def T(i: Nat, s: Nat, t: Nat, c: Nat, k: Nat) -> Real:
        b = z * nb + i
        a = 2 * c + (k + s + t + b) % 2
        return sum(Mc(k, v, b, e) * rc(s, t - v, a, e) for v in range(t + 1) for e in range(used(k, v, b)))
    @table(nb, 3, 3, 2, 2, 2 * loc, hd)
    def W(i: Nat, P: Nat, Q: Nat, s: Nat, t: Nat, j: Nat, c: Nat) -> Real:
        return sum(O(P, Q, j, 2 * e + (P + Q + j) % 2) * T(i, s, t, c, 2 * e + (P + Q + j) % 2)
                   for e in range(half(Q))) if j < 2 * half(P) and c < reach(j, z * nb + i) else 0
    @table(nb, 3, 3, 2, 2, bond)
    def H(i: Nat, P: Nat, Q: Nat, s: Nat, t: Nat, a: Nat) -> Real:
        return sum(Mc(j, u, a, c) * W(i, P, Q, s - u, t, j, c) for j in range(2 * half(P)) for u in range(s + 1) for c in range(used(j, u, a))
                   ) if z * nb + i <= a and (P + Q + s + t + a + (z * nb + i)) % 2 == 0 and not (P == 1 and Q == 0) else 0
    def G(i: Nat, P: Nat, Q: Nat, s: Nat, t: Nat, a: Nat) -> Real:
        return H(i, 0, 1, s, t, a) if P == 1 and Q == 0 else H(i, P, Q, s, t, a)
    return sum((sum(0 if a < z * nb + i else (1 if z * nb + i < a else 1 / 2) * sum(
        G(i, P, Q, u, v, a) * G(i, R, S, s - u, t - v, a) for u in range(s + 1) for v in range(t + 1)) for i in range(nb) for a in range(bond))
        - claimed(z, P, R, Q, S, s, t)) ** 2 for P in range(3) for R in range(3) for Q in range(3) for S in range(3) for s in range(2) for t in range(2)
        ) + 2 * sum(0 if a < z * nb + i else (1 if z * nb + i < a else 1 / 2) * sum(
        abs(G(i, 0, 0, s, t, a) - (rr(s, t, a, z * nb + i) + (nu * rr(0, 0, a, z * nb + i) if s + t == 2 else 0)))
        for t in range(2) for s in range(2)) ** 2 for i in range(nb) for a in range(bond))
@table(nz)
def missed(z: Nat) -> Real:
    return miss(z)
rho = sqrt(sum(missed(z) for z in range(nz)))

# The square of the transfer matrix is the projector on that vector, plus a matrix of norm at most qq.
@table(2 * loc)
def mn(j: Nat) -> Real:
    return sqrt(sum((abs(MM(j, 0, a, b)) + abs(MM(j, 1, a, b))) ** 2 for a in range(bond) for b in range(bond)))
@table(loc)
def bn(j: Nat) -> Real:
    return sqrt(sum(MM(j, 1, a, b) ** 2 for a in range(bond) for b in range(bond)))
nl = nat(13)  # For this, only the first nl matrices are treated exactly.
@table(nl * nl, bond, bond)
def word(w: Nat, a: Nat, b: Nat) -> Real:
    return sum(Mc(w // nl, 0, a, c) * Mc(w % nl, 0, b, c) for c in range(hd)) if (w // nl + 0 + a + (w % nl + 0 + b)) % 2 == 0 else 0
top = sum(mn(j) * mn(j) for j in range(nl))
rest = (sum(abs(O(0, 0, j, k) - (1 if k == j and j < nl else 0)) * (mn(j) * mn(k)) for j in range(loc) for k in range(loc))
        + sum(bn(j) * mn(j) + mn(j) * bn(j) for j in range(nl)))
off = rest * (top + rest) + top * rest
rn = sqrt(sum(sum(abs(rr(s, t, a, b)) for t in range(2) for s in range(2)) ** 2 for a in range(bond) for b in range(bond)))
rd = sqrt(sum(sum(abs(0 if s + t == 0 else rr(s, t, a, b)) for t in range(2) for s in range(2)) ** 2
              for a in range(bond) for b in range(bond)))
def rsq(s: Nat, t: Nat) -> Real:
    return sum(rr(u, v, a, b) * rr(s - u, t - v, a, b) for a in range(bond) for b in range(bond) for u in range(s + 1) for v in range(t + 1))
def size(P: Nat, Q: Nat) -> Real:
    return sum(abs(O(P, Q, j, k)) * (mn(j) * mn(k)) for j in range(2 * half(P)) for k in range(2 * half(Q)))
eb = sqrt(sqrt(sum(size(P, Q) ** 4 for P in range(3) for Q in range(3))))
eta = show(max(rn * rho * eb + (1 + abs(nu)) * (rn * rho),
               sum(abs(rsq(s, t) - (1 if s + t == 0 else 0)) for t in range(2) for s in range(2)) * (rn * rn)))
fourth = sum(sum(word(v, a, b) * word(w, a, b) for a in range(bond) for b in range(bond)) ** 2 for v in range(nl * nl) for w in range(nl * nl))
qq = show(sqrt((sqrt(fourth) + off) ** 2 - 2 * (rsq(0, 0) - eta * bond) + (rn * rn) ** 2) + (off + (rd * rn + rn * rd + rd * rd)))
growth = ((1 + abs(nu)) * (1 + abs(nu))) ** pairs
cap = growth * (rn * rn) + 1
chain = sum(qq ** k * (bond + rn * rn) + cap for k in range(pairs))
assert nl <= loc and qq <= 1 and eta * chain * (3 + growth) <= 1 and all(size(P, Q) <= eb for P in range(3) for Q in range(3))
er = show(eb * eb * (qq ** pairs * (bond + rn * rn) + eta * chain * (3 + growth)) + (1 + nn * abs(nu)) * (2 * real(nz) * rho))

# Overlaps of ring states whose first two tensors are (P, R) and (Q, S), to within er.
def dot(P: Nat, R: Nat, Q: Nat, S: Nat, s: Nat, t: Nat) -> Real:
    return sum(claimed(z, P, R, Q, S, s, t) + claimed(z, Q, S, P, R, t, s) for z in range(nz))
def val(P: Nat, R: Nat, Q: Nat, S: Nat, s: Nat, t: Nat) -> Real:
    return dot(P, R, Q, S, s, t) + (nn * nu * dot(P, R, Q, S, 0, 0) if s + t == 2 else 0)
@table(2)
def nrm(s: Nat) -> Real:
    return val(0, 0, 0, 0, s, s)
@table(2)
def move(s: Nat) -> Real:
    return (val(0, 0, 0, 2, s, s) - val(0, 0, 1, 1, s, s) + val(0, 0, 2, 0, s, s)) / nrm(s)
def wt(s: Nat, k: Nat) -> Real:
    return -move(s) if k == 3 else (-1 if k == 1 else 1)
@table(2)
def bias(s: Nat) -> Real:
    return L * (abs(sum(wt(s, k) * val(0, 0, k % 3, 2 - k, s, s) for k in range(4))) + sum(abs(wt(s, k)) * er for k in range(4))) / (nrm(s) - er)
@table(2)
def spread(s: Nat) -> Real:
    return (real(L) ** 2 * sum(wt(s, j) * wt(s, k) * val(j % 3, 2 - j, k % 3, 2 - k, s, s) + abs(wt(s, j) * wt(s, k)) * er
                                   for j in range(4) for k in range(4)) / (nrm(s) - er))
assert all(er < nrm(s) for s in range(2))

# ---- 3. Temple's inequality encloses the gap of the reference ring. ----
shown0 = show(spread(0))
shown1 = show(spread(1))
gap = g0 + show(L * (move(1) - move(0)))
aa = show(max(bias(0), bias(1)))
XX = show(L * (e0 + move(0) - elow))
YY = num(6)
PP = (val(1, 0, 1, 0, 1, 1) + er) / (nrm(1) - er)
TT = show((val(0, 0, 1, 0, 0, 1) - er) / (sqrt(nrm(0) + er) * sqrt(nrm(1) + er)))
eps0 = show(1.000001 * (2 * kappa * aa + spread(0)) / (2 * kappa - XX))
eps1 = show(1.000001 * (2 * kappa * aa + spread(1)) / (2 * kappa - YY))
ss = sqrt((eps0 + aa) / kappa * PP + 1 / (2 * kappa) * spread(1))
cc = 0.999999 * ((gap - aa) * (TT - ss) - ss)
assert (XX < 2 * kappa and 0 < YY and YY < 2 * kappa and 0 <= eps0 and 0 <= eps1 and 0 <= TT and 2 * aa < gap
        and 2 * kappa * aa + spread(0) <= (2 * kappa - XX) * eps0 and 2 * kappa * aa + spread(1) <= (2 * kappa - YY) * eps1
        # No level lies far below the trial phonon: either kappa leaves no room for it, or the sum rule leaves no weight.
        and (gap + eps0 - kappa <= YY or 0 <= ss and ss <= TT and 0 <= cc
             and (eps0 + aa) / kappa * PP <= ss ** 2 and 1 / (2 * kappa) * spread(1) <= ss ** 2 and cc <= (gap - aa) * (TT - ss) - ss
             and 1 / 2 - kappa / (4 * (gap + eps0)) < L * cc ** 2 / (gap + eps0 + aa + (gap + eps0) * (spread(1) / YY ** 2))))
gl = gap - aa - eps1
gh = gap + eps0 + aa

# ---- 4. Every longer ring has nearly the same gap. ----
mid = nat(7)
span = nat(14)
nr = nat(8)  # The power of the resolvent.
kw = num(7)
KK = num(8)
zr = num(9)
def ww(i: Nat) -> Real: ...
def vv(i: Nat) -> Real: ...
om = num(10)
bb = kappa ** 2 + 2 - kw ** 2
assert mid + span < L and span <= mid and vv(0) == 1 and vv(L - 1) == 1 and ww(0) <= om and ww(L - 1) <= om and all(
    0 < ww(i) and ww(i) <= 1 and 0 < vv(i) and vv(i) <= 1
    and (i < mid or mid + span < i or ww(i) == 1) and (mid - span <= i and i < mid + span or vv(i) == 1)
    and ww((i + 1) % L) + ww((i + L - 1) % L) <= bb * ww(i)
    and 1 / ww((i + 1) % L) + 1 / ww((i + L - 1) % L) <= bb * (1 / ww(i))
    and vv((i + 1) % L) + vv((i + L - 1) % L) <= bb * vv(i) for i in range(L))
err = show(4 * gh ** 2 / kappa * ((vv(mid) / kw + 8 * KK ** 2 * L * om * ((real(nr) + 1) * KK + 8 * real(L) ** 2 * KK ** 2))
                                  * ((zr + gh) / (zr + kw)) ** nr + ((zr + gh) / (zr + gh + 2 * kappa)) ** nr / kappa))
lo = (zr + kw) / ((zr + kw) / (zr + gl) + 1.000001 * err) - zr
hi = (zr + kw) / ((zr + kw) / (zr + gh) - 1.000001 * err) - zr
shown2 = show(lo - g0)
shown3 = show(hi - g0)
assert (0 < kw and kw <= kappa and 1 / kw <= KK and 1 <= KK and 1 <= zr and 0 <= lo and lo < gl and gh < hi
        and err < (zr + kw) / (zr + lo) - (zr + kw) / (zr + gl) and err < (zr + kw) / (zr + gh) - (zr + kw) / (zr + hi))
assert 1.4037828687990587388087696271253559812372673290422753 <= lo and hi <= 1.4037828687990587388087696271253559812372673290488045
```

The certificate's arrays, by value or by size: gs: 101; ga: 101 × 9; Z: 2 × 101 × 101; idx: 2 × 101 × 101 × 9; sh: 2 × 101 × 101 × 9; mo: 675 × 9; used: 56 × 2 × 740; reach: 56 × 740; step: 745; basis: 2 × 28 × 104; claims: 74 × 3 × 3 × 3 × 3 × 2 × 2 × 5; digits: 85840; width: 270197; byte: 18511626; ww: 588; vv: 588; nat = [293, 9, 101, 675, 370, 14, 104, 204, 3916, 85840, 270197, 74, 10, 3, 178]; limb: 12 × 6.

The calls to `show` printed:

```text
[0.8868104376338525169116566 +/- 3.08e-26]
[7.588829393422947448027477e-64 +/- 1.30e-77]
[0.4683437810742005763978523 +/- 3.12e-26]
[2.934125605332224481668817e-59 +/- 5.00e-73]
[5.857677760502362209141355e-48 +/- 1.56e-66]
[8.601495272468511174441958e-48 +/- 1.74e-64]
[1.629246728137879019313080e-30 +/- 5.49e-56]
[5.768725670131579908919300e-54 +/- 9.83e-68]
[0.01336854205431440808332062 +/- 6.82e-28]
[0.02457336926696751067336969 +/- 9.49e-28]
[2.627320639936192628544462e-48 +/- 7.97e-67]
[3.834996257114364498531891e-48 +/- 7.74e-65]
[3.911972433164050648374846e-52 +/- 6.58e-78]
[1.629246728137879015449647e-30 +/- 7.29e-56]
[1.629246728137879021968837e-30 +/- 2.01e-55]
```

## Proof

Comments that start with `-->` or `/->` are Lean's own output: what is new in the first goal and its hypotheses before the next tactic, apart from very long entries. In them, … is a subterm that hasn't changed since that goal or hypothesis was last shown.

```lean
/-! Smooth functions of finitely many real variables, as a differential algebra. -/
noncomputable section
namespace Gap
open MeasureTheory Filter Topology
open scoped ContDiff

def smAlg (ι : Type) [Fintype ι] : Subalgebra ℝ ((ι → ℝ) → ℝ) where
  carrier := {f | ContDiff ℝ ∞ f}
  mul_mem' {f g} (a : ContDiff ℝ ∞ f) (b : ContDiff ℝ ∞ g) := (a.mul b : ContDiff ℝ ∞ fun x => f x * g x)
  add_mem' {f g} (a : ContDiff ℝ ∞ f) (b : ContDiff ℝ ∞ g) := (a.add b : ContDiff ℝ ∞ fun x => f x + g x)
  algebraMap_mem' c := (contDiff_const : ContDiff ℝ ∞ fun _ : ι → ℝ => c)

def SF (ι : Type) [Fintype ι] : Type := ↥(smAlg ι)

variable {ι : Type} [Fintype ι]

instance : CommRing (SF ι) := inferInstanceAs (CommRing ↥(smAlg ι))
instance : Algebra ℝ (SF ι) := inferInstanceAs (Algebra ℝ ↥(smAlg ι))
instance : FunLike (SF ι) (ι → ℝ) ℝ := ⟨fun f => f.1, fun _ _ h => Subtype.ext h⟩

namespace SF
def mk (f : (ι → ℝ) → ℝ) (h : ContDiff ℝ ∞ f) : SF ι := ⟨f, h⟩
variable (f g : SF ι) (x : ι → ℝ)
@[ext] lemma ext {f g : SF ι} (h : ∀ x, f x = g x) : f = g := DFunLike.ext _ _ h
@[fun_prop] lemma sm : ContDiff ℝ ∞ f := f.2
@[fun_prop] lemma cont : Continuous f := f.sm.continuous
@[fun_prop] lemma diff : Differentiable ℝ f := f.sm.differentiable (by simp)
@[simp] lemma mk_ap (f : (ι → ℝ) → ℝ) (h) : mk f h x = f x := rfl
@[simp] lemma add_ap : (f + g) x = f x + g x := rfl
@[simp] lemma sub_ap : (f - g) x = f x - g x := rfl
@[simp] lemma neg_ap : (-f) x = -f x := rfl
@[simp] lemma mul_ap : (f * g) x = f x * g x := rfl
@[simp] lemma pow_ap (n : ℕ) : (f ^ n) x = f x ^ n := rfl
@[simp] lemma smul_ap (c : ℝ) : (c • f) x = c * f x := rfl
@[simp] lemma one_ap : (1 : SF ι) x = 1 := rfl
@[simp] lemma zero_ap : (0 : SF ι) x = 0 := rfl
@[simp] lemma sum_ap {α} (s : Finset α) (f : α → SF ι) : (∑ a ∈ s, f a) x = ∑ a ∈ s, f a x := by
  classical induction s using Finset.induction_on <;> simp [*]
@[simp] lemma prod_ap {α} (s : Finset α) (f : α → SF ι) : (∏ a ∈ s, f a) x = ∏ a ∈ s, f a x := by
  classical induction s using Finset.induction_on <;> simp [*]
def cmp (β : ℝ → ℝ) (h : ContDiff ℝ ∞ β) : SF ι := mk (fun x => β (f x)) (h.comp f.sm)
@[simp] lemma cmp_ap (β h) : f.cmp β h x = β (f x) := rfl
def exp : SF ι := f.cmp Real.exp Real.contDiff_exp
@[simp] lemma exp_ap : f.exp x = Real.exp (f x) := rfl
def shift (q : ι → ℝ) : SF ι := mk (fun x => f (x + q)) (by fun_prop)
@[simp] lemma shift_ap (q) : f.shift q x = f (x + q) := rfl
end SF

def co (i : ι) : SF ι := SF.mk (fun x => x i) (by fun_prop)
@[simp] lemma co_ap (i : ι) (x) : co i x = x i := rfl

def pull {κ : Type} [Fintype κ] (e : ι → κ) : SF ι →ₐ[ℝ] SF κ where
  toFun f := SF.mk (fun x => f (fun i => x (e i))) (by fun_prop)
  map_one' := rfl
  map_mul' _ _ := rfl
  map_zero' := rfl
  map_add' _ _ := rfl
  commutes' _ := rfl
@[simp] lemma pull_ap {κ : Type} [Fintype κ] (e : ι → κ) (f : SF ι) (x) :
    pull e f x = f (fun i => x (e i)) := rfl
@[simp] lemma pull_co {κ : Type} [Fintype κ] (e : ι → κ) (i) : pull e (co i) = co (e i) := rfl

variable [DecidableEq ι]

def D (i : ι) : SF ι →ₗ[ℝ] SF ι where
  toFun f := SF.mk (fun x => fderiv ℝ f x (Pi.single i 1))
    ((f.sm.fderiv_right (by simp)).clm_apply contDiff_const)
  map_add' f g := by
    --> ⊢ SF.mk (fun x => (fderiv ℝ (⇑(f + g)) x) (Pi.single i 1)) ⋯ = SF.mk (fun x => (fderiv ℝ (⇑f) x) (Pi.single i 1)) ⋯ + SF.mk (fun x => (fderiv ℝ (⇑g) x) (Pi.single i 1)) ⋯
    ext x
    --> x : ι → ℝ  ⊢ (SF.mk … ⋯) x = (… + …) x
    exact congrArg (fun l => l (Pi.single i 1)) (fderiv_add (f.diff x) (g.diff x))
  map_smul' c f := by
    --> ⊢ SF.mk (fun x => (fderiv ℝ (⇑(c • f)) x) (Pi.single i 1)) ⋯ = (RingHom.id ℝ) c • SF.mk (fun x => (fderiv ℝ (⇑f) x) (Pi.single i 1)) ⋯
    ext x
    --> x : ι → ℝ  ⊢ (SF.mk … ⋯) x = ((RingHom.id ℝ) c • …) x
    exact congrArg (fun l => l (Pi.single i 1)) (fderiv_const_smul (f.diff x) c)

lemma D_def (i : ι) (f : SF ι) (x) : D i f x = fderiv ℝ f x (Pi.single i 1) := rfl

lemma D_comm (i j : ι) (f : SF ι) : D i (D j f) = D j (D i f) := by
  ext x
  --> x : ι → ℝ  ⊢ ((D i) ((D j) f)) x = ((D j) ((D i) f)) x
  have h : ∀ i j, D i (D j f) x = fderiv ℝ (fderiv ℝ f) x (Pi.single i 1) (Pi.single j 1) := by
    intro i j
    change fderiv ℝ (fun x => fderiv ℝ f x (Pi.single j 1)) x _ = _
    --> ⊢ (fderiv ℝ (fun x => (fderiv ℝ (⇑f) x) (Pi.single j 1)) x) (Pi.single i 1) = …
    rw [fderiv_clm_apply ((f.sm.fderiv_right (m := ∞) (by simp)).differentiable (by simp) x)
      (differentiableAt_const _)]
    --> ⊢ (fderiv ℝ (⇑f) x ∘SL fderiv ℝ (fun x => Pi.single j 1) x + (fderiv ℝ (fderiv ℝ ⇑f) x).flip (Pi.single j 1)) (Pi.single i 1) = …
    simp
  rw [h, h]
  --> ⊢ ((fderiv ℝ (fderiv ℝ ⇑f) x) (Pi.single i 1)) (Pi.single j 1) = ((fderiv ℝ (fderiv ℝ ⇑f) x) (Pi.single j 1)) (Pi.single i 1)
  exact (f.sm.contDiffAt.isSymmSndFDerivAt (by simp; exact WithTop.coe_le_coe.2 le_top)) _ _

/-- Test functions. -/
def CS (f : SF ι) : Prop := HasCompactSupport f
lemma CS.D {f : SF ι} (h : CS f) (i) : CS (D i f) := HasCompactSupport.fderiv_apply (𝕜 := ℝ) h _
lemma CS.mulr {f : SF ι} (h : CS f) (g : SF ι) : CS (f * g) := HasCompactSupport.mul_right (f' := g) h
lemma CS.mull {f : SF ι} (h : CS f) (g : SF ι) : CS (g * f) := mul_comm f g ▸ h.mulr g
lemma CS.add {f g : SF ι} (h : CS f) (k : CS g) : CS (f + g) := HasCompactSupport.add h k
lemma CS.smul {f : SF ι} (h : CS f) (c : ℝ) : CS (c • f) := by simpa using h.mull (c • 1)
def Tests (ι : Type) [Fintype ι] [DecidableEq ι] : Submodule ℝ (SF ι) where
  carrier := {f | CS f}
  add_mem' := CS.add
  zero_mem' := HasCompactSupport.zero
  smul_mem' c _ h := CS.smul h c
lemma CS.sub {f g : SF ι} (h : CS f) (k : CS g) : CS (f - g) := (Tests ι).sub_mem h k
lemma CS.sum {α} [Fintype α] {f : α → SF ι} (h : ∀ a, CS (f a)) : CS (∑ a, f a) :=
  (Tests ι).sum_mem fun a _ => h a

lemma line' (f : SF ι) (x v : ι → ℝ) (t : ℝ) :
    HasDerivAt (fun t : ℝ => f (x + t • v)) (∑ i, v i * D i f (x + t • v)) t := by
  have h := (f.diff (x + t • v)).hasFDerivAt.comp_hasDerivAt t
    (((hasDerivAt_id' t).smul_const v).const_add x)
  --> h : HasDerivAt (⇑f ∘ fun x_1 => x + x_1 • v) ((fderiv ℝ (⇑f) (x + t • v)) (1 • v)) t
  refine h.congr_deriv ?_
  --> ⊢ (fderiv ℝ (⇑f) (x + t • v)) (1 • v) = ∑ i, v i * ((D i) f) (x + t • v)
  generalize x + t • v = y
  --> y : ι → ℝ  ⊢ (fderiv ℝ (⇑f) y) (1 • v) = ∑ i, v i * ((D i) f) y
  conv_lhs => rw [one_smul, pi_eq_sum_univ' v]
  --> ⊢ (fderiv ℝ (⇑f) y) (∑ i, v i • Pi.single i 1) = ∑ i, v i * ((D i) f) y
  simp [D_def]

lemma line (f : SF ι) (x : ι → ℝ) (i : ι) :
    HasDerivAt (fun t : ℝ => f (x + t • Pi.single i 1)) (D i f x) 0 := by
  refine (line' f x (Pi.single i 1) 0).congr_deriv ?_
  --> ⊢ ∑ i_1, Pi.single i 1 i_1 * ((D i_1) f) (x + 0 • Pi.single i 1) = ((D i) f) x
  simp [Pi.single_apply]

attribute [irreducible] D

lemma D_eq {f : SF ι} {x : ι → ℝ} {i : ι} {a : ℝ}
    (h : HasDerivAt (fun t : ℝ => f (x + t • Pi.single i 1)) a 0) : D i f x = a :=
  (line f x i).unique h

@[simp] lemma D_mul (i : ι) (f g : SF ι) : D i (f * g) = D i f * g + f * D i g := by
  ext x
  --> x : ι → ℝ  ⊢ ((D i) (f * g)) x = ((D i) f * g + f * (D i) g) x
  have := (line f x i).mul (line g x i)
  --> this : HasDerivAt ((fun t => f (x + t • Pi.single i 1)) * fun t => g (x + t • Pi.single i 1)) (((D i) f) x * g (x + 0 • Pi.single i 1) + f (x + 0 • Pi.single i 1) * ((D i) g) x) 0
  exact (D_eq (f := f * g) this).trans (by simp)
@[simp] lemma D_one (i : ι) : D i (1 : SF ι) = 0 := by
  ext x
  --> x : ι → ℝ  ⊢ ((D i) 1) x = 0 x
  exact D_eq (f := 1) (hasDerivAt_const _ (1 : ℝ))
@[simp] lemma D_co (i j : ι) : D i (co j) = (if j = i then 1 else 0 : ℝ) • 1 := by
  ext x
  --> x : ι → ℝ  ⊢ ((D i) (co j)) x = ((if j = i then 1 else 0) • 1) x
  refine (D_eq (f := co j)
    (((hasDerivAt_id' 0).mul_const ((Pi.single i 1 : ι → ℝ) j)).const_add (x j))).trans ?_
  --> ⊢ 1 * Pi.single i 1 j = ((if j = i then 1 else 0) • 1) x
  rw [SF.smul_ap]; /-> ⊢ 1 * Pi.single i 1 j = (if j = i then 1 else 0) * 1 x -/ simp [Pi.single_apply]
@[simp] lemma SF.ite_ap (p : Prop) [Decidable p] (f g : SF ι) (x) :
    (if p then f else g) x = if p then f x else g x := by split <;> rfl
lemma D_comp {f g : SF ι} {β : ℝ → ℝ} (h : ∀ x, g x = β (f x)) {x b} (hb : HasDerivAt β b (f x))
    (i : ι) : D i g x = b * D i f x := by
  apply D_eq
  --> ⊢ HasDerivAt (fun t => g (x + t • Pi.single i 1)) (b * ((D i) f) x) 0
  simp only [h]
  --> ⊢ HasDerivAt (fun t => β (f (x + t • Pi.single i 1))) (b * ((D i) f) x) 0
  exact hb.comp_of_eq 0 (line f x i) (by simp)
@[simp] lemma D_cmp (i : ι) (f : SF ι) (β h x) : D i (f.cmp β h) x = deriv β (f x) * D i f x :=
  D_comp (β := β) (fun _ => rfl) (h.differentiable (by simp) _).hasDerivAt i
@[simp] lemma D_exp (i : ι) (f : SF ι) : D i f.exp = f.exp * D i f := by
  ext x; /-> x : ι → ℝ  ⊢ ((D i) f.exp) x = (f.exp * (D i) f) x -/ simp [SF.exp]
lemma D_pow (i : ι) (f : SF ι) (n : ℕ) : D i (f ^ n) = (n : ℝ) • (f ^ (n - 1) * D i f) := by
  ext x
  --> x : ι → ℝ  ⊢ ((D i) (f ^ n)) x = (↑n • (f ^ (n - 1) * (D i) f)) x
  rw [D_comp (f := f) (g := f ^ n) (β := fun s => s ^ n) (fun _ => rfl) (hasDerivAt_pow n _)]
  --> ⊢ ↑n * f x ^ (n - 1) * ((D i) f) x = (↑n • (f ^ (n - 1) * (D i) f)) x
  simp [mul_assoc]
@[simp] lemma D_shift (i : ι) (f : SF ι) (q) : D i (f.shift q) = (D i f).shift q := by
  ext x
  --> x : ι → ℝ  ⊢ ((D i) (f.shift q)) x = (((D i) f).shift q) x
  apply D_eq
  --> ⊢ HasDerivAt (fun t => (f.shift q) (x + t • Pi.single i 1)) ((((D i) f).shift q) x) 0
  simpa [add_right_comm x q] using line f (x + q) i

lemma D_lin {κ : Type} [Fintype κ] [DecidableEq κ] {f : SF ι} {g : SF κ} (T : (κ → ℝ) →ₗ[ℝ] (ι → ℝ))
    (h : ∀ x, g x = f (T x)) (k x) : D k g x = ∑ i, T (Pi.single k 1) i * D i f (T x) := by
  apply D_eq
  --> ⊢ HasDerivAt (fun t => g (x + t • Pi.single k 1)) (∑ i, T (Pi.single k 1) i * ((D i) f) (T x)) 0
  simpa [h] using line' f (T x) (T (Pi.single k 1)) 0

lemma D_pull' {κ : Type} [Fintype κ] [DecidableEq κ] (e : ι → κ) (f : SF ι) (k) :
    D k (pull e f) = ∑ i, if e i = k then pull e (D i f) else 0 := by
  ext x
  --> x : κ → ℝ  ⊢ ((D k) ((pull e) f)) x = (∑ i, if e i = k then (pull e) ((D i) f) else 0) x
  rw [D_lin (f := f) (g := pull e f) (LinearMap.funLeft ℝ ℝ e) (fun _ => rfl)]
  --> ⊢ ∑ i, (LinearMap.funLeft ℝ ℝ e) (Pi.single k 1) i * ((D i) f) ((LinearMap.funLeft ℝ ℝ e) x) = …
  simp [Pi.single_apply]; /-> ⊢ (∑ x_1, if e x_1 = k then ((D x_1) f) ((LinearMap.funLeft ℝ ℝ e) x) else 0) = ∑ a, if e a = k then ((D a) f) fun i => x (e i) else 0 -/ rfl
lemma D_pull {κ : Type} [Fintype κ] [DecidableEq κ] {e : ι → κ} (he : e.Injective) (f : SF ι) (i) :
    D (e i) (pull e f) = pull e (D i f) := by simp [D_pull', he.eq_iff]
lemma D_pull_out {κ : Type} [Fintype κ] [DecidableEq κ] {e : ι → κ} (f : SF ι) {k}
    (h : ∀ i, e i ≠ k) : D k (pull e f) = 0 := by simp [D_pull', h]

lemma second_test {f f' : ℝ → ℝ} {a : ℝ} (h1 : ∀ t, HasDerivAt f (f' t) t) (h2 : HasDerivAt f' a 0)
    (h : ∀ t, f 0 ≤ f t) : f' 0 = 0 ∧ 0 ≤ a := by
  have hm : IsLocalMin f 0 := Eventually.of_forall h
  have h0 := hm.hasDerivAt_eq_zero (h1 0)
  --> h0 : f' 0 = 0
  have hd : deriv f = f' := funext fun t => (h1 t).deriv
  refine ⟨h0, not_lt.1 fun ha => ?_⟩
  --> ha : a < 0  ⊢ False
  have hM := isLocalMax_of_deriv_deriv_neg (f := f) (x₀ := 0) (by rwa [hd, h2.deriv]) (by rwa [hd])
    (h1 0).continuousAt
  --> hM : IsLocalMax f 0
  have : f =ᶠ[𝓝 0] fun _ => f 0 := hM.mono fun t ht => le_antisymm ht (h t)
  --> this : f =ᶠ[𝓝 0] fun x => f 0
  have := this.deriv.deriv_eq
  --> this : deriv (deriv f) 0 = deriv (deriv fun x => f 0) 0
  simp [hd, h2.deriv] at this
  --> this : a = 0
  linarith

lemma min_test {f : SF ι} {x} (h : ∀ y, f x ≤ f y) (i : ι) : D i f x = 0 ∧ 0 ≤ D i (D i f) x := by
  have := second_test (f := fun t : ℝ => f (x + t • Pi.single i 1))
    (f' := fun t : ℝ => D i f (x + t • Pi.single i 1))
    (fun t => (line' f x _ t).congr_deriv (by simp [Pi.single_apply])) (line _ x i) (by simp [h])
  --> this : ((D i) f) (x + 0 • Pi.single i 1) = 0 ∧ 0 ≤ ((D i) ((D i) f)) x
  simpa using this

def Lap : SF ι →ₗ[ℝ] SF ι := ∑ i, D i ∘ₗ D i
lemma Lap_eq (f : SF ι) : Lap f = ∑ i, D i (D i f) := by simp [Lap]
lemma Lap_ap (f : SF ι) (x) : Lap f x = ∑ i, D i (D i f) x := by simp [Lap]
lemma CS.Lap {f : SF ι} (h : CS f) : CS (Lap f) := Lap_eq f ▸ CS.sum fun i => (h.D i).D i
lemma Lap_mul (f g : SF ι) (x) :
    Lap (f * g) x = Lap f x * g x + 2 * ∑ i, D i f x * D i g x + f x * Lap g x := by
  simp only [Lap_ap, Finset.mul_sum, Finset.sum_mul, ← Finset.sum_add_distrib]
  --> ⊢ ∑ i, ((D i) ((D i) (f * g))) x = ∑ x_1, (((D x_1) ((D x_1) f)) x * g x + 2 * (((D x_1) f) x * ((D x_1) g) x) + f x * ((D x_1) ((D x_1) g)) x)
  exact Finset.sum_congr rfl fun i _ => by simp; /-> i : ι;  x✝ : i ∈ Finset.univ  ⊢ ((D i) ((D i) f)) x * g x + ((D i) f) x * ((D i) g) x + (((D i) f) x * ((D i) g) x + f x * ((D i) ((D i) g)) x) = ((D i) ((D i) f)) x * g x + 2 * (((D i) f) x * ((D i) g) x) + f x * ((D i) ((D i) g)) x -/ ring
lemma Lap_exp (f : SF ι) (x) : Lap f.exp x = Real.exp (f x) * (∑ i, D i f x ^ 2 + Lap f x) := by
  simp only [Lap_ap, Finset.mul_sum, ← Finset.sum_add_distrib]
  --> ⊢ ∑ i, ((D i) ((D i) f.exp)) x = ∑ i, Real.exp (f x) * (((D i) f) x ^ 2 + ((D i) ((D i) f)) x)
  exact Finset.sum_congr rfl fun i _ => by simp; /-> i : ι;  x✝ : i ∈ Finset.univ  ⊢ Real.exp (f x) * ((D i) f) x * ((D i) f) x + Real.exp (f x) * ((D i) ((D i) f)) x = … -/ ring
@[simp] lemma Lap_one : Lap (1 : SF ι) = 0 := by simp [Lap_eq]
lemma Lap_min {f : SF ι} {x} (h : ∀ y, f x ≤ f y) : 0 ≤ Lap f x := by
  rw [Lap_ap]; /-> ⊢ 0 ≤ ∑ i, ((D i) ((D i) f)) x -/ exact Finset.sum_nonneg fun i _ => (min_test h i).2

lemma lipschitz {f : SF ι} {A : ι → ℝ} (h : ∀ i x, |D i f x| ≤ A i) (x) :
    |f x - f 0| ≤ ∑ i, A i * |x i| := by
  obtain ⟨c, -, hc⟩ := exists_hasDerivAt_eq_slope _ _ zero_lt_one
    (fun t _ => (line' f 0 x t).continuousAt.continuousWithinAt) (fun t _ => line' f 0 x t)
  --> c : ℝ;  hc : ∑ i, x i * ((D i) f) (0 + c • x) = (f (0 + 1 • x) - f (0 + 0 • x)) / (1 - 0)
  simp at hc
  --> hc : ∑ x_1, x x_1 * ((D x_1) f) (c • x) = f x - f 0
  rw [← hc]
  --> ⊢ |∑ x_1, x x_1 * ((D x_1) f) (c • x)| ≤ ∑ i, A i * |x i|
  refine (Finset.abs_sum_le_sum_abs _ _).trans (Finset.sum_le_sum fun i _ => ?_)
  --> i : ι;  x✝ : i ∈ Finset.univ  ⊢ |x i * ((D i) f) (c • x)| ≤ A i * |x i|
  rw [abs_mul, mul_comm]; gcongr; /-> ⊢ |((D i) f) (c • x)| ≤ A i -/ exact h _ _

/-- The squared Euclidean norm. -/
def r2 : SF ι := ∑ i, co i * co i
lemma r2_ap (x : ι → ℝ) : r2 x = ∑ i, x i ^ 2 := by simp [r2, sq]
lemma r2_nonneg (x : ι → ℝ) : 0 ≤ r2 x := by rw [r2_ap]; /-> ⊢ 0 ≤ ∑ i, x i ^ 2 -/ positivity
lemma sq_le_r2 (x : ι → ℝ) (i) : x i ^ 2 ≤ r2 x := by
  rw [r2_ap]; /-> ⊢ x i ^ 2 ≤ ∑ i, x i ^ 2 -/ exact Finset.single_le_sum (f := fun i => x i ^ 2) (fun _ _ => sq_nonneg _) (by simp)
@[simp] lemma D_r2 (i : ι) : D i r2 = (2 : ℝ) • co i := by
  simp [r2, Finset.sum_add_distrib, two_smul]
@[simp] lemma Lap_r2 (x : ι → ℝ) : Lap r2 x = 2 * Fintype.card ι := by simp [Lap_ap, mul_comm]
lemma norm_le_r2 (x : ι → ℝ) : ‖x‖ ≤ r2 x + 1 := by
  refine (pi_norm_le_iff_of_nonneg (by linarith [r2_nonneg x])).2 fun i => ?_
  --> i : ι  ⊢ ‖x i‖ ≤ r2 x + 1
  rw [Real.norm_eq_abs]; /-> ⊢ |x i| ≤ r2 x + 1 -/ nlinarith [sq_le_r2 x i, sq_abs (x i), sq_nonneg (|x i| - 1)]
lemma r2_tendsto : Tendsto (r2 : SF ι) (cocompact _) atTop :=
  tendsto_atTop_mono (fun x => by linarith [norm_le_r2 x])
    (tendsto_atTop_add_const_right _ (-1) tendsto_norm_cocompact_atTop)
lemma r2_compact (R : ℝ) : IsCompact {x : ι → ℝ | r2 x ≤ R} :=
  (isCompact_closedBall 0 (R + 1)).of_isClosed_subset (isClosed_le (by fun_prop) (by fun_prop))
    fun x (h : r2 x ≤ R) => by simp; /-> ⊢ ‖x‖ ≤ R + 1 -/ linarith [norm_le_r2 x]
lemma r2_bound {f : (ι → ℝ) → ℝ} (hf : Continuous f) (R : ℝ) : ∃ C, 0 < C ∧ ∀ x, r2 x ≤ R → f x ≤ C := by
  obtain ⟨C, hC⟩ := (r2_compact (ι := ι) R).bddAbove_image hf.continuousOn
  --> C : ℝ;  hC : C ∈ upperBounds (f '' {x | r2 x ≤ R})
  exact ⟨max C 1, by positivity, fun x h => (hC ⟨x, h, rfl⟩).trans (le_max_left _ _)⟩

lemma cutoffs (ι : Type) [Fintype ι] [DecidableEq ι] : ∃ (η : ℕ → SF ι) (ε : ℕ → ℝ),
    Tendsto ε atTop (𝓝 0) ∧ (∀ n, 0 ≤ ε n) ∧ (∀ n, CS (η n)) ∧ (∀ n x, |η n x| ≤ 1) ∧
    (∀ (n : ℕ) x, ‖x‖ ≤ n → η n x = 1) ∧ ∀ n i x, |D i (η n) x| ≤ ε n := by
  let b : ContDiffBump (0 : ι → ℝ) := ⟨1, 2, by norm_num, by norm_num⟩
  let f : SF ι := SF.mk b b.contDiff
  have hf : CS f := b.hasCompactSupport
  choose C hC using fun i => (D i f).cont.bounded_above_of_compact_support (hf.D i)
  --> C : ι → ℝ;  hC : ∀ (i : ι) (x : ι → ℝ), ‖((D i) f) x‖ ≤ C i
  refine ⟨fun n => SF.mk (fun x => f ((n + 1 : ℝ)⁻¹ • x)) (by fun_prop),
    fun n => (n + 1 : ℝ)⁻¹ * ‖C‖, ?_, fun n => by positivity, fun n => ?_, fun n x => ?_,
    fun n x h => ?_, fun n i x => ?_⟩
  --> ⊢ Tendsto (fun n => (↑n + 1)⁻¹ * ‖C‖) atTop (𝓝 0)
  · simpa using (tendsto_one_div_add_atTop_nhds_zero_nat (𝕜 := ℝ)).mul_const ‖C‖
  --> n : ℕ  ⊢ CS ((fun n => SF.mk (fun x => f ((↑n + 1)⁻¹ • x)) ⋯) n)
  · exact HasCompactSupport.comp_smul hf (c := (n + 1 : ℝ)⁻¹) (by positivity)
  --> n : ℕ;  x : ι → ℝ  ⊢ |((fun n => SF.mk (fun x => f ((↑n + 1)⁻¹ • x)) ⋯) n) x| ≤ 1
  · exact abs_le.2 ⟨le_trans (by norm_num) b.nonneg, b.le_one⟩
  --> n : ℕ;  x : ι → ℝ;  h : ‖x‖ ≤ ↑n  ⊢ ((fun n => SF.mk (fun x => f ((↑n + 1)⁻¹ • x)) ⋯) n) x = 1
  · apply b.one_of_mem_closedBall
    --> ⊢ (↑n + 1)⁻¹ • x ∈ Metric.closedBall 0 b.rIn
    rw [mem_closedBall_zero_iff, norm_smul, Real.norm_of_nonneg (by positivity),
      inv_mul_le_iff₀ (by positivity)]
    --> ⊢ ‖x‖ ≤ (↑n + 1) * b.rIn
    change _ ≤ _ * 1; /-> ⊢ ‖x‖ ≤ (↑n + 1) * 1 -/ linarith
  --> n : ℕ;  i : ι;  x : ι → ℝ
  --> ⊢ |((D i) ((fun n => SF.mk (fun x => f ((↑n + 1)⁻¹ • x)) ⋯) n)) x| ≤ (fun n => (↑n + 1)⁻¹ * ‖C‖) n
  · rw [D_lin (f := f) ((n + 1 : ℝ)⁻¹ • LinearMap.id) (fun _ => rfl)]
    --> ⊢ |∑ i_1, ((↑n + 1)⁻¹ • LinearMap.id) (Pi.single i 1) i_1 * ((D i_1) f) (((↑n + 1)⁻¹ • LinearMap.id) x)| ≤ (fun n => (↑n + 1)⁻¹ * ‖C‖) n
    simp [Pi.single_apply]
    --> ⊢ |↑n + 1|⁻¹ * |((D i) f) ((↑n + 1)⁻¹ • x)| ≤ (↑n + 1)⁻¹ * ‖C‖
    rw [abs_of_pos (by positivity)]; gcongr
    --> ⊢ |((D i) f) ((↑n + 1)⁻¹ • x)| ≤ ‖C‖
    exact (hC i _).trans ((le_abs_self _).trans (norm_le_pi_norm C i))

lemma cut_eventually {η : ℕ → SF ι} (h : ∀ (n : ℕ) x, ‖x‖ ≤ n → η n x = 1) (x) :
    Tendsto (fun n => η n x) atTop (𝓝 1) :=
  tendsto_const_nhds.congr' ((tendsto_natCast_atTop_atTop.eventually_ge_atTop ‖x‖).mono
    fun n hn => (h n x hn).symm)

end Gap
end

/-! Integration by parts against `exp (-2 U)`, with no assumptions on growth. -/
noncomputable section
namespace Gap
open MeasureTheory Filter Topology
open scoped ContDiff
variable {ι : Type} [Fintype ι] [DecidableEq ι]

/-- The weighted divergence. -/
def dvg (U : SF ι) (X : ι → SF ι) : SF ι := ∑ i, (D i (X i) - (2 : ℝ) • (D i U * X i))
lemma dvg_ap (U : SF ι) (X : ι → SF ι) (x) :
    dvg U X x = ∑ i, (D i (X i) x - 2 * (D i U x * X i x)) := by
  simp only [dvg, SF.sum_ap]; /-> ⊢ ∑ a, ((D a) (X a) - 2 • ((D a) U * X a)) x = ∑ i, (((D i) (X i)) x - 2 * (((D i) U) x * (X i) x)) -/ rfl

/-- The Hamiltonian after the ground state transformation. -/
def Lop (U : SF ι) : SF ι →ₗ[ℝ] SF ι :=
  ∑ i, (LinearMap.mulLeft ℝ (D i U) ∘ₗ D i - (1 / 2 : ℝ) • D i ∘ₗ D i)
lemma Lop_eq (U f : SF ι) : Lop U f = ∑ i, (D i U * D i f - (1 / 2 : ℝ) • D i (D i f)) := by
  simp only [Lop, LinearMap.sum_apply]; /-> ⊢ ∑ d, (LinearMap.mulLeft ℝ ((D d) U) ∘ₗ D d - (1 / 2) • D d ∘ₗ D d) f = … -/ rfl
lemma Lop_ap (U f : SF ι) (x) : Lop U f x = ∑ i, (D i U x * D i f x - 1 / 2 * D i (D i f) x) := by
  simp only [Lop_eq, SF.sum_ap]; /-> ⊢ ∑ a, ((D a) U * (D a) f - (1 / 2) • (D a) ((D a) f)) x = … -/ rfl
@[simp] lemma Lop_one (U : SF ι) : Lop U 1 = 0 := by simp [Lop_eq]
lemma Lop_lap (U f : SF ι) (x) : Lop U f x = ∑ i, D i U x * D i f x - 1 / 2 * Lap f x := by
  simp [Lop_ap, Lap_ap, Finset.mul_sum]
lemma CS.Lop {f : SF ι} (h : CS f) (U) : CS (Lop U f) :=
  Lop_eq U f ▸ CS.sum fun i => ((h.D i).mull _).sub (((h.D i).D i).smul _)

lemma dvg_mul (U g : SF ι) (X : ι → SF ι) (x) :
    dvg U (fun i => g * X i) x = g x * dvg U X x + ∑ i, D i g x * X i x := by
  simp only [dvg_ap, Finset.mul_sum, ← Finset.sum_add_distrib]
  --> ⊢ ∑ i, (((D i) (g * X i)) x - 2 * (((D i) U) x * (g * X i) x)) = ∑ x_1, (g x * (((D x_1) (X x_1)) x - 2 * (((D x_1) U) x * (X x_1) x)) + ((D x_1) g) x * (X x_1) x)
  exact Finset.sum_congr rfl fun i _ => by simp; /-> i : ι;  x✝ : i ∈ Finset.univ  ⊢ ((D i) g) x * (X i) x + g x * ((D i) (X i)) x - 2 * (((D i) U) x * (g x * (X i) x)) = g x * (((D i) (X i)) x - 2 * (((D i) U) x * (X i) x)) + ((D i) g) x * (X i) x -/ ring
lemma dvg_grad (U f : SF ι) (x) : dvg U (fun i => D i f) x = -2 * Lop U f x := by
  simp only [dvg_ap, Lop_ap, Finset.mul_sum]
  --> ⊢ ∑ i, (((D i) ((D i) f)) x - 2 * (((D i) U) x * ((D i) f) x)) = ∑ i, -2 * (((D i) U) x * ((D i) f) x - 1 / 2 * ((D i) ((D i) f)) x)
  exact Finset.sum_congr rfl fun i _ => by ring
lemma dvg_sum {α} [Fintype α] (U : SF ι) (X : α → ι → SF ι) (x) :
    dvg U (fun i => ∑ a, X a i) x = ∑ a, dvg U (X a) x := by
  simp only [dvg_ap]
  --> ⊢ ∑ i, (((D i) (∑ a, X a i)) x - 2 * (((D i) U) x * (∑ a, X a i) x)) = ∑ x_1, ∑ i, (((D i) (X x_1 i)) x - 2 * (((D i) U) x * (X x_1 i) x))
  rw [Finset.sum_comm]
  --> ⊢ … = ∑ y, ∑ x_1, (((D y) (X x_1 y)) x - 2 * (((D y) U) x * (X x_1 y) x))
  exact Finset.sum_congr rfl fun i _ => by simp [Finset.mul_sum]
lemma dvg_add (U : SF ι) (X Y : ι → SF ι) (x) :
    dvg U (fun i => X i + Y i) x = dvg U X x + dvg U Y x := by
  simp only [dvg_ap, ← Finset.sum_add_distrib]
  --> ⊢ ∑ i, (((D i) (X i + Y i)) x - 2 * (((D i) U) x * (X i + Y i) x)) = ∑ x_1, (((D x_1) (X x_1)) x - 2 * (((D x_1) U) x * (X x_1) x) + (((D x_1) (Y x_1)) x - 2 * (((D x_1) U) x * (Y x_1) x)))
  exact Finset.sum_congr rfl fun i _ => by simp; /-> i : ι;  x✝ : i ∈ Finset.univ  ⊢ ((D i) (X i)) x + ((D i) (Y i)) x - 2 * (((D i) U) x * ((X i) x + (Y i) x)) = ((D i) (X i)) x - 2 * (((D i) U) x * (X i) x) + (((D i) (Y i)) x - 2 * (((D i) U) x * (Y i) x)) -/ ring
lemma D_Lop (U f : SF ι) (i x) :
    D i (Lop U f) x = Lop U (D i f) x + ∑ j, D i (D j U) x * D j f x := by
  rw [Lop_ap, Lop_eq, map_sum, SF.sum_ap, ← Finset.sum_add_distrib]
  --> ⊢ ∑ a, ((D i) ((D a) U * (D a) f - (1 / 2) • (D a) ((D a) f))) x = ∑ x_1, (((D x_1) U) x * ((D x_1) ((D i) f)) x - 1 / 2 * ((D x_1) ((D x_1) ((D i) f))) x + ((D i) ((D x_1) U)) x * ((D x_1) f) x)
  exact Finset.sum_congr rfl fun j _ => by simp [D_comm i j]; /-> j : ι;  x✝ : j ∈ Finset.univ  ⊢ ((D j) ((D i) U)) x * ((D j) f) x + ((D j) U) x * ((D j) ((D i) f)) x - 2⁻¹ * ((D j) ((D j) ((D i) f))) x = ((D j) U) x * ((D j) ((D i) f)) x - 2⁻¹ * ((D j) ((D j) ((D i) f))) x + ((D j) ((D i) U)) x * ((D j) f) x -/ ring

structure Weight (U : SF ι) (μ : Measure (ι → ℝ)) : Prop where
  fin : IsFiniteMeasureOnCompacts μ
  pos : μ.IsOpenPosMeasure
  ibp : ∀ X : ι → SF ι, (∀ i, CS (X i)) → ∫ x, dvg U X x ∂μ = 0

variable {U : SF ι} {μ : Measure (ι → ℝ)}

lemma CS.int [IsFiniteMeasureOnCompacts μ] {f : SF ι} (h : CS f) : Integrable (fun x => f x) μ :=
  f.cont.integrable_of_hasCompactSupport h

lemma flat_weight : Weight (0 : SF ι) volume := by
  refine ⟨inferInstance, inferInstance, fun X h => ?_⟩
  --> X : ι → SF ι;  h : ∀ (i : ι), CS (X i)  ⊢ ∫ (x : ι → ℝ), (dvg 0 X) x ∂volume = 0
  simp only [dvg_ap, map_zero, SF.zero_ap, zero_mul, mul_zero, sub_zero]
  --> ⊢ ∫ (x : ι → ℝ), ∑ x_1, ((D x_1) (X x_1)) x ∂volume = 0
  rw [integral_finsetSum _ fun i _ => ((h i).D i).int]
  --> ⊢ ∑ i, ∫ (a : ι → ℝ), ((D i) (X i)) a ∂volume = 0
  refine Finset.sum_eq_zero fun i _ => ?_
  --> i : ι;  x✝ : i ∈ Finset.univ
  have := integral_mul_fderiv_eq_neg_fderiv_mul_of_integrable (μ := volume)
    (f := fun _ : ι → ℝ => (1 : ℝ)) (g := X i) (v := Pi.single i 1) (by simp)
    (by simpa [D_def] using ((h i).D i).int) (by simpa using (h i).int) (by simp)
    (fun x _ => (X i).diff x)
  --> this : ∫ (x : ι → ℝ), 1 * (fderiv ℝ (⇑(X i)) x) (Pi.single i 1) = -∫ (x : ι → ℝ), (fderiv ℝ (fun x => 1) x) (Pi.single i 1) * (X i) x
  simpa [D_def] using this

lemma sum_sq_le {α} [Fintype α] (a : α → ℝ) (i : α) : a i ^ 2 ≤ ∑ j, a j ^ 2 :=
  Finset.single_le_sum (f := fun i => a i ^ 2) (fun _ _ => sq_nonneg _) (by simp)

lemma Weight.ibp' (W : Weight U μ) {X : ι → SF ι} (hX : ∀ i, Integrable (fun x => X i x) μ)
    (hd : Integrable (fun x => dvg U X x) μ) : ∫ x, dvg U X x ∂μ = 0 := by
  have := W.fin
  --> this : IsFiniteMeasureOnCompacts μ
  obtain ⟨η, ε, hε, -, hc, h1, he, hD⟩ := cutoffs ι
  --> η : ℕ → SF ι;  ε : ℕ → ℝ;  hε : Tendsto ε atTop (𝓝 0);  hc : ∀ (n : ℕ), CS (η n)
  --> h1 : ∀ (n : ℕ) (x : ι → ℝ), |(η n) x| ≤ 1;  he : ∀ (n : ℕ) (x : ι → ℝ), ‖x‖ ≤ ↑n → (η n) x = 1
  --> hD : ∀ (n : ℕ) (i : ι) (x : ι → ℝ), |((D i) (η n)) x| ≤ ε n
  have t1 : Tendsto (fun n => ∫ x, η n x * dvg U X x ∂μ) atTop (𝓝 (∫ x, dvg U X x ∂μ)) :=
    tendsto_integral_of_dominated_convergence _ (fun n => by fun_prop) hd.norm
      (fun n => ae_of_all _ fun x => by rw [norm_mul]; /-> n : ℕ;  x : ι → ℝ  ⊢ ‖(η n) x‖ * ‖(dvg U X) x‖ ≤ ‖(dvg U X) x‖ -/ exact mul_le_of_le_one_left (norm_nonneg _) (h1 n x))
      (ae_of_all _ fun x => by simpa using (cut_eventually he x).mul_const _)
  refine tendsto_nhds_unique t1 (squeeze_zero_norm (a := fun n => ε n * ∫ x, ∑ i, |X i x| ∂μ)
    (fun n => ?_) (by simpa using hε.mul_const _))
  --> n : ℕ  ⊢ ‖∫ (x : ι → ℝ), (η n) x * (dvg U X) x ∂μ‖ ≤ ε n * ∫ (x : ι → ℝ), ∑ i, |(X i) x| ∂μ
  have h := W.ibp (fun i => η n * X i) fun i => (hc n).mulr _
  --> h : ∫ (x : ι → ℝ), (dvg U fun i => η n * X i) x ∂μ = 0
  simp only [dvg_mul] at h
  --> h : ∫ (x : ι → ℝ), (η n) x * (dvg U X) x + ∑ i, ((D i) (η n)) x * (X i) x ∂μ = 0
  rw [integral_add (by exact ((hc n).mulr _).int)
    (integrable_finsetSum _ fun i _ => by exact (((hc n).D i).mulr _).int)] at h
  --> h : ∫ (a : ι → ℝ), (η n) a * (dvg U X) a ∂μ + ∫ (a : ι → ℝ), ∑ i, ((D i) (η n)) a * (X i) a ∂μ = 0
  rw [eq_neg_of_add_eq_zero_left h, norm_neg, ← integral_const_mul]
  --> ⊢ ‖∫ (a : ι → ℝ), ∑ i, ((D i) (η n)) a * (X i) a ∂μ‖ ≤ ∫ (a : ι → ℝ), ε n * ∑ i, |(X i) a| ∂μ
  refine norm_integral_le_of_norm_le ((integrable_finsetSum _ fun i _ => (hX i).abs).const_mul _)
    (ae_of_all _ fun x => ?_)
  --> x : ι → ℝ  ⊢ ‖∑ i, ((D i) (η n)) x * (X i) x‖ ≤ ε n * ∑ i, |(X i) x|
  rw [Finset.mul_sum]
  --> ⊢ ‖∑ i, ((D i) (η n)) x * (X i) x‖ ≤ ∑ i, ε n * |(X i) x|
  exact norm_sum_le_of_le _ fun i _ => by rw [norm_mul]; /-> i : ι;  x✝ : i ∈ Finset.univ  ⊢ ‖((D i) (η n)) x‖ * ‖(X i) x‖ ≤ ε n * |(X i) x| -/ exact mul_le_mul_of_nonneg_right (hD n i x) (norm_nonneg _)

/-- Caccioppoli's inequality. -/
lemma Weight.cacc (W : Weight U μ) (X : ι → SF ι) {P F G : (ι → ℝ) → ℝ} (hP : Continuous P)
    (P0 : ∀ x, 0 ≤ P x) (G0 : ∀ x, 0 ≤ G x) (hF : Integrable F μ) (hG : Integrable G μ)
    (h : ∀ x, P x ≤ dvg U X x + F x) (hX : ∀ i x, X i x ^ 2 ≤ P x * G x) :
    Integrable P μ ∧ ∫ x, P x ∂μ ≤ ∫ x, F x ∂μ := by
  have := W.fin
  --> this : IsFiniteMeasureOnCompacts μ
  obtain ⟨η, ε, hε, ε0, hc, h1, he, hD⟩ := cutoffs ι
  --> η : ℕ → SF ι;  ε : ℕ → ℝ;  hε : Tendsto ε atTop (𝓝 0);  ε0 : ∀ (n : ℕ), 0 ≤ ε n
  --> hc : ∀ (n : ℕ), CS (η n);  h1 : ∀ (n : ℕ) (x : ι → ℝ), |(η n) x| ≤ 1
  --> he : ∀ (n : ℕ) (x : ι → ℝ), ‖x‖ ≤ ↑n → (η n) x = 1
  --> hD : ∀ (n : ℕ) (i : ι) (x : ι → ℝ), |((D i) (η n)) x| ≤ ε n
  set δ : ℕ → ℝ := fun n => Fintype.card ι * ε n with hδ
  have tδ : Tendsto δ atTop (𝓝 0) := by simpa using hε.const_mul (Fintype.card ι : ℝ)
  have h2 : ∀ n x, ‖η n x * η n x‖ ≤ 1 := fun n x => by
    --> n : ℕ;  x : ι → ℝ  ⊢ ‖(η n) x * (η n) x‖ ≤ 1
    rw [norm_mul]; /-> ⊢ ‖(η n) x‖ * ‖(η n) x‖ ≤ 1 -/ exact mul_le_one₀ (h1 n x) (norm_nonneg _) (h1 n x)
  have t1 : Tendsto (fun n => ∫ x, η n x * η n x * F x ∂μ) atTop (𝓝 (∫ x, F x ∂μ)) :=
    tendsto_integral_of_dominated_convergence _ (fun n => by have := hF.1; fun_prop) hF.norm
      (fun n => ae_of_all _ fun x => by rw [norm_mul]; /-> n : ℕ;  x : ι → ℝ  ⊢ ‖(η n) x * (η n) x‖ * ‖F x‖ ≤ ‖F x‖ -/ exact mul_le_of_le_one_left (norm_nonneg _) (h2 n x))
      (ae_of_all _ fun x => by simpa using ((cut_eventually he x).mul (cut_eventually he x)).mul_const _)
  have iP : ∀ n, Integrable (fun x => η n x * η n x * P x) μ := fun n =>
    Continuous.integrable_of_hasCompactSupport (by fun_prop) (HasCompactSupport.mul_right ((hc n).mulr (η n)))
  have key : ∀ n, (1 - δ n) * ∫ x, η n x * η n x * P x ∂μ ≤
      ∫ x, η n x * η n x * F x ∂μ + δ n * ∫ x, G x ∂μ := by
    intro n
    --> n : ℕ
    have c : ∀ i, CS (η n * η n * X i) := fun i => ((hc n).mulr _).mulr _
    have i1 : Integrable (fun x => dvg U (fun i => η n * η n * X i) x) μ :=
      CS.int (CS.sum fun i => ((c i).D i).sub (((c i).mull _).smul _))
    have i2 : Integrable (fun x => η n x * η n x * F x) μ :=
      hF.bdd_mul (by fun_prop) (ae_of_all _ (h2 n))
    have := integral_mono ((iP n).const_mul (1 - δ n)) (i1.add (i2.add (hG.const_mul (δ n)))) (fun x => by
      --> x : ι → ℝ
      --> ⊢ (1 - δ n) * ((η n) x * (η n) x * P x) ≤ ((fun x => (dvg U fun i => η n * η n * X i) x) + ((fun x => (η n) x * (η n) x * F x) + fun x => δ n * G x)) x
      have a : ∑ _i : ι, -(ε n * (η n x * η n x * P x + G x)) ≤ ∑ i, D i (η n * η n) x * X i x := by
        refine Finset.sum_le_sum fun i _ => ?_
        --> i : ι;  x✝ : i ∈ Finset.univ
        --> ⊢ -(ε n * ((η n) x * (η n) x * P x + G x)) ≤ ((D i) (η n * η n)) x * (X i) x
        have p0 : 0 ≤ η n x * η n x * P x := mul_nonneg (mul_self_nonneg _) (P0 x)
        have b : |2 * η n x * X i x| ≤ η n x * η n x * P x + G x :=
          abs_le_of_sq_le_sq (by
            --> ⊢ (2 * (η n) x * (X i) x) ^ 2 ≤ ((η n) x * (η n) x * P x + G x) ^ 2
            nlinarith [mul_le_mul_of_nonneg_left (hX i x) (sq_nonneg (η n x)),
              sq_nonneg (η n x * η n x * P x - G x)]) (by linarith [G0 x])
        have := mul_le_mul (hD n i x) b (abs_nonneg _) (ε0 n)
        --> this : |((D i) (η n)) x| * |2 * (η n) x * (X i) x| ≤ ε n * ((η n) x * (η n) x * P x + G x)
        rw [← abs_mul] at this
        --> this : |((D i) (η n)) x * (2 * (η n) x * (X i) x)| ≤ ε n * ((η n) x * (η n) x * P x + G x)
        simp only [D_mul, SF.add_ap, SF.mul_ap]; /-> ⊢ -(ε n * ((η n) x * (η n) x * P x + G x)) ≤ (((D i) (η n)) x * (η n) x + (η n) x * ((D i) (η n)) x) * (X i) x -/ linarith [(abs_le.1 this).1]
      simp only [Pi.add_apply, dvg_mul, SF.mul_ap, hδ]
      --> ⊢ (1 - ↑(Fintype.card ι) * ε n) * ((η n) x * (η n) x * P x) ≤ (η n) x * (η n) x * (dvg U X) x + ∑ i, ((D i) (η n * η n)) x * (X i) x + ((η n) x * (η n) x * F x + ↑(Fintype.card ι) * ε n * G x)
      simp only [Finset.sum_const, Finset.card_univ, nsmul_eq_mul] at a
      --> a : ↑(Fintype.card ι) * -(ε n * ((η n) x * (η n) x * P x + G x)) ≤ ∑ i, ((D i) (η n * η n)) x * (X i) x
      linarith [mul_le_mul_of_nonneg_left (h x) (mul_self_nonneg (η n x))])
    --> this : ∫ (x : ι → ℝ), (1 - δ n) * ((η n) x * (η n) x * P x) ∂μ ≤ ∫ (x : ι → ℝ), ((fun x => (dvg U fun i => η n * η n * X i) x) + ((fun x => (η n) x * (η n) x * F x) + fun x => δ n * G x)) x ∂μ
    rwa [integral_const_mul, integral_add' i1 (i2.add (hG.const_mul _)), W.ibp _ c, zero_add,
      integral_add' i2 (hG.const_mul _), integral_const_mul] at this
  have cov : AECover μ atTop fun n : ℕ => Metric.closedBall (0 : ι → ℝ) n :=
    aecover_closedBall tendsto_natCast_atTop_atTop
  have t2 : Tendsto (fun n => (∫ x, η n x * η n x * F x ∂μ + δ n * ∫ x, G x ∂μ) / (1 - δ n)) atTop
      (𝓝 (∫ x, F x ∂μ)) := by
    simpa [Pi.div_def] using (t1.add (tδ.mul_const (∫ x, G x ∂μ))).div (tδ.const_sub 1) (by simp)
  have b : ∀ᶠ n : ℕ in atTop, ∫ x in Metric.closedBall 0 n, P x ∂μ ≤
      (∫ x, η n x * η n x * F x ∂μ + δ n * ∫ x, G x ∂μ) / (1 - δ n) := by
    filter_upwards [tδ.eventually_lt_const one_pos] with n hn
    --> n : ℕ;  hn : δ n < 1
    refine le_trans ?_ ((le_div_iff₀' (by linarith)).2 (key n))
    --> ⊢ ∫ (x : ι → ℝ) in Metric.closedBall 0 ↑n, P x ∂μ ≤ ∫ (x : ι → ℝ), (η n) x * (η n) x * P x ∂μ
    refine le_trans (le_of_eq ?_) (setIntegral_le_integral (s := Metric.closedBall 0 n) (iP n)
      (ae_of_all _ fun x => mul_nonneg (mul_self_nonneg _) (P0 x)))
    --> ⊢ … = ∫ (x : ι → ℝ) in Metric.closedBall 0 ↑n, (η n) x * (η n) x * P x ∂μ
    exact setIntegral_congr_fun measurableSet_closedBall fun x hx => by simp [he n x (by simpa using hx)]
  have int : Integrable P μ := cov.integrable_of_integral_bounded_of_nonneg_ae (∫ x, F x ∂μ + 1)
    (fun n => hP.continuousOn.integrableOn_compact (isCompact_closedBall _ _)) (ae_of_all _ P0)
    (by filter_upwards [b, t2.eventually_le_const (lt_add_one _)] with n a b using a.trans b)
  exact ⟨int, le_of_tendsto_of_tendsto (cov.integral_tendsto_of_countably_generated int) t2 b⟩

/-- The smooth square-integrable functions. -/
def L2 (μ : Measure (ι → ℝ)) : Submodule ℝ (SF ι) where
  carrier := {f | MemLp (fun x => f x) 2 μ}
  add_mem' {f g} a b := MemLp.add (f := fun x => f x) (g := fun x => g x) a b
  zero_mem' := MemLp.zero' (ε := ℝ)
  smul_mem' c f h := MemLp.const_mul (f := fun x => f x) h c

lemma L2_iff {f : SF ι} : f ∈ L2 μ ↔ Integrable (fun x => f x ^ 2) μ :=
  memLp_two_iff_integrable_sq (by fun_prop)
lemma L2_mul {f g : SF ι} (hf : f ∈ L2 μ) (hg : g ∈ L2 μ) : Integrable (fun x => f x * g x) μ :=
  MemLp.integrable_mul (p := 2) (q := 2) (f := fun x => f x) (g := fun x => g x) hf hg
lemma L2_le {f : SF ι} {F} (hF : Integrable F μ) (h : ∀ x, f x ^ 2 ≤ F x) : f ∈ L2 μ :=
  L2_iff.2 (hF.mono' (by fun_prop) (ae_of_all _ fun x => by simpa using h x))
lemma L2_abs {f g : SF ι} (hg : g ∈ L2 μ) (h : ∀ x, |f x| ≤ g x) : f ∈ L2 μ :=
  L2_le (L2_iff.1 hg) fun x => sq_le_sq.2 ((h x).trans (le_abs_self _))
lemma L2_sum {α} [Fintype α] {f : α → SF ι} (h : ∀ a, f a ∈ L2 μ) :
    Integrable (fun x => ∑ a, f a x ^ 2) μ := integrable_finsetSum _ fun a _ => L2_iff.1 (h a)
lemma CS.L2 [IsFiniteMeasureOnCompacts μ] {f : SF ι} (h : CS f) : f ∈ L2 μ :=
  f.cont.memLp_of_hasCompactSupport h

lemma Weight.grad_L2 (W : Weight U μ) {α} [Fintype α] {f : α → SF ι} (hf : ∀ a, f a ∈ L2 μ) {F}
    (hF : Integrable F μ) (h : ∀ x, ∑ a, f a x * Lop U (f a) x ≤ F x) :
    (∀ a i, D i (f a) ∈ L2 μ) ∧ 0 ≤ ∫ x, F x ∂μ := by
  have := W.cacc (fun i => ∑ a, f a * D i (f a)) (P := fun x => ∑ a, ∑ i, D i (f a) x ^ 2)
    (by fun_prop) (fun x => by positivity) (fun x => by positivity) (hF.const_mul 2) (L2_sum hf)
    (fun x => by
      --> x : ι → ℝ  ⊢ ∑ a, ∑ i, ((D i) (f a)) x ^ 2 ≤ (dvg U fun i => ∑ a, f a * (D i) (f a)) x + 2 * F x
      simp only [dvg_sum, dvg_mul, dvg_grad, Finset.sum_add_distrib, sq, mul_left_comm _ (-2 : ℝ), ← Finset.mul_sum]
      --> ⊢ ∑ x_1, ∑ x_2, ((D x_2) (f x_1)) x * ((D x_2) (f x_1)) x ≤ -2 * ∑ i, (f i) x * ((Lop U) (f i)) x + ∑ x_1, ∑ i, ((D i) (f x_1)) x * ((D i) (f x_1)) x + 2 * F x
      linarith [h x])
    (fun i x => by
      --> i : ι;  x : ι → ℝ
      --> ⊢ (∑ a, f a * (D i) (f a)) x ^ 2 ≤ (∑ a, ∑ i, ((D i) (f a)) x ^ 2) * ∑ a, (f a) x ^ 2
      simp only [SF.sum_ap, SF.mul_ap]
      --> ⊢ (∑ a, (f a) x * ((D i) (f a)) x) ^ 2 ≤ (∑ a, ∑ i, ((D i) (f a)) x ^ 2) * ∑ a, (f a) x ^ 2
      refine (Finset.sum_mul_sq_le_sq_mul_sq _ _ _).trans ?_
      --> ⊢ (∑ i, (f i) x ^ 2) * ∑ i_1, ((D i) (f i_1)) x ^ 2 ≤ (∑ a, ∑ i, ((D i) (f a)) x ^ 2) * ∑ a, (f a) x ^ 2
      rw [mul_comm]; gcongr with a; /-> a : α;  a✝ : a ∈ Finset.univ  ⊢ ((D i) (f a)) x ^ 2 ≤ ∑ i, ((D i) (f a)) x ^ 2 -/ exact sum_sq_le (fun i => D i (f a) x) i)
  --> this : Integrable (fun x => ∑ a, ∑ i, ((D i) (f a)) x ^ 2) μ ∧ ∫ (x : ι → ℝ), ∑ a, ∑ i, ((D i) (f a)) x ^ 2 ∂μ ≤ ∫ (x : ι → ℝ), 2 * F x ∂μ
  refine ⟨fun a i => L2_le this.1 fun x => (sum_sq_le (fun i => D i (f a) x) i).trans
    (Finset.single_le_sum (f := fun a => ∑ i, D i (f a) x ^ 2) (fun _ _ => by positivity) (by simp)), ?_⟩
  --> ⊢ 0 ≤ ∫ (x : ι → ℝ), F x ∂μ
  have := (integral_nonneg fun x => by positivity).trans this.2
  --> this : 0 ≤ ∫ (x : ι → ℝ), 2 * F x ∂μ
  rw [integral_const_mul] at this; /-> this : 0 ≤ 2 * ∫ (a : ι → ℝ), F a ∂μ -/ linarith

lemma Weight.dom (W : Weight U μ) {f : SF ι} (hf : f ∈ L2 μ) (hL : Lop U f ∈ L2 μ) (i) :
    D i f ∈ L2 μ :=
  (W.grad_L2 (α := Unit) (fun _ => hf) (L2_mul hf hL) (by simp)).1 () i

lemma Weight.green (W : Weight U μ) {f g : SF ι} (hg : g ∈ L2 μ) (hg' : ∀ i, D i g ∈ L2 μ)
    (hf : f ∈ L2 μ) (hL : Lop U f ∈ L2 μ) :
    2 * ∫ x, g x * Lop U f x ∂μ = ∑ i, ∫ x, D i g x * D i f x ∂μ := by
  have i1 := fun i => L2_mul (hg' i) (W.dom hf hL i)
  --> i1 : ∀ (i : ι), Integrable (fun x => ((D i) g) x * ((D i) f) x) μ
  have i2 := integrable_finsetSum Finset.univ fun i _ => i1 i
  --> i2 : Integrable (fun a => ∑ i, ((D i) g) a * ((D i) f) a) μ
  have i3 := (L2_mul hg hL).const_mul 2
  --> i3 : Integrable (fun x => 2 * (g x * ((Lop U) f) x)) μ
  have e : ∀ x, dvg U (fun i => g * D i f) x = ∑ i, D i g x * D i f x - 2 * (g x * Lop U f x) :=
    fun x => by rw [dvg_mul, dvg_grad]; /-> x : ι → ℝ  ⊢ g x * (-2 * ((Lop U) f) x) + ∑ i, ((D i) g) x * ((D i) f) x = ∑ i, ((D i) g) x * ((D i) f) x - 2 * (g x * ((Lop U) f) x) -/ ring
  have := W.ibp' (X := fun i => g * D i f) (fun i => L2_mul hg (W.dom hf hL i))
    (by simp only [e]; /-> ⊢ Integrable (fun x => ∑ i, ((D i) g) x * ((D i) f) x - 2 * (g x * ((Lop U) f) x)) μ -/ exact i2.sub i3)
  --> this : ∫ (x : ι → ℝ), (dvg U fun i => g * (D i) f) x ∂μ = 0
  simp only [e] at this
  --> this : ∫ (x : ι → ℝ), ∑ i, ((D i) g) x * ((D i) f) x - 2 * (g x * ((Lop U) f) x) ∂μ = 0
  rw [integral_sub i2 i3, integral_const_mul, integral_finsetSum _ fun i _ => i1 i] at this
  --> this : ∑ i, ∫ (a : ι → ℝ), ((D i) g) a * ((D i) f) a ∂μ - 2 * ∫ (a : ι → ℝ), g a * ((Lop U) f) a ∂μ = 0
  linarith

lemma Weight.zero (W : Weight U μ) {P : (ι → ℝ) → ℝ} (hP : Continuous P) (P0 : ∀ x, 0 ≤ P x)
    (hi : Integrable P μ) (h : ∫ x, P x ∂μ ≤ 0) (x) : P x = 0 := by
  have := W.pos
  --> this : μ.IsOpenPosMeasure
  by_contra hx
  --> hx : ¬P x = 0  ⊢ False
  exact (integral_pos_of_integrable_nonneg_nonzero hP hi P0 hx).not_ge h

/-- A smooth version of the negative part. -/
lemma exists_beta : ∃ β : ℝ → ℝ, ContDiff ℝ ∞ β ∧ Monotone β ∧ (∀ s, 0 ≤ s → β s = 0) ∧
    (∀ s < 0, β s < 0) ∧ ∀ s, β s ^ 2 ≤ deriv β s * s ^ 2 := by
  refine ⟨fun s => -expNegInvGlue (-s), (expNegInvGlue.contDiff.comp contDiff_neg).neg,
    fun a b h => neg_le_neg (expNegInvGlue.monotone (neg_le_neg h)),
    fun s h => by simp [h], fun s h => by simpa using expNegInvGlue.pos_of_pos (neg_pos.2 h), fun s => ?_⟩
  --> s : ℝ  ⊢ (fun s => -expNegInvGlue (-s)) s ^ 2 ≤ deriv (fun s => -expNegInvGlue (-s)) s * s ^ 2
  have h := expNegInvGlue.hasDerivAt_polynomial_eval_inv_mul 1 (-s)
  --> h : HasDerivAt (fun x => Polynomial.eval x⁻¹ 1 * expNegInvGlue x) (Polynomial.eval (-s)⁻¹ (Polynomial.X ^ 2 * (1 - Polynomial.derivative 1)) * expNegInvGlue (-s)) (-s)
  simp at h
  --> h : HasDerivAt (fun x => expNegInvGlue x) ((s ^ 2)⁻¹ * expNegInvGlue (-s)) (-s)
  have h2 : HasDerivAt (fun s => -expNegInvGlue (-s)) _ s := (h.comp s (hasDerivAt_neg s)).neg
  --> h2 : HasDerivAt (fun s => -expNegInvGlue (-s)) (-((s ^ 2)⁻¹ * expNegInvGlue (-s) * -1)) s
  rw [h2.deriv]
  --> ⊢ (fun s => -expNegInvGlue (-s)) s ^ 2 ≤ -((s ^ 2)⁻¹ * expNegInvGlue (-s) * -1) * s ^ 2
  by_cases hs : s = 0
  --> hs : s = 0
  · simp [hs]
  --> hs : ¬s = 0
  have : expNegInvGlue (-s) ≤ 1 := by
    unfold expNegInvGlue; split
    --> h✝ : -s ≤ 0  ⊢ 0 ≤ 1
    · norm_num
    --> h✝ : ¬-s ≤ 0  ⊢ Real.exp (-(-s)⁻¹) ≤ 1
    · simp; /-> ⊢ s ≤ 0 -/ linarith
  field_simp
  --> ⊢ expNegInvGlue (-s) ^ 2 ≤ expNegInvGlue (-s)
  nlinarith [expNegInvGlue.nonneg (-s)]

/-- The maximum principle for square-integrable systems. -/
lemma Weight.max_principle (W : Weight U μ) {α} [Fintype α] {f : α → SF ι} (hf : ∀ a, f a ∈ L2 μ)
    {κ : ℝ} (hκ : 0 < κ) (h : ∀ β : ℝ → ℝ, Monotone β → (∀ s, 0 ≤ s → β s = 0) → (∀ s, β s ≤ 0) → ∀ x,
      ∑ a, β (f a x) * (Lop U (f a) x + κ * f a x) ≤ 0) (a x) : 0 ≤ f a x := by
  obtain ⟨β, sm, mono, z, neg, hβ⟩ := exists_beta
  --> β : ℝ → ℝ;  sm : ContDiff ℝ ∞ β;  mono : Monotone β;  z : ∀ (s : ℝ), 0 ≤ s → β s = 0
  --> neg : ∀ s < 0, β s < 0;  hβ : ∀ (s : ℝ), β s ^ 2 ≤ deriv β s * s ^ 2
  have np : ∀ s, β s ≤ 0 := fun s => (le_or_gt 0 s).elim (fun h => (z s h).le) fun h => (neg s h).le
  have p1 : ∀ s, 0 ≤ β s * s := fun s => (le_or_gt 0 s).elim (fun h => by simp [z s h])
    fun h => (mul_pos_of_neg_of_neg (neg s h) h).le
  have p2 : ∀ s, 0 ≤ deriv β s := fun s => mono.deriv_nonneg
  set p : α → (ι → ℝ) → ℝ := fun a x => ∑ i, deriv β (f a x) * D i (f a) x ^ 2 + 2 * κ * (β (f a x) * f a x) with hp
  have q0 : ∀ a x, 0 ≤ ∑ i, deriv β (f a x) * D i (f a) x ^ 2 := fun a x => by
    --> ⊢ 0 ≤ ∑ i, deriv β ((f a) x) * ((D i) (f a)) x ^ 2
    have := p2 (f a x); /-> this : 0 ≤ deriv β ((f a) x) -/ positivity
  have p0 : ∀ a x, 0 ≤ p a x := fun a x => add_nonneg (q0 a x) (by have := p1 (f a x); /-> this : 0 ≤ β ((f a) x) * (f a) x  ⊢ 0 ≤ 2 * κ * (β ((f a) x) * (f a) x) -/ positivity)
  have c : Continuous fun x => ∑ a, p a x := by
    have := sm.continuous; have := sm.continuous_deriv (by simp); simp only [hp]; /-> this✝ : Continuous β;  this : Continuous (deriv β)  ⊢ Continuous fun x => ∑ x_1, (∑ i, deriv β ((f x_1) x) * ((D i) (f x_1)) x ^ 2 + 2 * κ * (β ((f x_1) x) * (f x_1) x)) -/ fun_prop
  have P0 : ∀ x, 0 ≤ ∑ a, p a x := fun x => Finset.sum_nonneg fun a _ => p0 a x
  have := W.cacc (fun i => ∑ a, (f a).cmp β sm * D i (f a)) c P0 (fun x => by positivity)
    (integrable_zero _ _ _) (L2_sum hf)
    (fun x => by
      --> ⊢ ∑ a, p a x ≤ (dvg U fun i => ∑ a, (f a).cmp β sm * (D i) (f a)) x + 0 x
      have : ∑ a, p a x = dvg U (fun i => ∑ a, (f a).cmp β sm * D i (f a)) x +
          2 * ∑ a, β (f a x) * (Lop U (f a) x + κ * f a x) := by
        rw [dvg_sum, Finset.mul_sum, ← Finset.sum_add_distrib]
        --> ⊢ ∑ a, p a x = ∑ x_1, ((dvg U fun i => (f x_1).cmp β sm * (D i) (f x_1)) x + 2 * (β ((f x_1) x) * (((Lop U) (f x_1)) x + κ * (f x_1) x)))
        refine Finset.sum_congr rfl fun a _ => ?_
        --> x✝ : a ∈ Finset.univ
        --> ⊢ p a x = (dvg U fun i => (f a).cmp β sm * (D i) (f a)) x + 2 * (β ((f a) x) * (((Lop U) (f a)) x + κ * (f a) x))
        simp only [dvg_mul, dvg_grad, hp, D_cmp, SF.cmp_ap, sq, mul_assoc]; /-> ⊢ ∑ x_1, deriv β ((f a) x) * (((D x_1) (f a)) x * ((D x_1) (f a)) x) + 2 * (κ * (β ((f a) x) * (f a) x)) = β ((f a) x) * (-2 * ((Lop U) (f a)) x) + ∑ x_1, deriv β ((f a) x) * (((D x_1) (f a)) x * ((D x_1) (f a)) x) + … -/ ring
      rw [this, Pi.zero_apply]; /-> ⊢ … + 2 * ∑ a, β ((f a) x) * (((Lop U) (f a)) x + κ * (f a) x) ≤ (dvg U fun i => ∑ a, (f a).cmp β sm * (D i) (f a)) x + 0 -/ linarith [h β mono z np x])
    (fun i x => by
      --> i : ι  ⊢ (∑ a, (f a).cmp β sm * (D i) (f a)) x ^ 2 ≤ (∑ a, p a x) * ∑ a, (f a) x ^ 2
      simp only [SF.sum_ap, SF.mul_ap, SF.cmp_ap]
      --> ⊢ (∑ a, β ((f a) x) * ((D i) (f a)) x) ^ 2 ≤ (∑ a, p a x) * ∑ a, (f a) x ^ 2
      refine Finset.sum_sq_le_sum_mul_sum_of_sq_le_mul _ (fun a _ => p0 a x) (fun _ _ => sq_nonneg _) fun a _ => ?_
      --> x✝ : a ∈ Finset.univ  ⊢ (β ((f a) x) * ((D i) (f a)) x) ^ 2 ≤ p a x * (f a) x ^ 2
      have : deriv β (f a x) * D i (f a) x ^ 2 ≤ p a x := by
        simp only [hp, ← Finset.mul_sum]
        --> ⊢ … ≤ deriv β ((f a) x) * ∑ i, ((D i) (f a)) x ^ 2 + 2 * κ * (β ((f a) x) * (f a) x)
        nlinarith [p1 (f a x), mul_le_mul_of_nonneg_left (sum_sq_le (fun i => D i (f a) x) i) (p2 (f a x))]
      nlinarith [mul_le_mul_of_nonneg_right (hβ (f a x)) (sq_nonneg (D i (f a) x)),
        mul_le_mul_of_nonneg_right this (sq_nonneg (f a x))])
  --> this : Integrable (fun x => ∑ a, p a x) μ ∧ ∫ (x : ι → ℝ), ∑ a, p a x ∂μ ≤ ∫ (x : ι → ℝ), 0 x ∂μ
  have e := (Finset.sum_eq_zero_iff_of_nonneg fun a _ => p0 a x).1
    (W.zero c P0 this.1 (by simpa using this.2) x) a (by simp)
  --> e : p a x = 0
  by_contra! hx
  --> hx : (f a) x < 0  ⊢ False
  simp only [hp] at e
  --> e : ∑ i, deriv β ((f a) x) * ((D i) (f a)) x ^ 2 + 2 * κ * (β ((f a) x) * (f a) x) = 0
  nlinarith [q0 a x, mul_pos hκ (mul_pos_of_neg_of_neg (neg _ hx) hx)]

end Gap
end

/-! Weak solutions of `Δ u = a u + b` are smooth. -/
noncomputable section
namespace Gap
open MeasureTheory Filter Topology
open scoped ContDiff FourierTransform
variable {ι : Type} [Fintype ι] [DecidableEq ι]

lemma fourier_smooth {V : Type} [NormedAddCommGroup V] [InnerProductSpace ℝ V] [FiniteDimensional ℝ V]
    [MeasurableSpace V] [BorelSpace V] {F : V → ℂ} (hF : Integrable F)
    (h : ∀ k : ℕ, ∃ C, ∀ ξ, ‖𝓕 F ξ‖ * (1 + ‖ξ‖) ^ k ≤ C) :
    ∃ G : V → ℂ, ContDiff ℝ ∞ G ∧ ∀ᵐ x, F x = G x := by
  have c : Continuous (𝓕 F) :=
    VectorFourier.fourierIntegral_continuous Real.continuous_fourierChar continuous_inner hF
  have i : ∀ n : ℕ, Integrable fun ξ => ‖ξ‖ ^ n * ‖𝓕 F ξ‖ := by
    intro n
    --> n : ℕ
    obtain ⟨C, hC⟩ := h (n + (Module.finrank ℝ V + 1))
    --> C : ℝ;  hC : ∀ (ξ : V), ‖𝓕 F ξ‖ * (1 + ‖ξ‖) ^ (n + (Module.finrank ℝ V + 1)) ≤ C
    refine ((integrable_one_add_norm (E := V) (μ := volume) (r := (Module.finrank ℝ V + 1 : ℕ))
      (by simp)).const_mul C).mono' (by fun_prop) (ae_of_all _ fun ξ => ?_)
    --> ξ : V  ⊢ ‖‖ξ‖ ^ n * ‖𝓕 F ξ‖‖ ≤ C * (1 + ‖ξ‖) ^ (-↑(Module.finrank ℝ V + 1))
    rw [Real.rpow_neg (by positivity), Real.rpow_natCast, le_mul_inv_iff₀ (by positivity),
      Real.norm_of_nonneg (by positivity)]
    --> ⊢ ‖ξ‖ ^ n * ‖𝓕 F ξ‖ * (1 + ‖ξ‖) ^ (Module.finrank ℝ V + 1) ≤ C
    refine le_trans ?_ (hC ξ)
    --> ⊢ … ≤ ‖𝓕 F ξ‖ * (1 + ‖ξ‖) ^ (n + (Module.finrank ℝ V + 1))
    rw [pow_add _ n, ← mul_assoc, mul_comm (‖ξ‖ ^ n)]; gcongr; /-> ⊢ ‖ξ‖ ≤ 1 + ‖ξ‖ -/ linarith
  have i0 : Integrable (𝓕 F) := (integrable_norm_iff c.aestronglyMeasurable).1 (by simpa using i 0)
  have s : ContDiff ℝ ∞ (𝓕 (𝓕 F)) := Real.contDiff_fourier fun n _ => i n
  have flip : ∀ f g : V → ℂ, Integrable f → Integrable g → ∫ ξ, 𝓕 f ξ • g ξ = ∫ x, f x • 𝓕 g x := by
    intro f g hf hg
    --> f g : V → ℂ;  hf : Integrable f volume;  hg : Integrable g volume
    have := VectorFourier.integral_fourierIntegral_smul_eq_flip (L := innerₗ V)
      Real.continuous_fourierChar continuous_inner hf hg
    --> this : ∫ (ξ : V), VectorFourier.fourierIntegral 𝐞 volume (innerₗ V) f ξ • g ξ ∂volume = ∫ (x : V), f x • VectorFourier.fourierIntegral 𝐞 volume (innerₗ V).flip g x ∂volume
    rwa [flip_innerₗ] at this
  refine ⟨fun x => 𝓕 (𝓕 F) (-x), s.comp contDiff_neg, ae_eq_of_integral_contDiff_smul_eq
    hF.locallyIntegrable (s.continuous.comp continuous_neg).locallyIntegrable fun g hg cg => ?_⟩
  --> g : V → ℝ;  hg : ContDiff ℝ ∞ g;  cg : HasCompactSupport g
  --> ⊢ ∫ (x : V), g x • F x = ∫ (x : V), g x • 𝓕 (𝓕 F) (-x)
  let G : SchwartzMap V ℂ := (cg.comp_left (g := Complex.ofReal) rfl).toSchwartzMap
    (Complex.ofRealCLM.contDiff.comp hg)
  have e1 := flip (𝓕⁻ G : SchwartzMap V ℂ) F (SchwartzMap.integrable _) hF
  --> e1 : ∫ (ξ : V), 𝓕 (⇑(𝓕⁻ G)) ξ • F ξ = ∫ (x : V), (𝓕⁻ G) x • 𝓕 F x
  rw [← SchwartzMap.fourier_coe, FourierTransform.fourier_fourierInv_eq, SchwartzMap.fourierInv_coe,
    Real.fourierInv_eq_fourier_comp_neg, flip _ _ G.integrable.comp_neg i0] at e1
  --> e1 : ∫ (ξ : V), G ξ • F ξ = ∫ (x : V), G (-x) • 𝓕 (𝓕 F) x
  refine e1.trans ?_
  --> ⊢ ∫ (x : V), G (-x) • 𝓕 (𝓕 F) x = ∫ (x : V), g x • 𝓕 (𝓕 F) (-x)
  rw [← integral_neg_eq_self]
  --> ⊢ ∫ (x : V), G (- -x) • 𝓕 (𝓕 F) (-x) = ∫ (x : V), g x • 𝓕 (𝓕 F) (-x)
  simp only [neg_neg]; /-> ⊢ ∫ (x : V), G x • 𝓕 (𝓕 F) (-x) = ∫ (x : V), g x • 𝓕 (𝓕 F) (-x) -/ rfl

def wave (ξ : ι → ℝ) (θ : ℝ) : SF ι := (∑ i, ξ i • co i + θ • 1).cmp Real.cos Real.contDiff_cos
lemma wave_ap (ξ : ι → ℝ) (θ x) : wave ξ θ x = Real.cos (∑ i, ξ i * x i + θ) := by simp [wave]
lemma D_wave (ξ : ι → ℝ) (θ i) : D i (wave ξ θ) = ξ i • wave ξ (θ + Real.pi / 2) := by
  ext x; /-> x : ι → ℝ  ⊢ ((D i) (wave ξ θ)) x = (ξ i • wave ξ (θ + Real.pi / 2)) x -/ simp [wave, ← add_assoc, Real.cos_add_pi_div_two, mul_comm]
lemma Lap_wave (ξ : ι → ℝ) (θ x) : Lap (wave ξ θ) x = -r2 ξ * wave ξ θ x := by
  simp [Lap_ap, D_wave, wave_ap, ← add_assoc, Real.cos_add_pi_div_two, Real.sin_add_pi_div_two, r2_ap,
    Finset.sum_mul, sq, mul_assoc]
lemma wave_le (ξ : ι → ℝ) (θ x) : ‖wave ξ θ x‖ ≤ 1 := Real.abs_cos_le_one _

def Decay (k : ℕ) (f : (ι → ℝ) → ℝ) : Prop := ∃ C, ∀ ξ θ, |∫ x, wave ξ θ x * f x| * (1 + ‖ξ‖) ^ k ≤ C

lemma Decay.smooth {f : (ι → ℝ) → ℝ} (hf : Integrable f) (h : ∀ k, Decay k f) :
    ∃ v : SF ι, ∀ᵐ x, f x = v x := by
  let F : EuclideanSpace ℝ ι → ℂ := fun x => f x.ofLp
  have hF : Integrable F := ((PiLp.volume_preserving_ofLp ι).integrable_comp_of_integrable hf).ofReal
  obtain ⟨G, sG, e⟩ := fourier_smooth hF fun k => by
    --> k : ℕ  ⊢ ∃ C, ∀ (ξ : EuclideanSpace ℝ ι), ‖𝓕 F ξ‖ * (1 + ‖ξ‖) ^ k ≤ C
    obtain ⟨C, hC⟩ := h k
    --> C : ℝ;  hC : ∀ (ξ : ι → ℝ) (θ : ℝ), |∫ (x : ι → ℝ), (wave ξ θ) x * f x| * (1 + ‖ξ‖) ^ k ≤ C
    obtain ⟨K, K0, hK⟩ := (EuclideanSpace.equiv ι ℝ).symm.toContinuousLinearMap.bound
    --> K : ℝ;  K0 : 0 < K;  hK : ∀ (x : ι → ℝ), ‖↑(EuclideanSpace.equiv ι ℝ).symm x‖ ≤ K * ‖x‖
    refine ⟨(1 + K) ^ k * (C + C), fun ξ => ?_⟩
    --> ξ : EuclideanSpace ℝ ι  ⊢ ‖𝓕 F ξ‖ * (1 + ‖ξ‖) ^ k ≤ (1 + K) ^ k * (C + C)
    set ζ : ι → ℝ := (-(2 * Real.pi)) • ξ.ofLp with hζ
    have e : 𝓕 F ξ = ∫ x : ι → ℝ, Complex.exp ((∑ i, ζ i * x i : ℝ) * Complex.I) * f x := by
      rw [Real.fourier_eq', ← (PiLp.volume_preserving_toLp ι).integral_comp (MeasurableEquiv.toLp 2 _).measurableEmbedding]
      --> ⊢ ∫ (x : ι → ℝ), Complex.exp (↑(-2 * Real.pi * inner ℝ (WithLp.toLp 2 x) ξ) * Complex.I) • F (WithLp.toLp 2 x) ∂volume = …
      congr with x
      --> x : ι → ℝ
      --> ⊢ Complex.exp (↑(-2 * Real.pi * inner ℝ (WithLp.toLp 2 x) ξ) * Complex.I) • F (WithLp.toLp 2 x) = Complex.exp (↑(∑ i, ζ i * x i) * Complex.I) * ↑(f x)
      simp [F, hζ, PiLp.inner_apply, Finset.mul_sum, mul_assoc]
    have i : Integrable fun x : ι → ℝ => Complex.exp ((∑ i, ζ i * x i : ℝ) * Complex.I) * f x :=
      hf.ofReal.bdd_mul (c := 1) (Continuous.aestronglyMeasurable (by fun_prop)) (ae_of_all _ fun x => (Complex.norm_exp_ofReal_mul_I _).le)
    have re : (𝓕 F ξ).re = ∫ x, wave ζ 0 x * f x := by
      rw [e]; refine (integral_re i).symm.trans ?_
      --> ⊢ ∫ (x : ι → ℝ), RCLike.re (Complex.exp (↑(∑ i, ζ i * x i) * Complex.I) * ↑(f x)) = ∫ (x : ι → ℝ), (wave ζ 0) x * f x
      simp only [RCLike.re_to_complex, Complex.re_mul_ofReal, Complex.exp_ofReal_mul_I_re, wave_ap, add_zero]
    have im : (𝓕 F ξ).im = ∫ x, wave ζ (-(Real.pi / 2)) x * f x := by
      rw [e]; refine (integral_im i).symm.trans ?_
      --> ⊢ ∫ (x : ι → ℝ), RCLike.im (Complex.exp (↑(∑ i, ζ i * x i) * Complex.I) * ↑(f x)) = …
      simp only [RCLike.im_to_complex, Complex.im_mul_ofReal, Complex.exp_ofReal_mul_I_im, wave_ap,
        ← sub_eq_add_neg, Real.cos_sub_pi_div_two]
    have n1 : ‖ξ.ofLp‖ ≤ ‖ζ‖ := by
      rw [hζ, norm_smul, norm_neg, Real.norm_of_nonneg (by positivity)]
      --> ⊢ ‖ξ.ofLp‖ ≤ 2 * Real.pi * ‖ξ.ofLp‖
      exact le_mul_of_one_le_left (norm_nonneg _) (by linarith [Real.two_le_pi])
    have n2 : ‖ξ‖ ≤ K * ‖ξ.ofLp‖ := hK ξ.ofLp
    calc _ ≤ (|(𝓕 F ξ).re| + |(𝓕 F ξ).im|) * ((1 + K) * (1 + ‖ζ‖)) ^ k := by
          gcongr
          --> ⊢ ‖𝓕 F ξ‖ ≤ |(𝓕 F ξ).re| + |(𝓕 F ξ).im|
          · exact Complex.norm_le_abs_re_add_abs_im _
          --> ⊢ 1 + ‖ξ‖ ≤ (1 + K) * (1 + ‖ζ‖)
          · nlinarith [norm_nonneg ζ]
      _ ≤ _ := by rw [mul_pow, mul_left_comm, add_mul, re, im]; /-> ⊢ (1 + K) ^ k * (|∫ (x : ι → ℝ), (wave ζ 0) x * f x| * (1 + ‖ζ‖) ^ k + |∫ (x : ι → ℝ), (wave ζ (-(Real.pi / 2))) x * f x| * (1 + ‖ζ‖) ^ k) ≤ (1 + K) ^ k * (C + C) -/ gcongr <;> apply hC
  --> G : EuclideanSpace ℝ ι → ℂ;  sG : ContDiff ℝ ∞ G;  e : ∀ᵐ (x : EuclideanSpace ℝ ι), F x = G x
  refine ⟨SF.mk (fun x => (G (WithLp.toLp 2 x)).re) (Complex.reCLM.contDiff.comp (sG.comp (by fun_prop))), ?_⟩
  --> ⊢ ∀ᵐ (x : ι → ℝ), f x = (SF.mk (fun x => (G (WithLp.toLp 2 x)).re) ⋯) x
  filter_upwards [(PiLp.volume_preserving_toLp ι).quasiMeasurePreserving.ae e] with x hx
  --> x : ι → ℝ;  hx : F (WithLp.toLp 2 x) = G (WithLp.toLp 2 x)
  exact congrArg Complex.re hx

lemma loc_int {u : (ι → ℝ) → ℝ} (hu : LocallyIntegrable u) {c : SF ι} (h : CS c) :
    Integrable fun x => c x * u x := hu.integrable_smul_left_of_hasCompactSupport c.cont h

lemma decay_boot {u : (ι → ℝ) → ℝ} (hu : LocallyIntegrable u) {a b : SF ι}
    (hb : ∀ k (c : SF ι), CS c → Decay k fun x => c x * b x)
    (h : ∀ χ : SF ι, CS χ → ∫ x, (Lap χ - a * χ) x * u x = ∫ x, χ x * b x) (k : ℕ) :
    ∀ c : SF ι, CS c → Decay k fun x => c x * u x := by
  induction k with
  | zero =>
    --> ⊢ ∀ (c : SF ι), CS c → Decay 0 fun x => c x * u x
    refine fun c hc => ⟨∫ x, ‖c x * u x‖, fun ξ θ => ?_⟩
    --> c : SF ι;  hc : CS c;  ξ : ι → ℝ;  θ : ℝ
    --> ⊢ |∫ (x : ι → ℝ), (wave ξ θ) x * (fun x => c x * u x) x| * (1 + ‖ξ‖) ^ 0 ≤ ∫ (x : ι → ℝ), ‖c x * u x‖
    rw [pow_zero, mul_one, ← Real.norm_eq_abs]
    --> ⊢ ‖∫ (x : ι → ℝ), (wave ξ θ) x * (fun x => c x * u x) x‖ ≤ ∫ (x : ι → ℝ), ‖c x * u x‖
    exact norm_integral_le_of_norm_le (loc_int hu hc).norm (ae_of_all _ fun x => by
      --> x : ι → ℝ  ⊢ ‖(wave ξ θ) x * (fun x => c x * u x) x‖ ≤ ‖c x * u x‖
      rw [norm_mul]; /-> ⊢ ‖(wave ξ θ) x‖ * ‖(fun x => c x * u x) x‖ ≤ ‖c x * u x‖ -/ exact mul_le_of_le_one_left (norm_nonneg _) (wave_le _ _ _))
  | succ k ih =>
    --> ih : ∀ (c : SF ι), CS c → Decay k fun x => c x * u x
    --> ⊢ ∀ (c : SF ι), CS c → Decay (k + 1) fun x => c x * u x
    intro c hc
    --> c : SF ι;  hc : CS c
    have c0 : CS (Lap c - a * c + c) := (hc.Lap.sub (hc.mull a)).add hc
    obtain ⟨C0, h0⟩ := ih _ c0
    --> C0 : ℝ
    --> h0 : ∀ (ξ : ι → ℝ) (θ : ℝ), |∫ (x : ι → ℝ), (wave ξ θ) x * (fun x => (Lap c - a * c + c) x * u x) x| * (1 + ‖ξ‖) ^ k ≤ C0
    choose C1 h1 using fun i => ih _ (hc.D i)
    --> C1 : ι → ℝ
    --> h1 : ∀ (i : ι) (ξ : ι → ℝ) (θ : ℝ), |∫ (x : ι → ℝ), (wave ξ θ) x * (fun x => ((D i) c) x * u x) x| * (1 + ‖ξ‖) ^ k ≤ C1 i
    obtain ⟨C2, h2⟩ := hb k c hc
    --> C2 : ℝ
    --> h2 : ∀ (ξ : ι → ℝ) (θ : ℝ), |∫ (x : ι → ℝ), (wave ξ θ) x * (fun x => c x * b x) x| * (1 + ‖ξ‖) ^ k ≤ C2
    refine ⟨2 * (C0 + 2 * ∑ i, C1 i + C2), fun ξ θ => ?_⟩
    --> ξ : ι → ℝ;  θ : ℝ
    --> ⊢ |∫ (x : ι → ℝ), (wave ξ θ) x * (fun x => c x * u x) x| * (1 + ‖ξ‖) ^ (k + 1) ≤ 2 * (C0 + 2 * ∑ i, C1 i + C2)
    have I : ∀ θ {c : SF ι}, CS c → Integrable fun x => wave ξ θ x * (c x * u x) := fun θ c hc => by
      --> hc✝ : CS c✝;  c0 : CS (Lap c✝ - a * c✝ + c✝)
      --> h0 : ∀ (ξ : ι → ℝ) (θ : ℝ), |∫ (x : ι → ℝ), (wave ξ θ) x * (fun x => (Lap c✝ - a * c✝ + c✝) x * u x) x| * (1 + ‖ξ‖) ^ k ≤ C0
      --> h1 : ∀ (i : ι) (ξ : ι → ℝ) (θ : ℝ), |∫ (x : ι → ℝ), (wave ξ θ) x * (fun x => ((D i) c✝) x * u x) x| * (1 + ‖ξ‖) ^ k ≤ C1 i
      --> h2 : ∀ (ξ : ι → ℝ) (θ : ℝ), |∫ (x : ι → ℝ), (wave ξ θ) x * (fun x => c✝ x * b x) x| * (1 + ‖ξ‖) ^ k ≤ C2
      --> ⊢ Integrable (fun x => (wave ξ θ) x * (c x * u x)) volume
      simpa [mul_assoc] using loc_int hu (hc.mull (wave ξ θ))
    have e : (1 + r2 ξ) * ∫ x, wave ξ θ x * (c x * u x) = (∫ x, wave ξ θ x * ((Lap c - a * c + c) x * u x)) +
        (∑ i, 2 * ξ i * ∫ x, wave ξ (θ + Real.pi / 2) x * (D i c x * u x)) - ∫ x, wave ξ θ x * (c x * b x) := by
      have cχ := hc.mull (wave ξ θ)
      --> cχ : CS (wave ξ θ * c)
      have := h _ cχ
      --> this : ∫ (x : ι → ℝ), (Lap (wave ξ θ * c) - a * (wave ξ θ * c)) x * u x = ∫ (x : ι → ℝ), (wave ξ θ * c) x * b x
      conv at this => rhs; simp only [SF.mul_ap, mul_assoc]
      --> this : ∫ (x : ι → ℝ), (Lap (wave ξ θ * c) - a * (wave ξ θ * c)) x * u x = ∫ (x : ι → ℝ), (wave ξ θ) x * (c x * b x)
      have i1 := fun i => (I (θ + Real.pi / 2) (hc.D i)).const_mul (2 * ξ i)
      --> i1 : ∀ (i : ι), Integrable (fun x => 2 * ξ i * ((wave ξ (θ + Real.pi / 2)) x * (((D i) c) x * u x))) volume
      rw [← this, eq_sub_iff_add_eq]
      --> ⊢ ((1 + r2 ξ) * …) + ∫ (x : ι → ℝ), (Lap (wave ξ θ * c) - a * (wave ξ θ * c)) x * u x = … + …
      simp only [← integral_const_mul]
      --> ⊢ (∫ (a : ι → ℝ), (1 + r2 ξ) * ((wave ξ θ) a * (c a * u a))) + … = … + ∑ x, ∫ (a : ι → ℝ), 2 * ξ x * ((wave ξ (θ + Real.pi / 2)) a * (((D x) c) a * u a))
      rw [← integral_finsetSum _ fun i _ => i1 i, ← integral_add (I _ c0) (integrable_finsetSum _ fun i _ => i1 i),
        ← integral_add ((I _ hc).const_mul _) (loc_int hu (cχ.Lap.sub (cχ.mull a)))]
      --> ⊢ ∫ (a_1 : ι → ℝ), (1 + r2 ξ) * ((wave ξ θ) a_1 * (c a_1 * u a_1)) + … a_1 * u a_1 ∂volume = ∫ (a_1 : ι → ℝ), (wave ξ θ) a_1 * ((Lap c - a * c + c) a_1 * u a_1) + ∑ i, 2 * ξ i * ((wave ξ (θ + Real.pi / 2)) a_1 * (((D i) c) a_1 * u a_1)) ∂volume
      congr with x
      --> x : ι → ℝ
      --> ⊢ (1 + r2 ξ) * ((wave ξ θ) x * (c x * u x)) + … x * u x = (wave ξ θ) x * ((Lap c - a * c + c) x * u x) + ∑ i, 2 * ξ i * ((wave ξ (θ + Real.pi / 2)) x * (((D i) c) x * u x))
      have : ∑ i, 2 * ξ i * (wave ξ (θ + Real.pi / 2) x * (D i c x * u x)) =
          2 * u x * ∑ i, D i (wave ξ θ) x * D i c x := by
        rw [Finset.mul_sum]; /-> ⊢ … = ∑ i, 2 * u x * (((D i) (wave ξ θ)) x * ((D i) c) x) -/ exact Finset.sum_congr rfl fun i _ => by simp [D_wave]; /-> i : ι;  x✝ : i ∈ Finset.univ  ⊢ … = 2 * u x * (ξ i * (wave ξ (θ + Real.pi / 2)) x * ((D i) c) x) -/ ring
      simp only [this, SF.sub_ap, SF.add_ap, SF.mul_ap, Lap_mul, Lap_wave]; /-> ⊢ … + (-r2 ξ * (wave ξ θ) x * c x + 2 * ∑ i, ((D i) (wave ξ θ)) x * ((D i) c) x + (wave ξ θ) x * (Lap c) x - a x * ((wave ξ θ) x * c x)) * u x = (wave ξ θ) x * (((Lap c) x - a x * c x + c x) * u x) + 2 * u x * ∑ i, ((D i) (wave ξ θ)) x * ((D i) c) x -/ ring
    set T := 1 + ‖ξ‖ with hT
    --> ⊢ |∫ (x : ι → ℝ), (wave ξ θ) x * (fun x => c x * u x) x| * T ^ (k + 1) ≤ 2 * (C0 + 2 * ∑ i, C1 i + C2)
    have T1 : 1 ≤ T := by simp [hT]
    have T2 : T ^ 2 ≤ 2 * (1 + r2 ξ) := by
      have : ‖ξ‖ ≤ √(r2 ξ) := (pi_norm_le_iff_of_nonneg (by positivity)).2 fun i => Real.abs_le_sqrt (sq_le_r2 ξ i)
      have := (Real.le_sqrt (norm_nonneg _) (r2_nonneg _)).1 this
      --> this : ‖ξ‖ ^ 2 ≤ r2 ξ
      nlinarith [sq_nonneg (‖ξ‖ - 1)]
    have up : ∀ y C : ℝ, |y| * T ^ k ≤ C → |y| ≤ T / T ^ k * C := fun y C h => by
      --> y C : ℝ;  h : |y| * T ^ k ≤ C  ⊢ |y| ≤ T / T ^ k * C
      rw [div_mul_eq_mul_div, le_div_iff₀ (by positivity)]
      --> ⊢ |y| * T ^ k ≤ T * C
      exact h.trans (le_mul_of_one_le_left (le_trans (by positivity) h) T1)
    have s : |∑ i, 2 * ξ i * ∫ x, wave ξ (θ + Real.pi / 2) x * (D i c x * u x)| ≤ T / T ^ k * (2 * ∑ i, C1 i) := by
      simp only [Finset.mul_sum]
      --> ⊢ … ≤ ∑ i, T / T ^ k * (2 * C1 i)
      refine (Finset.abs_sum_le_sum_abs _ _).trans (Finset.sum_le_sum fun i _ => ?_)
      --> i : ι;  x✝ : i ∈ Finset.univ
      --> ⊢ |2 * ξ i * ∫ (x : ι → ℝ), (wave ξ (θ + Real.pi / 2)) x * (((D i) c) x * u x)| ≤ T / T ^ k * (2 * C1 i)
      have a1 := (le_div_iff₀ (by positivity)).2 (h1 i ξ (θ + Real.pi / 2))
      --> a1 : |∫ (x : ι → ℝ), (wave ξ (θ + Real.pi / 2)) x * (fun x => ((D i) c) x * u x) x| ≤ C1 i / (1 + ‖ξ‖) ^ k
      have a2 : |ξ i| ≤ T := (norm_le_pi_norm ξ i).trans (by simp [hT])
      rw [abs_mul, abs_mul, abs_two]
      --> ⊢ 2 * |ξ i| * |∫ (x : ι → ℝ), (wave ξ (θ + Real.pi / 2)) x * (((D i) c) x * u x)| ≤ T / T ^ k * (2 * C1 i)
      calc _ ≤ 2 * T * (C1 i / T ^ k) := by gcongr
        _ = _ := by ring
    have : |(1 + r2 ξ) * ∫ x, wave ξ θ x * (c x * u x)| ≤ T / T ^ k * (C0 + 2 * ∑ i, C1 i + C2) := by
      rw [e, mul_add, mul_add]
      --> ⊢ |((∫ (x : ι → ℝ), (wave ξ θ) x * ((Lap c - a * c + c) x * u x)) + ∑ i, 2 * ξ i * ∫ (x : ι → ℝ), (wave ξ (θ + Real.pi / 2)) x * (((D i) c) x * u x)) - ∫ (x : ι → ℝ), (wave ξ θ) x * (c x * b x)| ≤ T / T ^ k * C0 + T / T ^ k * (2 * ∑ i, C1 i) + T / T ^ k * C2
      exact (abs_sub _ _).trans (add_le_add ((abs_add_le _ _).trans (add_le_add (up _ _ (h0 ξ θ)) s)) (up _ _ (h2 ξ θ)))
    rw [abs_mul, abs_of_nonneg (by linarith [r2_nonneg ξ]), div_mul_eq_mul_div, le_div_iff₀ (by positivity)] at this
    --> this : (1 + r2 ξ) * |∫ (x : ι → ℝ), (wave ξ θ) x * (c x * u x)| * T ^ k ≤ T * (C0 + 2 * ∑ i, C1 i + C2)
    refine le_of_mul_le_mul_left ?_ (by linarith : 0 < T)
    --> ⊢ T * (… * T ^ (k + 1)) ≤ T * (2 * (C0 + 2 * ∑ i, C1 i + C2))
    have := mul_le_mul_of_nonneg_right T2 (by positivity : 0 ≤ |∫ x, wave ξ θ x * (c x * u x)| * T ^ k)
    --> this : T ^ 2 * (… * T ^ k) ≤ 2 * (1 + r2 ξ) * (|∫ (x : ι → ℝ), (wave ξ θ) x * (c x * u x)| * T ^ k)
    rw [pow_succ]; /-> ⊢ T * (… * (T ^ k * T)) ≤ T * (2 * (C0 + 2 * ∑ i, C1 i + C2)) -/ linarith

lemma Lap_symm {χ : SF ι} (h : CS χ) (v : SF ι) : ∫ x, Lap χ x * v x = ∫ x, χ x * Lap v x := by
  have := flat_weight.ibp (fun i => D i χ * v - χ * D i v) fun i => ((h.D i).mulr _).sub (h.mulr _)
  --> this : ∫ (x : ι → ℝ), (dvg 0 fun i => (D i) χ * v - χ * (D i) v) x ∂volume = 0
  rw [← sub_eq_zero, ← integral_sub (by exact (h.Lap.mulr v).int) (by exact (h.mulr _).int), ← this]
  --> ⊢ ∫ (a : ι → ℝ), (Lap χ) a * v a - χ a * (Lap v) a = ∫ (x : ι → ℝ), (dvg 0 fun i => (D i) χ * v - χ * (D i) v) x ∂volume
  simp [dvg_ap, Lap_ap, Finset.sum_mul, Finset.mul_sum, Finset.sum_add_distrib, add_comm (D _ χ _ * _)]

theorem regular {u : (ι → ℝ) → ℝ} (hu : LocallyIntegrable u) {a b : SF ι}
    (h : ∀ χ : SF ι, CS χ → ∫ x, (Lap χ - a * χ) x * u x = ∫ x, χ x * b x) :
    ∃ v : SF ι, (∀ᵐ x, u x = v x) ∧ Lap v = a * v + b := by
  have d1 := decay_boot (ι := ι) (u := fun _ => 1) (locallyIntegrable_const _) (a := 0) (b := 0)
    (fun k c _ => ⟨0, by simp⟩) (fun χ hχ => by simpa using Lap_symm hχ 1)
  --> d1 : ∀ (k : ℕ) (c : SF ι), CS c → Decay k fun x => c x * 1
  have d2 := decay_boot hu (fun k c hc => by simpa using d1 k _ (hc.mulr b)) h
  --> d2 : ∀ (k : ℕ) (c : SF ι), CS c → Decay k fun x => c x * u x
  obtain ⟨η, -, -, -, hc, -, he, -⟩ := cutoffs ι
  --> η : ℕ → SF ι;  hc : ∀ (n : ℕ), CS (η n);  he : ∀ (n : ℕ) (x : ι → ℝ), ‖x‖ ≤ ↑n → (η n) x = 1
  choose v hv using fun n => Decay.smooth (loc_int hu (hc n)) fun k => d2 k _ (hc n)
  --> v : ℕ → SF ι;  hv : ∀ (n : ℕ), ∀ᵐ (x : ι → ℝ), (η n) x * u x = (v n) x
  choose N hN using fun x : ι → ℝ => exists_nat_gt ‖x‖
  --> N : (ι → ℝ) → ℕ;  hN : ∀ (x : ι → ℝ), ‖x‖ < ↑(N x)
  have eq : ∀ (n : ℕ) x, ‖x‖ < n → v (N x) x = v n x := fun n x hx =>
    Measure.eqOn_open_of_ae_eq (μ := volume) (f := v (N x)) (g := v n) (U := Metric.ball 0 (min (N x : ℝ) n))
      ((ae_restrict_iff' measurableSet_ball).2 (by
        --> n : ℕ;  x : ι → ℝ;  hx : ‖x‖ < ↑n
        --> ⊢ ∀ᵐ (x_1 : ι → ℝ), x_1 ∈ Metric.ball 0 (min ↑(N x) ↑n) → (v (N x)) x_1 = (v n) x_1
        filter_upwards [hv n, hv (N x)] with y a b c
        --> h : ∀ (χ : SF ι), CS χ → ∫ (x : ι → ℝ), (Lap χ - a✝ * χ) x * u x = ∫ (x : ι → ℝ), χ x * b✝ x
        --> y : ι → ℝ;  a : (η n) y * u y = (v n) y;  b : (η (N x)) y * u y = (v (N x)) y
        --> c : y ∈ Metric.ball 0 (min ↑(N x) ↑n)  ⊢ (v (N x)) y = (v n) y
        rw [mem_ball_zero_iff, lt_min_iff] at c
        --> c : ‖y‖ < ↑(N x) ∧ ‖y‖ < ↑n
        rw [← a, ← b, he _ _ c.1.le, he _ _ c.2.le])) Metric.isOpen_ball (by fun_prop) (by fun_prop)
      (by rw [mem_ball_zero_iff]; /-> n : ℕ;  x : ι → ℝ;  hx : ‖x‖ < ↑n  ⊢ ‖x‖ < min ↑(N x) ↑n -/ exact lt_min (hN x) hx)
  let w : SF ι := SF.mk (fun x => v (N x) x) (contDiff_iff_contDiffAt.2 fun x =>
    (v (N x)).sm.contDiffAt.congr_of_eventuallyEq
      (((continuous_norm.tendsto x).eventually_lt_const (hN x)).mono fun y hy => eq _ _ hy))
  have hw : ∀ᵐ x, u x = w x := by
    filter_upwards [ae_all_iff.2 hv] with x hx
    --> x : ι → ℝ;  hx : ∀ (i : ℕ), (η i) x * u x = (v i) x
    simp [w, ← hx, he _ _ (hN x).le]
  clear_value w
  refine ⟨w, hw, sub_eq_iff_eq_add'.1 (DFunLike.ext' (Measure.eq_of_ae_eq (μ := volume) ?_ (SF.cont _) (SF.cont _)))⟩
  --> ⊢ ⇑(Lap w - a * w) =ᵐ[volume] ⇑b
  refine ae_eq_of_integral_contDiff_smul_eq (SF.cont _).locallyIntegrable (SF.cont _).locallyIntegrable fun g sg cg => ?_
  --> g : (ι → ℝ) → ℝ;  sg : ContDiff ℝ ∞ g;  cg : HasCompactSupport g
  --> ⊢ ∫ (x : ι → ℝ), g x • (Lap w - a * w) x = ∫ (x : ι → ℝ), g x • b x
  have c : CS (SF.mk g sg) := cg
  refine Eq.trans ?_ (h _ c)
  --> ⊢ ∫ (x : ι → ℝ), g x • (Lap w - a * w) x = ∫ (x : ι → ℝ), (Lap (SF.mk g sg) - a * SF.mk g sg) x * u x
  calc _ = ∫ x, SF.mk g sg x * Lap w x - (a * SF.mk g sg * w) x := by congr with x; simp; /-> x : ι → ℝ  ⊢ g x * ((Lap w) x - a x * w x) = g x * (Lap w) x - a x * g x * w x -/ ring
    _ = ∫ x, Lap (SF.mk g sg) x * w x - (a * SF.mk g sg * w) x := by
      rw [integral_sub (by exact (c.mulr _).int) ((c.mull a).mulr w).int,
        integral_sub (by exact (c.Lap.mulr _).int) ((c.mull a).mulr w).int, Lap_symm c]
    _ = _ := integral_congr_ae (hw.mono fun x hx => by simp [hx]; /-> x : ι → ℝ;  hx : u x = w x  ⊢ (Lap (SF.mk g sg)) x * w x - a x * g x * w x = ((Lap (SF.mk g sg)) x - a x * g x) * w x -/ ring)

end Gap
end

/-! A confining potential has a smooth, positive ground state with Gaussian decay. -/
noncomputable section
namespace Gap
open MeasureTheory Filter Topology
open scoped ContDiff
variable {ι : Type} [Fintype ι] [DecidableEq ι]

lemma weak_limit {W : Type} [AddCommGroup W] [Module ℝ W] (l : ℕ → W →ₗ[ℝ] ℝ)
    (h : ∀ w, ∃ C, ∀ n, l n w ^ 2 ≤ C) : ∃ (F : Filter ℕ) (ℓ : W →ₗ[ℝ] ℝ), F.NeBot ∧ F ≤ atTop ∧
      ∀ w, Tendsto (fun n => l n w) F (𝓝 (ℓ w)) := by
  let F := Ultrafilter.of (atTop : Filter ℕ)
  have : ∀ w, ∃ a, Tendsto (fun n => l n w) F (𝓝 a) := fun w => by
    --> w : W  ⊢ ∃ a, Tendsto (fun n => (l n) w) (↑F) (𝓝 a)
    obtain ⟨C, hC⟩ := h w
    --> C : ℝ;  hC : ∀ (n : ℕ), (l n) w ^ 2 ≤ C
    obtain ⟨a, -, ha⟩ := (isCompact_Icc (a := -√C) (b := √C)).ultrafilter_le_nhds' (F.map fun n => l n w)
      (Ultrafilter.mem_map.2 (univ_mem' fun n => abs_le.1 (Real.abs_le_sqrt (hC n))))
    --> a : ℝ;  ha : ↑(Ultrafilter.map (fun n => (l n) w) F) ≤ 𝓝 a
    exact ⟨a, ha⟩
  choose a ha using this
  --> a : W → ℝ;  ha : ∀ (w : W), Tendsto (fun n => (l n) w) (↑F) (𝓝 (a w))
  exact ⟨F, linearMapOfTendsto a l (tendsto_pi_nhds.2 ha), inferInstance, Ultrafilter.of_le _, ha⟩

def toL2 (μ : Measure (ι → ℝ)) : L2 μ →ₗ[ℝ] Lp ℝ 2 μ where
  toFun f := MemLp.toLp (fun x => f.1 x) f.2
  map_add' _ _ := rfl
  map_smul' _ _ := rfl
lemma toL2_ae {μ : Measure (ι → ℝ)} (f : L2 μ) : ∀ᵐ x ∂μ, toL2 μ f x = f.1 x :=
  MemLp.coeFn_toLp (f := fun x => f.1 x) f.2
lemma toL2_inner {μ : Measure (ι → ℝ)} (f g : L2 μ) :
    inner ℝ (toL2 μ f) (toL2 μ g) = ∫ x, f.1 x * g.1 x ∂μ := by
  rw [MeasureTheory.L2.inner_def]
  --> ⊢ ∫ (a : ι → ℝ), inner ℝ (↑↑((toL2 μ) f) a) (↑↑((toL2 μ) g) a) ∂μ = ∫ (x : ι → ℝ), ↑f x * ↑g x ∂μ
  exact integral_congr_ae (by filter_upwards [toL2_ae f, toL2_ae g] with x a b; /-> x : ι → ℝ;  a : ↑↑((toL2 μ) f) x = ↑f x;  b : ↑↑((toL2 μ) g) x = ↑g x  ⊢ inner ℝ (↑↑((toL2 μ) f) x) (↑↑((toL2 μ) g) x) = ↑f x * ↑g x -/ simp [a, b, mul_comm])
lemma L2_cs {μ : Measure (ι → ℝ)} {f g : SF ι} (hf : f ∈ L2 μ) (hg : g ∈ L2 μ) :
    (∫ x, f x * g x ∂μ) ^ 2 ≤ (∫ x, f x ^ 2 ∂μ) * ∫ x, g x ^ 2 ∂μ := by
  have := real_inner_mul_inner_self_le (toL2 μ ⟨f, hf⟩) (toL2 μ ⟨g, hg⟩)
  --> this : inner ℝ ((toL2 μ) ⟨f, hf⟩) ((toL2 μ) ⟨g, hg⟩) * inner ℝ ((toL2 μ) ⟨f, hf⟩) ((toL2 μ) ⟨g, hg⟩) ≤ inner ℝ ((toL2 μ) ⟨f, hf⟩) ((toL2 μ) ⟨f, hf⟩) * inner ℝ ((toL2 μ) ⟨g, hg⟩) ((toL2 μ) ⟨g, hg⟩)
  simpa only [toL2_inner, sq] using this
def pairing (μ : Measure (ι → ℝ)) : L2 μ →ₗ[ℝ] L2 μ →ₗ[ℝ] ℝ := (innerₗ _).compl₁₂ (toL2 μ) (toL2 μ)
lemma pairing_ap {μ : Measure (ι → ℝ)} (f g : L2 μ) : pairing μ f g = ∫ x, f.1 x * g.1 x ∂μ :=
  toL2_inner f g

lemma riesz {μ : Measure (ι → ℝ)} {W : Type} [AddCommGroup W] [Module ℝ W] (T : W →ₗ[ℝ] SF ι)
    (hT : ∀ w, T w ∈ L2 μ) (ℓ : W →ₗ[ℝ] ℝ) (C : ℝ) (h : ∀ w, ℓ w ^ 2 ≤ C * ∫ x, T w x ^ 2 ∂μ) :
    ∃ u : (ι → ℝ) → ℝ, MemLp u 2 μ ∧ ∀ w, ℓ w = ∫ x, T w x * u x ∂μ := by
  let S := toL2 μ ∘ₗ T.codRestrict _ hT
  have b : ∃ C, ∀ w, ‖ℓ w‖ ≤ C * ‖S w‖ := ⟨√C, fun w => by
    --> w : W  ⊢ ‖ℓ w‖ ≤ √C * ‖S w‖
    rw [norm_eq_sqrt_real_inner (S w), ← Real.sqrt_mul' _ real_inner_self_nonneg]
    --> ⊢ ‖ℓ w‖ ≤ √(C * inner ℝ (S w) (S w))
    refine Real.abs_le_sqrt ((h w).trans_eq ?_)
    --> ⊢ C * ∫ (x : ι → ℝ), (T w) x ^ 2 ∂μ = C * inner ℝ (S w) (S w)
    simp only [S, LinearMap.comp_apply, toL2_inner, sq]; /-> ⊢ C * ∫ (x : ι → ℝ), (T w) x * (T w) x ∂μ = C * ∫ (x : ι → ℝ), ↑((LinearMap.codRestrict (L2 μ) T hT) w) x * ↑((LinearMap.codRestrict (L2 μ) T hT) w) x ∂μ -/ rfl⟩
  obtain ⟨g, hg, -⟩ := exists_extension_norm_eq _ (ℓ.compLeftInverse S)
  --> g : StrongDual ℝ ↥(Lp ℝ 2 μ);  hg : ∀ (x : ↥S.range), g ↑x = (ℓ.compLeftInverse S) x
  obtain ⟨u, rfl⟩ := (InnerProductSpace.toDual ℝ (Lp ℝ 2 μ)).surjective g
  --> u : ↥(Lp ℝ 2 μ)
  --> hg : ∀ (x : ↥S.range), ((InnerProductSpace.toDual ℝ ↥(Lp ℝ 2 μ)) u) ↑x = (ℓ.compLeftInverse S) x
  refine ⟨u, Lp.memLp u, fun w => ?_⟩
  --> w : W  ⊢ ℓ w = ∫ (x : ι → ℝ), (T w) x * ↑↑u x ∂μ
  have := hg ⟨S w, w, rfl⟩
  --> this : ((InnerProductSpace.toDual ℝ ↥(Lp ℝ 2 μ)) u) ↑⟨S w, ⋯⟩ = (ℓ.compLeftInverse S) ⟨S w, ⋯⟩
  rw [LinearMap.compLeftInverse_apply_of_bdd _ _ b w _ rfl] at this
  --> this : ((InnerProductSpace.toDual ℝ ↥(Lp ℝ 2 μ)) u) ↑⟨S w, ⋯⟩ = ℓ w
  rw [← this, InnerProductSpace.toDual_apply_apply, MeasureTheory.L2.inner_def]
  --> ⊢ ∫ (a : ι → ℝ), inner ℝ (↑↑u a) (↑↑↑⟨S w, ⋯⟩ a) ∂μ = ∫ (x : ι → ℝ), (T w) x * ↑↑u x ∂μ
  exact integral_congr_ae ((toL2_ae (T.codRestrict _ hT w)).mono fun x hx => by simp [S, hx])

def Hop (V : SF ι) : SF ι →ₗ[ℝ] SF ι := LinearMap.mulLeft ℝ V - (1 / 2 : ℝ) • Lap
lemma Hop_eq (V f : SF ι) : Hop V f = V * f - (1 / 2 : ℝ) • Lap f := rfl
lemma Hop_ap (V f : SF ι) (x) : Hop V f x = V x * f x - 1 / 2 * Lap f x := rfl
lemma CS.Hop {f : SF ι} (h : CS f) (V) : CS (Hop V f) := (h.mull V).sub (h.Lap.smul _)
def Qf (V χ : SF ι) : ℝ := ∫ x, ((∑ i, D i χ x ^ 2 / 2) + V x * χ x ^ 2)
lemma CS.sq {μ : Measure (ι → ℝ)} [IsFiniteMeasureOnCompacts μ] {χ : SF ι} (h : CS χ) :
    Integrable (fun x => χ x ^ 2) μ := L2_iff.1 h.L2
lemma Qf_int (V : SF ι) {χ : SF ι} (h : CS χ) : Integrable fun x => (∑ i, D i χ x ^ 2 / 2) + V x * χ x ^ 2 :=
  (integrable_finsetSum _ fun i _ => (h.D i).sq.div_const 2).add (by simpa [sq] using ((h.mulr χ).mull V).int)
lemma Qf_eq (V : SF ι) {χ : SF ι} (h : CS χ) : Qf V χ = ∫ x, χ x * Hop V χ x := by
  have := flat_weight.ibp (fun i => ((1 / 2 : ℝ) • χ) * D i χ) fun i => (h.D i).mull _
  --> this : ∫ (x : ι → ℝ), (dvg 0 fun i => (1 / 2) • χ * (D i) χ) x ∂volume = 0
  rw [Qf, ← sub_eq_zero, ← integral_sub (Qf_int V h) (by exact (h.mulr _).int), ← this]
  --> ⊢ ∫ (a : ι → ℝ), ∑ i, ((D i) χ) a ^ 2 / 2 + V a * χ a ^ 2 - χ a * ((Hop V) χ) a = ∫ (x : ι → ℝ), (dvg 0 fun i => (1 / 2) • χ * (D i) χ) x ∂volume
  congr with x
  --> x : ι → ℝ
  --> ⊢ ∑ i, ((D i) χ) x ^ 2 / 2 + V x * χ x ^ 2 - χ x * ((Hop V) χ) x = (dvg 0 fun i => (1 / 2) • χ * (D i) χ) x
  rw [dvg_mul, dvg_grad, Lop_lap, Hop_ap]
  --> ⊢ … - χ x * (V x * χ x - 1 / 2 * (Lap χ) x) = ((1 / 2) • χ) x * (-2 * (∑ i, ((D i) 0) x * ((D i) χ) x - 1 / 2 * (Lap χ) x)) + ∑ i, ((D i) ((1 / 2) • χ)) x * ((D i) χ) x
  simp [sq, mul_assoc, ← Finset.mul_sum, ← Finset.sum_div]; /-> ⊢ (∑ i, ((D i) χ) x * ((D i) χ) x) / 2 + V x * (χ x * χ x) - χ x * (V x * χ x - 2⁻¹ * (Lap χ) x) = 2⁻¹ * (χ x * (Lap χ) x) + 2⁻¹ * ∑ i, ((D i) χ) x * ((D i) χ) x -/ ring

lemma nash {V : SF ι} {c : ℝ} (hc : 0 < c) (hV : ∀ x, c * r2 x ≤ V x) (hι : 2 ≤ Fintype.card ι) {B : ℝ}
    (hB : 0 < B) : ∃ ζ : SF ι, CS ζ ∧ ∀ χ : SF ι, CS χ → (∀ x, 0 ≤ χ x) → ∫ x, χ x ^ 2 = 1 → Qf V χ ≤ B →
      1 / 2 ≤ ∫ x, χ x * ζ x := by
  have V0 : ∀ x, 0 ≤ V x := fun x => (mul_nonneg hc.le (r2_nonneg x)).trans (hV x)
  have hp := Real.HolderConjugate.conjExponent (p := Fintype.card ι) (by exact_mod_cast hι)
  --> hp : (↑(Fintype.card ι)).HolderConjugate (↑(Fintype.card ι)).conjExponent
  generalize Real.conjExponent _ = p at hp
  --> p : ℝ;  hp : (↑(Fintype.card ι)).HolderConjugate p
  have p1 := hp.symm.lt
  --> p1 : 1 < p
  set K : ℝ := Fintype.card ι + 2 * B with hK
  have K0 : 0 < K := by positivity
  obtain ⟨M, M0, hM⟩ : ∃ M : ℝ, 0 < M ∧ ∀ s ≥ M, 4 * K ^ p ≤ (s ^ 2) ^ (p - 1) := by
    obtain ⟨M, hM⟩ := eventually_atTop.1 (((tendsto_rpow_atTop (sub_pos.2 p1)).comp
      (tendsto_pow_atTop two_ne_zero)).eventually_ge_atTop (4 * K ^ p))
    --> M : ℝ;  hM : ∀ (b : ℝ), M ≤ b → 4 * K ^ p ≤ ((fun x => x ^ (p - 1)) ∘ fun x => x ^ 2) b
    exact ⟨max M 1, by positivity, fun s hs => hM s ((le_max_left _ _).trans hs)⟩
  obtain ⟨η, -, -, -, cη, -, he, -⟩ := cutoffs ι
  --> η : ℕ → SF ι;  cη : ∀ (n : ℕ), CS (η n);  he : ∀ (n : ℕ) (x : ι → ℝ), ‖x‖ ≤ ↑n → (η n) x = 1
  obtain ⟨n, hn⟩ := exists_nat_ge (4 * B / c + 1)
  --> n : ℕ;  hn : 4 * B / c + 1 ≤ ↑n
  have cζ := ((cη n).mulr (η n)).smul M
  --> cζ : CS (M • (η n * η n))
  refine ⟨_, cζ, fun χ cχ χ0 n1 hQ => ?_⟩
  --> χ : SF ι;  cχ : CS χ;  χ0 : ∀ (x : ι → ℝ), 0 ≤ χ x;  n1 : ∫ (x : ι → ℝ), χ x ^ 2 = 1;  hQ : Qf V χ ≤ B
  --> ⊢ 1 / 2 ≤ ∫ (x : ι → ℝ), χ x * (M • (η n * η n)) x
  have ip : Integrable fun x => (χ x ^ 2) ^ p :=
    Continuous.integrable_of_hasCompactSupport ((χ.cont.pow 2).rpow_const fun _ => .inr (by linarith))
      (HasCompactSupport.comp_left (g := fun s : ℝ => (s ^ 2) ^ p) cχ (by simp [hp.symm.ne_zero]))
  have sob : ∫ x, (χ x ^ 2) ^ p ≤ K ^ p := by
    have s := lintegral_pow_le_pow_lintegral_fderiv_aux hp ((χ * χ).sm.of_le (by simp)) (cχ.mulr χ)
    --> s : ∫⁻ (x : ι → ℝ), ‖(χ * χ) x‖ₑ ^ p ≤ (∫⁻ (x : ι → ℝ), ‖fderiv ℝ (⇑(χ * χ)) x‖ₑ) ^ p
    have i := (cχ.sq.const_mul (Fintype.card ι : ℝ)).fun_add ((Qf_int V cχ).const_mul 2)
    --> i : Integrable (fun i => ↑(Fintype.card ι) * χ i ^ 2 + 2 * (∑ i_1, ((D i_1) χ) i ^ 2 / 2 + V i * χ i ^ 2)) volume
    have t : ∫⁻ x, ‖fderiv ℝ (χ * χ : SF ι) x‖ₑ ≤ ENNReal.ofReal K := by
      refine le_trans ?_ (ENNReal.ofReal_le_ofReal (show ∫ x, (Fintype.card ι * χ x ^ 2 +
        2 * ((∑ i, D i χ x ^ 2 / 2) + V x * χ x ^ 2)) ≤ K from ?_))
      --> ⊢ … ≤ ENNReal.ofReal (∫ (x : ι → ℝ), ↑(Fintype.card ι) * χ x ^ 2 + 2 * (∑ i, ((D i) χ) x ^ 2 / 2 + V x * χ x ^ 2))
      · rw [ofReal_integral_eq_lintegral_ofReal i (ae_of_all _ fun x => by have := V0 x; /-> x : ι → ℝ;  this : 0 ≤ V x  ⊢ 0 x ≤ (fun i => ↑(Fintype.card ι) * χ i ^ 2 + 2 * (∑ i_1, ((D i_1) χ) i ^ 2 / 2 + V i * χ i ^ 2)) x -/ positivity)]
        --> ⊢ … ≤ ∫⁻ (x : ι → ℝ), ENNReal.ofReal (↑(Fintype.card ι) * χ x ^ 2 + …) ∂volume
        refine lintegral_mono fun x => ?_
        --> x : ι → ℝ  ⊢ ‖fderiv ℝ (⇑(χ * χ)) x‖ₑ ≤ …
        rw [← ofReal_norm]
        --> ⊢ ENNReal.ofReal ‖fderiv ℝ (⇑(χ * χ)) x‖ ≤ …
        refine ENNReal.ofReal_le_ofReal (le_trans (b := ∑ i, (χ x ^ 2 + D i χ x ^ 2)) ?_ ?_)
        --> ⊢ ‖fderiv ℝ (⇑(χ * χ)) x‖ ≤ ∑ i, (χ x ^ 2 + ((D i) χ) x ^ 2)
        · refine ContinuousLinearMap.opNorm_le_bound _ (by positivity) fun v => ?_
          --> v : ι → ℝ  ⊢ ‖(fderiv ℝ (⇑(χ * χ)) x) v‖ ≤ (∑ i, (χ x ^ 2 + ((D i) χ) x ^ 2)) * ‖v‖
          conv_lhs => rw [pi_eq_sum_univ' v]
          --> ⊢ ‖(fderiv ℝ (⇑(χ * χ)) x) (∑ i, v i • Pi.single i 1)‖ ≤ (∑ i, (χ x ^ 2 + ((D i) χ) x ^ 2)) * ‖v‖
          rw [map_sum, Finset.sum_mul]
          --> ⊢ ‖∑ x_1, (fderiv ℝ (⇑(χ * χ)) x) (v x_1 • Pi.single x_1 1)‖ ≤ ∑ i, (χ x ^ 2 + ((D i) χ) x ^ 2) * ‖v‖
          refine norm_sum_le_of_le _ fun i _ => ?_
          --> i : ι;  x✝ : i ∈ Finset.univ
          --> ⊢ ‖(fderiv ℝ (⇑(χ * χ)) x) (v i • Pi.single i 1)‖ ≤ (χ x ^ 2 + ((D i) χ) x ^ 2) * ‖v‖
          rw [map_smul, ← D_def, norm_smul, mul_comm]; gcongr
          --> ⊢ ‖((D i) (χ * χ)) x‖ ≤ χ x ^ 2 + ((D i) χ) x ^ 2
          · simp [abs_le]; /-> ⊢ -((D i) χ) x ^ 2 ≤ ((D i) χ) x * χ x + χ x * ((D i) χ) x + χ x ^ 2 ∧ ((D i) χ) x * χ x + χ x * ((D i) χ) x ≤ χ x ^ 2 + ((D i) χ) x ^ 2 -/ constructor <;> nlinarith [sq_nonneg (χ x + D i χ x), sq_nonneg (χ x - D i χ x)]
          --> ⊢ ‖v i‖ ≤ ‖v‖
          · exact norm_le_pi_norm v i
        --> ⊢ ∑ i, (χ x ^ 2 + ((D i) χ) x ^ 2) ≤ ↑(Fintype.card ι) * χ x ^ 2 + …
        · simp [Finset.sum_add_distrib, ← Finset.sum_div]; /-> ⊢ ∑ x_1, ((D x_1) χ) x ^ 2 ≤ 2 * ((∑ x_1, ((D x_1) χ) x ^ 2) / 2 + V x * χ x ^ 2) -/ nlinarith [mul_nonneg (V0 x) (sq_nonneg (χ x))]
      --> ⊢ ∫ (x : ι → ℝ), ↑(Fintype.card ι) * χ x ^ 2 + 2 * (∑ i, ((D i) χ) x ^ 2 / 2 + V x * χ x ^ 2) ≤ K
      · rw [integral_add (cχ.sq.const_mul _) ((Qf_int V cχ).const_mul 2), integral_const_mul, integral_const_mul, n1]
        --> ⊢ ↑(Fintype.card ι) * 1 + 2 * ∫ (a : ι → ℝ), ∑ i, ((D i) χ) a ^ 2 / 2 + V a * χ a ^ 2 ∂volume ≤ K
        unfold Qf at hQ; /-> hQ : ∫ (x : ι → ℝ), ∑ i, ((D i) χ) x ^ 2 / 2 + V x * χ x ^ 2 ≤ B -/ linarith
    rw [← ENNReal.ofReal_le_ofReal_iff (by positivity), ofReal_integral_eq_lintegral_ofReal ip
      (ae_of_all _ fun x => by positivity), ← ENNReal.ofReal_rpow_of_pos K0]
    --> ⊢ ∫⁻ (x : ι → ℝ), ENNReal.ofReal ((χ x ^ 2) ^ p) ≤ ENNReal.ofReal K ^ p
    refine le_trans (le_of_eq (lintegral_congr fun x => ?_)) (s.trans (by gcongr))
    --> x : ι → ℝ  ⊢ ENNReal.ofReal ((χ x ^ 2) ^ p) = ‖(χ * χ) x‖ₑ ^ p
    rw [← ENNReal.ofReal_rpow_of_nonneg (sq_nonneg _) (by linarith), SF.mul_ap, ← sq, Real.enorm_of_nonneg (sq_nonneg _)]
  have i1 : Integrable fun x => χ x * (M • (η n * η n)) x := (cχ.mulr _).int
  have i2 := ip.div_const (4 * K ^ p)
  --> i2 : Integrable (fun x => (χ x ^ 2) ^ p / (4 * K ^ p)) volume
  have i3 := (Qf_int V cχ).div_const (4 * B)
  --> i3 : Integrable (fun x => (∑ i, ((D i) χ) x ^ 2 / 2 + V x * χ x ^ 2) / (4 * B)) volume
  have := integral_mono cχ.sq ((i1.add i2).add i3) fun x => by
    --> x : ι → ℝ
    --> ⊢ χ x ^ 2 ≤ (((fun x => χ x * (M • (η n * η n)) x) + fun x => (χ x ^ 2) ^ p / (4 * K ^ p)) + fun x => (∑ i, ((D i) χ) x ^ 2 / 2 + V x * χ x ^ 2) / (4 * B)) x
    simp only [Pi.add_apply, SF.smul_ap, SF.mul_ap]
    --> ⊢ χ x ^ 2 ≤ χ x * (M * ((η n) x * (η n) x)) + (χ x ^ 2) ^ p / (4 * K ^ p) + …
    have v0 := V0 x; have x0 := χ0 x
    --> v0 : 0 ≤ V x;  x0 : 0 ≤ χ x
    have a1 : 0 ≤ χ x * (M * (η n x * η n x)) := by have := mul_self_nonneg (η n x); /-> this : 0 ≤ (η n) x * (η n) x -/ positivity
    have a2 : 0 ≤ (χ x ^ 2) ^ p / (4 * K ^ p) := by positivity
    have a3 : 0 ≤ ((∑ i, D i χ x ^ 2 / 2) + V x * χ x ^ 2) / (4 * B) := by positivity
    rcases le_total (4 * B) (V x) with h | h
    --> h : 4 * B ≤ V x
    · have : χ x ^ 2 ≤ ((∑ i, D i χ x ^ 2 / 2) + V x * χ x ^ 2) / (4 * B) := by
        rw [le_div_iff₀' (by positivity)]; /-> ⊢ 4 * B * χ x ^ 2 ≤ ∑ i, ((D i) χ) x ^ 2 / 2 + V x * χ x ^ 2 -/ exact le_add_of_nonneg_of_le (by positivity) (by gcongr)
      linarith
    --> h : V x ≤ 4 * B
    rcases le_total M (χ x) with h' | h'
    --> h' : M ≤ χ x
    · have : χ x ^ 2 ≤ (χ x ^ 2) ^ p / (4 * K ^ p) := by
        have x1 : 0 < χ x := by linarith
        have := hM _ h'
        --> this : 4 * K ^ p ≤ (χ x ^ 2) ^ (p - 1)
        rwa [Real.rpow_sub_one (by positivity), le_div_comm₀ (by positivity) (by positivity)] at this
      linarith
    --> h' : χ x ≤ M
    · rw [he n x (by linarith [norm_le_r2 x, (le_div_iff₀' hc).2 ((hV x).trans h)])]
      --> ⊢ χ x ^ 2 ≤ χ x * (M * (1 * 1)) + (χ x ^ 2) ^ p / (4 * K ^ p) + …
      nlinarith
  --> this : ∫ (x : ι → ℝ), χ x ^ 2 ∂volume ≤ ∫ (x : ι → ℝ), (((fun x => χ x * (M • (η n * η n)) x) + fun x => (χ x ^ 2) ^ p / (4 * K ^ p)) + fun x => (∑ i, ((D i) χ) x ^ 2 / 2 + V x * χ x ^ 2) / (4 * B)) x ∂volume
  rw [integral_add' (i1.add i2) i3, integral_add' i1 i2, integral_div, integral_div, n1] at this
  --> this : 1 ≤ (∫ (a : ι → ℝ), χ a * (M • (η n * η n)) a) + (∫ (a : ι → ℝ), (χ a ^ 2) ^ p) / (4 * K ^ p) + (∫ (a : ι → ℝ), ∑ i, ((D i) χ) a ^ 2 / 2 + V a * χ a ^ 2) / (4 * B)
  have a : (∫ x, (χ x ^ 2) ^ p) / (4 * K ^ p) ≤ 1 / 4 := by rw [div_le_iff₀ (by positivity)]; /-> ⊢ ∫ (x : ι → ℝ), (χ x ^ 2) ^ p ≤ 1 / 4 * (4 * K ^ p) -/ linarith
  have b : Qf V χ / (4 * B) ≤ 1 / 4 := by rw [div_le_iff₀ (by positivity)]; /-> ⊢ Qf V χ ≤ 1 / 4 * (4 * B) -/ linarith
  unfold Qf at b; /-> b : (∫ (x : ι → ℝ), ∑ i, ((D i) χ) x ^ 2 / 2 + V x * χ x ^ 2) / (4 * B) ≤ 1 / 4 -/ linarith

lemma normalise (V : SF ι) {χ : SF ι} (h : CS χ) (hp : 0 < ∫ x, χ x ^ 2) : ∃ t : ℝ, 0 < t ∧
    ∫ x, (t • χ) x ^ 2 = 1 ∧ Qf V (t • χ) = Qf V χ / ∫ x, χ x ^ 2 := by
  refine ⟨(√(∫ x, χ x ^ 2))⁻¹, by positivity, ?_, ?_⟩
  --> ⊢ ∫ (x : ι → ℝ), ((√(∫ (x : ι → ℝ), χ x ^ 2))⁻¹ • χ) x ^ 2 = 1
  · simp [mul_pow, integral_const_mul, hp.le, hp.ne']
  --> ⊢ Qf V ((√(∫ (x : ι → ℝ), χ x ^ 2))⁻¹ • χ) = Qf V χ / ∫ (x : ι → ℝ), χ x ^ 2
  · rw [Qf_eq V (h.smul _), Qf_eq V h]
    --> ⊢ ∫ (x : ι → ℝ), ((√(∫ (x : ι → ℝ), χ x ^ 2))⁻¹ • χ) x * ((Hop V) ((√(∫ (x : ι → ℝ), χ x ^ 2))⁻¹ • χ)) x = (∫ (x : ι → ℝ), χ x * ((Hop V) χ) x) / ∫ (x : ι → ℝ), χ x ^ 2
    simp only [map_smul, SF.smul_ap, mul_mul_mul_comm _ (χ _), integral_const_mul]
    --> ⊢ (√(∫ (x : ι → ℝ), χ x ^ 2))⁻¹ * (√(∫ (x : ι → ℝ), χ x ^ 2))⁻¹ * ∫ (a : ι → ℝ), χ a * ((Hop V) χ) a = …
    rw [← mul_inv, Real.mul_self_sqrt hp.le, inv_mul_eq_div]

lemma make_nonneg {V : SF ι} (V0 : ∀ x, 0 ≤ V x) {χ : SF ι} (h : CS χ) (hp : 0 < ∫ x, χ x ^ 2) {B : ℝ}
    (hB : Qf V χ / ∫ x, χ x ^ 2 < B) : ∃ ζ : SF ι, CS ζ ∧ (∀ x, 0 ≤ ζ x) ∧ ∫ x, ζ x ^ 2 = 1 ∧ Qf V ζ ≤ B := by
  obtain ⟨δ, -, δ0, tδ⟩ := exists_seq_strictAnti_tendsto (0 : ℝ)
  --> δ : ℕ → ℝ;  δ0 : ∀ (n : ℕ), 0 < δ n;  tδ : Tendsto δ atTop (𝓝 0)
  have pos : ∀ n (s : ℝ), 0 < s ^ 2 + δ n ^ 2 := fun n s => by have := δ0 n; /-> n : ℕ;  s : ℝ;  this : 0 < δ n  ⊢ 0 < s ^ 2 + δ n ^ 2 -/ positivity
  let ζ : ℕ → SF ι := fun n => χ.cmp (fun s => √(s ^ 2 + δ n ^ 2) - δ n)
    ((ContDiff.sqrt (by fun_prop) fun s => (pos n s).ne').sub contDiff_const)
  have c : ∀ n, CS (ζ n) := fun n => HasCompactSupport.comp_left (g := fun s => √(s ^ 2 + δ n ^ 2) - δ n) h
    (by simp [(δ0 n).le])
  have z0 : ∀ n x, 0 ≤ ζ n x := fun n x => sub_nonneg.2 (Real.le_sqrt_of_sq_le (by nlinarith))
  have z1 : ∀ n x, ζ n x ^ 2 ≤ χ x ^ 2 := fun n x => by
    --> n : ℕ;  x : ι → ℝ  ⊢ (ζ n) x ^ 2 ≤ χ x ^ 2
    have := mul_nonneg (z0 n x) (δ0 n).le
    --> this : 0 ≤ (ζ n) x * δ n
    simp only [ζ, SF.cmp_ap] at this ⊢; /-> this : 0 ≤ (√(χ x ^ 2 + δ n ^ 2) - δ n) * δ n  ⊢ (√(χ x ^ 2 + δ n ^ 2) - δ n) ^ 2 ≤ χ x ^ 2 -/ nlinarith [Real.sq_sqrt (pos n (χ x)).le]
  have q : ∀ n, Qf V (ζ n) ≤ Qf V χ := fun n => integral_mono (Qf_int V (c n)) (Qf_int V h) fun x => by
    --> n : ℕ;  x : ι → ℝ
    --> ⊢ ∑ i, ((D i) (ζ n)) x ^ 2 / 2 + V x * (ζ n) x ^ 2 ≤ ∑ i, ((D i) χ) x ^ 2 / 2 + V x * χ x ^ 2
    refine add_le_add (Finset.sum_le_sum fun i _ => ?_) (mul_le_mul_of_nonneg_left (z1 n x) (V0 x))
    --> i : ι;  x✝ : i ∈ Finset.univ  ⊢ ((D i) (ζ n)) x ^ 2 / 2 ≤ ((D i) χ) x ^ 2 / 2
    rw [D_comp (f := χ) (g := ζ n) (β := fun s => √(s ^ 2 + δ n ^ 2) - δ n) (fun _ => rfl)
      ((((hasDerivAt_pow 2 (χ x)).add_const (δ n ^ 2)).sqrt (pos n (χ x)).ne').sub_const (δ n)), mul_pow]
    --> ⊢ (↑2 * χ x ^ (2 - 1) / (2 * √(χ x ^ 2 + δ n ^ 2))) ^ 2 * ((D i) χ) x ^ 2 / 2 ≤ ((D i) χ) x ^ 2 / 2
    gcongr ?_ / 2
    --> ⊢ (↑2 * χ x ^ (2 - 1) / (2 * √(χ x ^ 2 + δ n ^ 2))) ^ 2 * ((D i) χ) x ^ 2 ≤ ((D i) χ) x ^ 2
    refine mul_le_of_le_one_left (sq_nonneg _) ?_
    --> ⊢ (↑2 * χ x ^ (2 - 1) / (2 * √(χ x ^ 2 + δ n ^ 2))) ^ 2 ≤ 1
    have := pos n (χ x)
    --> this : 0 < χ x ^ 2 + δ n ^ 2
    rw [div_pow, div_le_one (by positivity), mul_pow 2, Real.sq_sqrt this.le]; norm_num; /-> ⊢ (2 * χ x) ^ 2 ≤ 4 * (χ x ^ 2 + δ n ^ 2) -/ nlinarith
  have t : Tendsto (fun n => ∫ x, ζ n x ^ 2) atTop (𝓝 (∫ x, χ x ^ 2)) :=
    tendsto_integral_of_dominated_convergence _ (fun n => (c n).sq.1) h.sq
      (fun n => ae_of_all _ fun x => by simpa using z1 n x) (ae_of_all _ fun x => by
        --> x : ι → ℝ  ⊢ Tendsto (fun n => (ζ n) x ^ 2) atTop (𝓝 (χ x ^ 2))
        have := (((tδ.pow 2).const_add (χ x ^ (2 : ℕ))).sqrt.sub tδ).pow 2
        --> this : Tendsto (fun x_1 => (√(χ x ^ 2 + δ x_1 ^ 2) - δ x_1) ^ 2) atTop (𝓝 ((√(χ x ^ 2 + 0 ^ 2) - 0) ^ 2))
        rwa [zero_pow two_ne_zero, add_zero, sub_zero, Real.sq_sqrt (sq_nonneg _)] at this)
  obtain ⟨n, a, b⟩ := ((t.eventually_const_lt hp).and
    ((tendsto_const_nhds.div t hp.ne').eventually_lt_const hB)).exists
  --> n : ℕ;  a : 0 < ∫ (x : ι → ℝ), (ζ n) x ^ 2
  --> b : ((fun x => Qf V χ) / fun n => ∫ (x : ι → ℝ), (ζ n) x ^ 2) n < B
  obtain ⟨s, s0, s1, s2⟩ := normalise V (c n) a
  --> s : ℝ;  s0 : 0 < s;  s1 : ∫ (x : ι → ℝ), (s • ζ n) x ^ 2 = 1
  --> s2 : Qf V (s • ζ n) = Qf V (ζ n) / ∫ (x : ι → ℝ), (ζ n) x ^ 2
  exact ⟨_, (c n).smul s, fun x => mul_nonneg s0.le (z0 n x), s1,
    s2.trans_le (le_trans (div_le_div_of_nonneg_right (q n) a.le) b.le)⟩

lemma exists_nonneg {V : SF ι} {c : ℝ} (hc : 0 < c) (hV : ∀ x, c * r2 x ≤ V x) (hι : 2 ≤ Fintype.card ι) :
    ∃ (E : ℝ) (ψ : SF ι), (∀ x, 0 ≤ ψ x) ∧ (∃ x, ψ x ≠ 0) ∧ ψ ∈ L2 volume ∧
      ∀ x, Lap ψ x = 2 * (V x - E) * ψ x := by
  have V0 : ∀ x, 0 ≤ V x := fun x => (mul_nonneg hc.le (r2_nonneg x)).trans (hV x)
  obtain ⟨η, -, -, -, cη, -, he, -⟩ := cutoffs ι
  --> η : ℕ → SF ι;  cη : ∀ (n : ℕ), CS (η n);  he : ∀ (n : ℕ) (x : ι → ℝ), ‖x‖ ≤ ↑n → (η n) x = 1
  let S := (fun χ => Qf V χ / ∫ x, χ x ^ 2) '' {χ : SF ι | CS χ ∧ 0 < ∫ x, χ x ^ 2}
  have ne : S.Nonempty := ⟨_, η 0, ⟨cη 0, integral_pos_of_integrable_nonneg_nonzero (x := 0) (by fun_prop)
    (cη 0).sq (fun _ => sq_nonneg _) (by simp [he])⟩, rfl⟩
  have bd : BddBelow S := ⟨0, by
    --> ⊢ 0 ∈ lowerBounds S
    rintro _ ⟨χ, h, rfl⟩; /-> χ : SF ι;  h : χ ∈ {χ | CS χ ∧ 0 < ∫ (x : ι → ℝ), χ x ^ 2}  ⊢ 0 ≤ (fun χ => Qf V χ / ∫ (x : ι → ℝ), χ x ^ 2) χ -/ exact div_nonneg (integral_nonneg fun x => by have := V0 x; positivity) h.2.le⟩
  set E := sInf S
  have low : ∀ χ : SF ι, CS χ → 0 ≤ ∫ x, χ x * (Hop V χ - E • χ) x := fun χ h => by
    --> χ : SF ι;  h : CS χ  ⊢ 0 ≤ ∫ (x : ι → ℝ), χ x * ((Hop V) χ - E • χ) x
    simp only [SF.sub_ap, SF.smul_ap, mul_sub, mul_left_comm _ E, ← sq]
    --> ⊢ 0 ≤ ∫ (x : ι → ℝ), χ x * ((Hop V) χ) x - E * χ x ^ 2
    rw [integral_sub (by exact (h.mulr _).int) (h.sq.const_mul _), integral_const_mul, ← Qf_eq V h, sub_nonneg]
    --> ⊢ E * ∫ (a : ι → ℝ), χ a ^ 2 ∂volume ≤ Qf V χ
    rcases (integral_nonneg fun x => sq_nonneg (χ x) : 0 ≤ ∫ x, χ x ^ 2).eq_or_lt with e | e
    --> e : 0 = ∫ (x : ι → ℝ), χ x ^ 2
    · rw [← e, mul_zero]; /-> ⊢ 0 ≤ Qf V χ -/ exact integral_nonneg fun x => by have := V0 x; /-> x : ι → ℝ;  this : 0 ≤ V x  ⊢ 0 x ≤ ∑ i, ((D i) χ) x ^ 2 / 2 + V x * χ x ^ 2 -/ positivity
    --> e : 0 < ∫ (x : ι → ℝ), χ x ^ 2
    · exact (le_div_iff₀ e).1 (csInf_le bd ⟨χ, ⟨h, e⟩, rfl⟩)
  obtain ⟨δ, aδ, δ0, tδ⟩ := exists_seq_strictAnti_tendsto (0 : ℝ)
  --> δ : ℕ → ℝ;  aδ : StrictAnti δ;  δ0 : ∀ (n : ℕ), 0 < δ n;  tδ : Tendsto δ atTop (𝓝 0)
  have : ∀ n, ∃ ζ : SF ι, CS ζ ∧ (∀ x, 0 ≤ ζ x) ∧ ∫ x, ζ x ^ 2 = 1 ∧ Qf V ζ ≤ E + δ n := fun n => by
    --> n : ℕ  ⊢ ∃ ζ, CS ζ ∧ (∀ (x : ι → ℝ), 0 ≤ ζ x) ∧ ∫ (x : ι → ℝ), ζ x ^ 2 = 1 ∧ Qf V ζ ≤ E + δ n
    obtain ⟨_, ⟨χ, h, rfl⟩, h'⟩ := exists_lt_of_csInf_lt ne (lt_add_of_pos_right E (δ0 n))
    --> χ : SF ι;  h : χ ∈ {χ | CS χ ∧ 0 < ∫ (x : ι → ℝ), χ x ^ 2}
    --> h' : (fun χ => Qf V χ / ∫ (x : ι → ℝ), χ x ^ 2) χ < E + δ n
    exact make_nonneg V0 h.1 h.2 h'
  clear_value E
  choose χ cχ χ0 χ1 χQ using this
  --> χ : ℕ → SF ι;  cχ : ∀ (n : ℕ), CS (χ n);  χ0 : ∀ (n : ℕ) (x : ι → ℝ), 0 ≤ (χ n) x
  --> χ1 : ∀ (n : ℕ), ∫ (x : ι → ℝ), (χ n) x ^ 2 = 1;  χQ : ∀ (n : ℕ), Qf V (χ n) ≤ E + δ n
  let inc : Tests ι →ₗ[ℝ] L2 (volume : Measure (ι → ℝ)) := Submodule.inclusion fun _ h => CS.L2 h
  have cs : ∀ n (w : Tests ι), (∫ x, χ n x * w.1 x) ^ 2 ≤ 1 * ∫ x, w.1 x ^ 2 := fun n w =>
    χ1 n ▸ L2_cs (cχ n).L2 (CS.L2 w.2)
  have mχ : ∀ n, χ n ∈ L2 (volume : Measure (ι → ℝ)) := fun n => (cχ n).L2
  obtain ⟨F, ℓ, _, hF, hℓ⟩ := weak_limit (W := Tests ι)
    (fun n => (pairing (volume : Measure (ι → ℝ)) ⟨χ n, mχ n⟩).comp inc)
    fun w => ⟨1 * ∫ x, w.1 x ^ 2, fun n => by rw [LinearMap.comp_apply, pairing_ap]; /-> w : ↥(Tests ι);  n : ℕ  ⊢ (∫ (x : ι → ℝ), ↑⟨χ n, ⋯⟩ x * ↑(inc w) x ∂volume) ^ 2 ≤ 1 * ∫ (x : ι → ℝ), ↑w x ^ 2 -/ exact cs n w⟩
  --> F : Filter ℕ;  ℓ : ↥(Tests ι) →ₗ[ℝ] ℝ;  left✝ : F.NeBot;  hF : F ≤ atTop
  --> hℓ : ∀ (w : ↥(Tests ι)), Tendsto (fun n => ((pairing volume) ⟨χ n, ⋯⟩ ∘ₗ inc) w) F (𝓝 (ℓ w))
  replace hℓ : ∀ w : Tests ι, Tendsto (fun n => ∫ x, χ n x * w.1 x) F (𝓝 (ℓ w)) := fun w => by
    --> w : ↥(Tests ι)  ⊢ Tendsto (fun n => ∫ (x : ι → ℝ), (χ n) x * ↑w x) F (𝓝 (ℓ w))
    have := hℓ w; simp only [LinearMap.comp_apply, pairing_ap] at this; /-> this : Tendsto (fun n => ∫ (x : ι → ℝ), (χ n) x * ↑(inc w) x ∂volume) F (𝓝 (ℓ w)) -/ exact this
  obtain ⟨u, hu, eu⟩ := riesz (μ := volume) (Tests ι).subtype (fun w => CS.L2 w.2) ℓ 1 fun w =>
    le_of_tendsto' ((hℓ w).pow 2) fun n => cs n w
  --> u : (ι → ℝ) → ℝ;  hu : MemLp u 2 volume
  --> eu : ∀ (w : ↥(Tests ι)), ℓ w = ∫ (x : ι → ℝ), ((Tests ι).subtype w) x * u x ∂volume
  have lim : ∀ {ζ : SF ι}, CS ζ → Tendsto (fun n => ∫ x, χ n x * ζ x) F (𝓝 (∫ x, ζ x * u x)) :=
    fun {ζ} h => by have := hℓ ⟨ζ, h⟩; /-> ζ : SF ι;  h : CS ζ;  this : Tendsto (fun n => ∫ (x : ι → ℝ), (χ n) x * ↑⟨ζ, h⟩ x) F (𝓝 (ℓ ⟨ζ, h⟩))  ⊢ Tendsto (fun n => ∫ (x : ι → ℝ), (χ n) x * ζ x) F (𝓝 (∫ (x : ι → ℝ), ζ x * u x)) -/ rwa [eu] at this
  obtain ⟨ψ, ae, eq⟩ := regular (hu.locallyIntegrable (by norm_num)) (a := (2 : ℝ) • (V - E • 1)) (b := 0) (by
    --> ⊢ ∀ (χ : SF ι), CS χ → ∫ (x : ι → ℝ), (Lap χ - 2 • (V - E • 1) * χ) x * u x = ∫ (x : ι → ℝ), χ x * 0 x
    intro ζ h
    --> ζ : SF ι;  h : CS ζ
    --> ⊢ ∫ (x : ι → ℝ), (Lap ζ - 2 • (V - E • 1) * ζ) x * u x = ∫ (x : ι → ℝ), ζ x * 0 x
    have cz := (h.Hop V).sub (h.smul E)
    --> cz : CS ((Hop V) ζ - E • ζ)
    have : ∀ t : ℝ, 0 ≤ (∫ x, ζ x * (Hop V ζ - E • ζ) x) * (t * t) + 2 * (∫ x, (Hop V ζ - E • ζ) x * u x) * t + 0 := by
      intro t
      --> t : ℝ
      refine ge_of_tendsto' (((((lim cz).const_mul 2).mul_const t).const_add _).add (tδ.mono_left hF)) fun n => ?_
      --> n : ℕ  ⊢ 0 ≤ … + (2 * ∫ (x : ι → ℝ), (χ n) x * ((Hop V) ζ - E • ζ) x) * t + δ n
      have l := low _ ((cχ n).add (h.smul t))
      --> l : 0 ≤ ∫ (x : ι → ℝ), (χ n + t • ζ) x * ((Hop V) (χ n + t • ζ) - E • (χ n + t • ζ)) x
      have s := Lap_symm (cχ n) ζ
      --> s : ∫ (x : ι → ℝ), (Lap (χ n)) x * ζ x = ∫ (x : ι → ℝ), (χ n) x * (Lap ζ) x
      have q := χQ n
      --> q : Qf V (χ n) ≤ E + δ n
      rw [Qf_eq V (cχ n)] at q
      --> q : ∫ (x : ι → ℝ), (χ n) x * ((Hop V) (χ n)) x ≤ E + δ n
      let I : Tests ι →ₗ[ℝ] ℝ := ⟨⟨fun w => ∫ x, w.1 x, fun a b => integral_add (CS.int a.2) (CS.int b.2)⟩,
        fun c a => integral_const_mul c _⟩
      have : (⟨(χ n + t • ζ) * (Hop V (χ n + t • ζ) - E • (χ n + t • ζ)), ((cχ n).add (h.smul t)).mulr _⟩ : Tests ι) =
          ⟨χ n * Hop V (χ n), (cχ n).mulr _⟩ - E • ⟨χ n * χ n, (cχ n).mulr _⟩ +
          (t * t) • ⟨ζ * (Hop V ζ - E • ζ), h.mulr _⟩ + (2 * t) • ⟨χ n * (Hop V ζ - E • ζ), (cχ n).mulr _⟩ +
          (t / 2) • (⟨χ n * Lap ζ, (cχ n).mulr _⟩ - ⟨Lap (χ n) * ζ, h.mull _⟩) := by
        ext x; simp [Hop_ap]; /-> x : ι → ℝ  ⊢ ((χ n) x + t * ζ x) * (V x * (χ n) x - 2⁻¹ * (Lap (χ n)) x + t * (V x * ζ x - 2⁻¹ * (Lap ζ) x) - (E * (χ n) x + E * (t * ζ x))) = (χ n) x * (V x * (χ n) x - 2⁻¹ * (Lap (χ n)) x) - E * ((χ n) x * (χ n) x) + t * t * (ζ x * (V x * ζ x - 2⁻¹ * (Lap ζ) x - E * ζ x)) + 2 * t * ((χ n) x * (V x * ζ x - 2⁻¹ * (Lap ζ) x - E * ζ x)) + t / 2 * ((χ n) x * (Lap ζ) x - (Lap (χ n)) x * ζ x) -/ ring
      --> this : ⟨(χ n + t • ζ) * ((Hop V) (χ n + t • ζ) - E • (χ n + t • ζ)), ⋯⟩ = ⟨χ n * (Hop V) (χ n), ⋯⟩ - E • ⟨χ n * χ n, ⋯⟩ + (t * t) • ⟨ζ * ((Hop V) ζ - E • ζ), ⋯⟩ + (2 * t) • ⟨χ n * ((Hop V) ζ - E • ζ), ⋯⟩ + (t / 2) • (⟨χ n * Lap ζ, ⋯⟩ - ⟨Lap (χ n) * ζ, ⋯⟩)
      have := congrArg I this
      --> this : I ⟨(χ n + t • ζ) * ((Hop V) (χ n + t • ζ) - E • (χ n + t • ζ)), ⋯⟩ = I (⟨χ n * (Hop V) (χ n), ⋯⟩ - E • ⟨χ n * χ n, ⋯⟩ + (t * t) • ⟨ζ * ((Hop V) ζ - E • ζ), ⋯⟩ + (2 * t) • ⟨χ n * ((Hop V) ζ - E • ζ), ⋯⟩ + (t / 2) • (⟨χ n * Lap ζ, ⋯⟩ - ⟨Lap (χ n) * ζ, ⋯⟩))
      rw [I.map_add, I.map_add, I.map_add, I.map_sub, I.map_smul, I.map_smul, I.map_smul, I.map_smul, I.map_sub] at this
      --> this : … = I ⟨χ n * (Hop V) (χ n), ⋯⟩ - E • I ⟨χ n * χ n, ⋯⟩ + (t * t) • I ⟨ζ * ((Hop V) ζ - E • ζ), ⋯⟩ + (2 * t) • I ⟨χ n * ((Hop V) ζ - E • ζ), ⋯⟩ + (t / 2) • (I ⟨χ n * Lap ζ, ⋯⟩ - I ⟨Lap (χ n) * ζ, ⋯⟩)
      simp only [show ∀ w, I w = ∫ x, w.1 x from fun _ => rfl, SF.mul_ap, smul_eq_mul, s, ← sq (χ n _), χ1] at this
      --> this : ∫ (x : ι → ℝ), (χ n + t • ζ) x * … x = (((∫ (x : ι → ℝ), (χ n) x * ((Hop V) (χ n)) x) - E * 1 + t * t * ∫ (x : ι → ℝ), ζ x * ((Hop V) ζ - E • ζ) x) + 2 * t * ∫ (x : ι → ℝ), (χ n) x * ((Hop V) ζ - E • ζ) x) + t / 2 * ((∫ (x : ι → ℝ), (χ n) x * (Lap ζ) x) - ∫ (x : ι → ℝ), (χ n) x * (Lap ζ) x)
      linarith
    have := discrim_le_zero this
    --> this : discrim (∫ (x : ι → ℝ), ζ x * ((Hop V) ζ - E • ζ) x) (2 * ∫ (x : ι → ℝ), ((Hop V) ζ - E • ζ) x * u x) 0 ≤ 0
    simp only [discrim, mul_zero, sub_zero, sq_nonpos_iff] at this
    --> this : 2 * ∫ (x : ι → ℝ), ((Hop V) ζ - E • ζ) x * u x = 0
    simp only [SF.zero_ap, mul_zero, integral_zero]
    --> ⊢ ∫ (x : ι → ℝ), (Lap ζ - 2 • (V - E • 1) * ζ) x * u x = 0
    rw [← neg_eq_zero, ← this, ← integral_neg, ← integral_const_mul]
    --> ⊢ ∫ (a : ι → ℝ), -((Lap ζ - 2 • (V - E • 1) * ζ) a * u a) = ∫ (a : ι → ℝ), 2 * (((Hop V) ζ - E • ζ) a * u a)
    congr with x; simp [Hop_ap]; /-> x : ι → ℝ  ⊢ -(((Lap ζ) x - 2 * ((V x - E) * ζ x)) * u x) = 2 * ((V x * ζ x - 2⁻¹ * (Lap ζ) x - E * ζ x) * u x) -/ ring)
  --> ψ : SF ι;  ae : ∀ᵐ (x : ι → ℝ), u x = ψ x;  eq : Lap ψ = 2 • (V - E • 1) * ψ + 0
  have same : ∀ ζ : SF ι, ∫ x, ζ x * u x = ∫ x, ζ x * ψ x := fun ζ =>
    integral_congr_ae (ae.mono fun x hx => by simp [hx])
  simp only [same] at lim
  --> lim : ∀ {ζ : SF ι}, CS ζ → Tendsto (fun n => ∫ (x : ι → ℝ), (χ n) x * ζ x) F (𝓝 (∫ (x : ι → ℝ), ζ x * ψ x))
  refine ⟨E, ψ, fun x => ?_, ?_, MemLp.ae_eq ae hu, fun x => by simp [eq]; /-> x : ι → ℝ  ⊢ 2 * ((V x - E) * ψ x) = 2 * (V x - E) * ψ x -/ ring⟩
  --> x : ι → ℝ  ⊢ 0 ≤ ψ x
  · obtain ⟨n, hn⟩ := exists_nat_ge ‖x‖
    --> n : ℕ;  hn : ‖x‖ ≤ ↑n
    let ζ := η n * η n * (-ψ).cmp expNegInvGlue expNegInvGlue.contDiff
    have cz : CS ζ := ((cη n).mulr _).mulr _
    have z0 : ∀ x, 0 ≤ ζ x := fun x => mul_nonneg (mul_self_nonneg _) (expNegInvGlue.nonneg _)
    have := ge_of_tendsto' (lim cz) fun n => integral_nonneg fun x => mul_nonneg (χ0 n x) (z0 x)
    --> this : 0 ≤ ∫ (x : ι → ℝ), ζ x * ψ x
    have := flat_weight.zero (P := fun x => -(ζ x * ψ x)) (by fun_prop) (fun x => by
      --> hn : ‖x✝‖ ≤ ↑n  ⊢ 0 ≤ -(ζ x * ψ x)
      rcases le_total 0 (ψ x) with h | h
      --> h : 0 ≤ ψ x
      · simp [ζ, expNegInvGlue.zero_of_nonpos (neg_nonpos.2 h)]
      --> h : ψ x ≤ 0
      · nlinarith [z0 x]) (cz.mulr ψ).int.neg (by rwa [integral_neg, neg_nonpos]) x
    --> this : -(ζ x * ψ x) = 0
    simp [ζ, he n x hn] at this
    --> this : 0 ≤ ψ x ∨ ψ x = 0
    exact this.elim id Eq.ge
  --> ⊢ ∃ x, ψ x ≠ 0
  · by_contra! h
    --> h : ∀ (x : ι → ℝ), ψ x = 0  ⊢ False
    obtain ⟨ζ, cz, hz⟩ := nash hc hV hι (B := max (E + δ 0) 1) (by positivity)
    --> ζ : SF ι;  cz : CS ζ
    --> hz : ∀ (χ : SF ι), CS χ → (∀ (x : ι → ℝ), 0 ≤ χ x) → ∫ (x : ι → ℝ), χ x ^ 2 = 1 → Qf V χ ≤ max (E + δ 0) 1 → 1 / 2 ≤ ∫ (x : ι → ℝ), χ x * ζ x
    have := ge_of_tendsto' (lim cz) fun n => hz _ (cχ n) (χ0 n) (χ1 n)
      (le_max_of_le_left (by linarith [χQ n, aδ.antitone (Nat.zero_le n)]))
    --> this : 1 / 2 ≤ ∫ (x : ι → ℝ), ζ x * ψ x
    norm_num [h] at this

def gauss (a : ℝ) : SF ι := ((-a) • r2).exp
lemma gauss_ap (a : ℝ) (x : ι → ℝ) : gauss a x = Real.exp (-a * r2 x) := rfl
lemma Lap_gauss (a : ℝ) (x : ι → ℝ) :
    Lap (gauss a) x = gauss a x * (4 * a ^ 2 * r2 x - 2 * a * Fintype.card ι) := by
  rw [gauss, Lap_exp]
  --> ⊢ Real.exp ((-a • r2) x) * (∑ i, ((D i) (-a • r2)) x ^ 2 + (Lap (-a • r2)) x) = (-a • r2).exp x * …
  simp [mul_pow, ← Finset.mul_sum, r2_ap]; /-> ⊢ a ^ 2 * (2 ^ 2 * ∑ i, x i ^ 2) + -(a * (2 * ↑(Fintype.card ι))) = 4 * a ^ 2 * ∑ i, x i ^ 2 - 2 * a * ↑(Fintype.card ι) -/ ring
lemma gauss_int {a : ℝ} (h : 0 < a) : Integrable fun x : ι → ℝ => Real.exp (-a * r2 x) := by
  simp only [r2_ap, Finset.mul_sum, Real.exp_sum]
  --> ⊢ Integrable (fun x => ∏ x_1, Real.exp (-a * x x_1 ^ 2)) volume
  exact Integrable.fintype_prod (f := fun _ (s : ℝ) => Real.exp (-a * s ^ 2)) fun _ => integrable_exp_neg_mul_sq h

lemma hopf {ψ : SF ι} {a : (ι → ℝ) → ℝ} (ha : Continuous a) (h0 : ∀ x, 0 ≤ ψ x) (hp : 0 < ψ 0)
    (eq : ∀ x, Lap ψ x = a x * ψ x) (y) : 0 < ψ y := by
  by_contra! hy
  --> hy : ψ y ≤ 0  ⊢ False
  obtain ⟨r, r0, hr⟩ := Metric.eventually_nhds_iff.1 ((ψ.cont.tendsto 0).eventually_const_lt (half_lt_self hp))
  --> r : ℝ;  r0 : r > 0;  hr : ∀ ⦃y : ι → ℝ⦄, dist y 0 < r → ψ 0 / 2 < ψ y
  set R := r2 y + 1 with hR
  obtain ⟨K, K0, hK⟩ := r2_bound ha R
  --> K : ℝ;  K0 : 0 < K;  hK : ∀ (x : ι → ℝ), r2 x ≤ R → a x ≤ K
  set α := 1 + (K + 2 * Fintype.card ι) / (4 * r ^ 2) with hα
  have α1 : 1 ≤ α := le_add_of_nonneg_right (by positivity)
  have α2 : K + 2 * Fintype.card ι ≤ α * (4 * r ^ 2) := (div_le_iff₀ (by positivity)).1 (by linarith)
  set d := ψ 0 / 2
  have d0 : 0 < d := half_pos hp
  clear_value α d
  let f := ψ - d • gauss α
  have fe : ∀ x, f x = ψ x - d * Real.exp (-α * r2 x) := fun _ => rfl
  obtain ⟨x, xR, hx⟩ := (r2_compact R).exists_isMinOn ⟨y, by simp [hR]⟩ f.cont.continuousOn
  --> x : ι → ℝ;  xR : x ∈ {x | r2 x ≤ R};  hx : IsMinOn ⇑f {x | r2 x ≤ R} x
  have fx : f x < -(d * Real.exp (-α * R)) := by
    have a : f x ≤ f y := hx (by simp [hR])
    have : Real.exp (-α * R) < Real.exp (-α * r2 y) := Real.exp_lt_exp.2 (by nlinarith)
    nlinarith [fe y]
  have l := Lap_min (f := f) (x := x) fun z => by
    --> z : ι → ℝ  ⊢ f x ≤ f z
    rcases le_total (r2 z) R with h | h
    --> h : r2 z ≤ R
    · exact hx h
    --> h : R ≤ r2 z
    · have : Real.exp (-α * r2 z) ≤ Real.exp (-α * R) := Real.exp_le_exp.2 (by nlinarith)
      nlinarith [fe z, h0 z]
  --> l : 0 ≤ (Lap f) x
  have lt : ψ x < d * gauss α x := by rw [gauss_ap]; /-> ⊢ ψ x < d * Real.exp (-α * r2 x) -/ nlinarith [fe x, Real.exp_pos (-α * R)]
  have far : r ^ 2 ≤ r2 x := by
    by_contra! h
    --> h : r2 x < r ^ 2  ⊢ False
    have := @hr x (by
      --> ⊢ dist x 0 < r
      rw [dist_zero_right, pi_norm_lt_iff r0]
      --> ⊢ ∀ (i : ι), ‖x i‖ < r
      exact fun i => abs_lt_of_sq_lt_sq ((sq_le_r2 x i).trans_lt h) r0.le)
    --> this : d < ψ x
    have : gauss α x ≤ 1 := Real.exp_le_one_iff.2 (by change -α * r2 x ≤ 0; nlinarith [r2_nonneg x])
    nlinarith
  simp only [f, map_sub, map_smul, SF.sub_ap, SF.smul_ap, eq, Lap_gauss] at l
  --> l : 0 ≤ a x * ψ x - d * ((gauss α) x * (4 * α ^ 2 * r2 x - 2 * α * ↑(Fintype.card ι)))
  have : K ≤ 4 * α ^ 2 * r2 x - 2 * α * Fintype.card ι := by
    have : K ≤ 4 * α * r2 x - 2 * Fintype.card ι := by nlinarith
    nlinarith
  linarith [mul_le_mul_of_nonneg_left this ((h0 x).trans lt.le), mul_le_mul_of_nonneg_right (hK x xR) (h0 x),
    mul_lt_mul_of_pos_left lt K0]

def meas (U : SF ι) : Measure (ι → ℝ) := volume.withDensity fun x => ENNReal.ofReal (Real.exp (-U x) ^ 2)
lemma meas_int (U : SF ι) (f : (ι → ℝ) → ℝ) : ∫ x, f x ∂meas U = ∫ x, Real.exp (-U x) ^ 2 * f x := by
  rw [meas, integral_withDensity_eq_integral_toReal_smul (by have := U.cont.measurable; fun_prop) (by simp)]
  --> ⊢ ∫ (x : ι → ℝ), (ENNReal.ofReal (Real.exp (-U x) ^ 2)).toReal • f x ∂volume = …
  simp [sq_nonneg]
lemma meas_integrable (U : SF ι) (f : (ι → ℝ) → ℝ) :
    Integrable f (meas U) ↔ Integrable fun x => Real.exp (-U x) ^ 2 * f x := by
  rw [meas, integrable_withDensity_iff_integrable_smul' (by have := U.cont.measurable; fun_prop) (by simp)]
  --> ⊢ Integrable (fun x => (ENNReal.ofReal (Real.exp (-U x) ^ 2)).toReal • f x) volume ↔ …
  simp [sq_nonneg]

/-- `exp (-U)` is a normalised eigenfunction with energy `E`. -/
structure Ground (V U : SF ι) (E : ℝ) : Prop where
  ric : ∀ x, Lap U x = ∑ i, D i U x ^ 2 - 2 * (V x - E)
  norm : ∫ x, Real.exp (-U x) ^ 2 = 1
  grow : ∃ a > 0, ∃ C, ∀ x, a * r2 x - C ≤ U x

theorem exists_ground {V : SF ι} {c : ℝ} (hc : 0 < c) (hV : ∀ x, c * r2 x ≤ V x) (hι : 2 ≤ Fintype.card ι) :
    ∃ U E, Ground V U E := by
  obtain ⟨E, ψ, h0, ⟨p, hp⟩, l2, eq⟩ := exists_nonneg hc hV hι
  --> E : ℝ;  ψ : SF ι;  h0 : ∀ (x : ι → ℝ), 0 ≤ ψ x;  p : ι → ℝ;  hp : ψ p ≠ 0;  l2 : ψ ∈ L2 volume
  --> eq : ∀ (x : ι → ℝ), (Lap ψ) x = 2 * (V x - E) * ψ x
  have pos : ∀ x, 0 < ψ x := fun x => by
    --> x : ι → ℝ  ⊢ 0 < ψ x
    simpa using hopf (ψ := ψ.shift p) (a := fun x => 2 * (V (x + p) - E)) (by fun_prop) (fun x => h0 _)
      (by simpa using (h0 p).lt_of_ne' hp) (fun x => by simpa [Lap_ap] using eq (x + p)) (x - p)
  obtain ⟨a, a0, ha⟩ : ∃ a > 0, 4 * a ^ 2 = c := ⟨√c / 2, by positivity, by rw [div_pow, Real.sq_sqrt hc.le]; /-> ⊢ 4 * (c / 2 ^ 2) = c -/ ring⟩
  have g0 : ∀ x : ι → ℝ, 0 < gauss a x := fun x => Real.exp_pos _
  obtain ⟨C, C0, hC⟩ := r2_bound (f := fun x => ψ x / gauss a x) (ψ.cont.div (SF.cont _) fun x => (g0 x).ne')
    (2 * (E + 1) / c)
  --> C : ℝ;  C0 : 0 < C;  hC : ∀ (x : ι → ℝ), r2 x ≤ 2 * (E + 1) / c → ψ x / (gauss a) x ≤ C
  have gl : (gauss a : SF ι) ∈ L2 volume := L2_le (gauss_int (a := 2 * a) (by positivity)) fun x => by
    --> x : ι → ℝ  ⊢ (gauss a) x ^ 2 ≤ Real.exp (-(2 * a) * r2 x)
    rw [gauss_ap, sq, ← Real.exp_add]; gcongr; /-> ⊢ -a * r2 x + -a * r2 x ≤ -(2 * a) * r2 x -/ linarith
  have bound := flat_weight.max_principle (α := Unit) (f := fun _ => C • gauss a - ψ)
    (fun _ => sub_mem (Submodule.smul_mem _ _ gl) l2) one_pos (fun β _ z np x => by
      --> β : ℝ → ℝ;  x✝ : Monotone β;  z : ∀ (s : ℝ), 0 ≤ s → β s = 0;  np : ∀ (s : ℝ), β s ≤ 0;  x : ι → ℝ
      --> ⊢ ∑ a_1, β ((C • gauss a - ψ) x) * (((Lop 0) (C • gauss a - ψ)) x + 1 * (C • gauss a - ψ) x) ≤ 0
      simp only [Finset.univ_unique, Finset.sum_singleton, SF.sub_ap, SF.smul_ap]
      --> ⊢ β (C * (gauss a) x - ψ x) * (((Lop 0) (C • gauss a - ψ)) x + 1 * (C * (gauss a) x - ψ x)) ≤ 0
      rcases le_or_gt 0 (C * gauss a x - ψ x) with h | h
      --> h : 0 ≤ C * (gauss a) x - ψ x
      · simp [z _ h]
      --> h : C * (gauss a) x - ψ x < 0
      refine mul_nonpos_of_nonpos_of_nonneg (np _) ?_
      --> ⊢ 0 ≤ ((Lop 0) (C • gauss a - ψ)) x + 1 * (C * (gauss a) x - ψ x)
      have : 2 * (E + 1) / c < r2 x := not_le.1 fun k => by linarith [(div_le_iff₀ (g0 x)).1 (hC x k)]
      rw [div_lt_iff₀ hc] at this
      --> this : 2 * (E + 1) < r2 x * c
      rw [Lop_lap]
      --> ⊢ 0 ≤ ∑ i, ((D i) 0) x * ((D i) (C • gauss a - ψ)) x - 1 / 2 * (Lap (C • gauss a - ψ)) x + 1 * (C * (gauss a) x - ψ x)
      simp only [map_zero, SF.zero_ap, zero_mul, Finset.sum_const_zero, map_sub, map_smul, SF.sub_ap, SF.smul_ap, eq, Lap_gauss, ha]
      --> ⊢ 0 ≤ 0 - 1 / 2 * (C * ((gauss a) x * (c * r2 x - 2 * a * ↑(Fintype.card ι))) - 2 * (V x - E) * ψ x) + 1 * (C * (gauss a) x - ψ x)
      have g := g0 x
      --> g : 0 < (gauss a) x
      linarith [mul_nonneg (by linarith [hV x] : 0 ≤ V x - E - 1 - c / 2 * r2 x) (h0 x),
        mul_nonneg (mul_nonneg hc.le (r2_nonneg x)) (neg_nonneg.2 h.le),
        (by positivity : 0 ≤ C * gauss a x * (a * Fintype.card ι + 1))]) ()
  --> bound : ∀ (x : ι → ℝ), 0 ≤ (C • gauss a - ψ) x
  have N0 : 0 < ∫ x, ψ x ^ 2 := integral_pos_of_integrable_nonneg_nonzero (x := p) (by fun_prop)
    (L2_iff.1 l2) (fun _ => sq_nonneg _) (by simpa)
  set t := (√(∫ x, ψ x ^ 2))⁻¹ with ht
  have t0 : 0 < t := by positivity
  let U : SF ι := SF.mk (fun x => -(Real.log t + Real.log (ψ x))) (contDiff_const.add (ψ.sm.log fun x => (pos x).ne')).neg
  have e : ∀ x, Real.exp (-U x) = t * ψ x := fun x => by
    --> x : ι → ℝ  ⊢ Real.exp (-U x) = t * ψ x
    simp only [U, SF.mk_ap, neg_neg, Real.exp_add, Real.exp_log t0, Real.exp_log (pos x)]
  refine ⟨U, E, fun x => ?_, ?_, a, a0, Real.log t + Real.log C, fun x => ?_⟩
  --> x : ι → ℝ  ⊢ (Lap U) x = ∑ i, ((D i) U) x ^ 2 - 2 * (V x - E)
  · have := Lap_exp (-U) x
    --> this : (Lap (-U).exp) x = Real.exp ((-U) x) * (∑ i, ((D i) (-U)) x ^ 2 + (Lap (-U)) x)
    rw [show (-U).exp = t • ψ from SF.ext e] at this
    --> this : (Lap (t • ψ)) x = Real.exp ((-U) x) * (∑ i, ((D i) (-U)) x ^ 2 + (Lap (-U)) x)
    simp only [map_smul, SF.smul_ap, eq, map_neg, SF.neg_ap, e, neg_sq] at this
    --> this : t * (2 * (V x - E) * ψ x) = t * ψ x * (∑ x_1, ((D x_1) U) x ^ 2 + -(Lap U) x)
    apply mul_left_cancel₀ (mul_pos t0 (pos x)).ne'; /-> ⊢ t * ψ x * (Lap U) x = t * ψ x * (∑ i, ((D i) U) x ^ 2 - 2 * (V x - E)) -/ linarith
  --> ⊢ ∫ (x : ι → ℝ), Real.exp (-U x) ^ 2 = 1
  · simp [e, mul_pow, integral_const_mul, ht, N0.le, N0.ne']
  --> x : ι → ℝ  ⊢ a * r2 x - (Real.log t + Real.log C) ≤ U x
  · have := Real.log_le_log (pos x) (sub_nonneg.1 (bound x) : ψ x ≤ C * gauss a x)
    --> this : Real.log (ψ x) ≤ Real.log (C * (gauss a) x)
    rw [Real.log_mul C0.ne' (g0 x).ne', gauss_ap, Real.log_exp] at this
    --> this : Real.log (ψ x) ≤ Real.log C + -a * r2 x
    simp only [U, SF.mk_ap]; /-> ⊢ a * r2 x - (Real.log t + Real.log C) ≤ -(Real.log t + Real.log (ψ x)) -/ linarith

end Gap
end

/-! The Hessian of `U = -log ψ` is ferromagnetic and diagonally dominant, by maximum principles. -/
noncomputable section
namespace Gap
open MeasureTheory Filter Topology
open scoped ContDiff
attribute [local irreducible] Lop Lap
variable {ι : Type} [Fintype ι] [DecidableEq ι] {V U : SF ι} {E : ℝ}

def Pol (ι : Type) [Fintype ι] : Subalgebra ℝ (SF ι) := Algebra.adjoin ℝ (Set.range co)
lemma co_pol (i : ι) : co i ∈ Pol ι := Algebra.subset_adjoin ⟨i, rfl⟩
lemma r2_pol : r2 ∈ Pol ι := sum_mem fun i _ => mul_mem (co_pol i) (co_pol i)
lemma D_pol {p : SF ι} (h : p ∈ Pol ι) (i) : D i p ∈ Pol ι := by
  induction h using Algebra.adjoin_induction with
  --> h : x✝ ∈ Set.range co  ⊢ (D i) x✝ ∈ Pol ι
  | mem _ h => obtain ⟨j, rfl⟩ := h; rw [D_co]; /-> j : ι  ⊢ (if j = i then 1 else 0) • 1 ∈ Pol ι -/ exact Subalgebra.smul_mem _ (one_mem _) _
  --> c : ℝ  ⊢ (D i) ((algebraMap ℝ (SF ι)) c) ∈ Pol ι
  | algebraMap c => simp [Algebra.algebraMap_eq_smul_one]
  --> hx✝ : x✝ ∈ Algebra.adjoin ℝ (Set.range co);  hy✝ : y✝ ∈ Algebra.adjoin ℝ (Set.range co)
  --> a : (D i) x✝ ∈ Pol ι;  b : (D i) y✝ ∈ Pol ι  ⊢ (D i) (x✝ + y✝) ∈ Pol ι
  | add _ _ _ _ a b => rw [map_add]; /-> ⊢ (D i) x✝ + (D i) y✝ ∈ Pol ι -/ exact add_mem a b
  --> c : x✝ ∈ Algebra.adjoin ℝ (Set.range co);  d : y✝ ∈ Algebra.adjoin ℝ (Set.range co)
  --> a : (D i) x✝ ∈ Pol ι;  b : (D i) y✝ ∈ Pol ι  ⊢ (D i) (x✝ * y✝) ∈ Pol ι
  | mul _ _ c d a b => rw [D_mul]; /-> ⊢ (D i) x✝ * y✝ + x✝ * (D i) y✝ ∈ Pol ι -/ exact add_mem (mul_mem a d) (mul_mem c b)
lemma pol_le {p : SF ι} (h : p ∈ Pol ι) : ∀ ε > 0, ∃ C, ∀ x, |p x| ≤ C * Real.exp (ε * r2 x) := by
  induction h using Algebra.adjoin_induction with
  | mem _ h =>
    --> h : x✝ ∈ Set.range co  ⊢ ∀ ε > 0, ∃ C, ∀ (x : ι → ℝ), |x✝ x| ≤ C * Real.exp (ε * r2 x)
    obtain ⟨j, rfl⟩ := h
    --> j : ι  ⊢ ∀ ε > 0, ∃ C, ∀ (x : ι → ℝ), |(co j) x| ≤ C * Real.exp (ε * r2 x)
    refine fun ε e => ⟨1 + ε⁻¹, fun x => ((norm_le_pi_norm x j).trans (norm_le_r2 x)).trans ?_⟩
    --> ε : ℝ;  e : ε > 0;  x : ι → ℝ  ⊢ r2 x + 1 ≤ (1 + ε⁻¹) * Real.exp (ε * r2 x)
    have := r2_nonneg x
    --> this : 0 ≤ r2 x
    grw [← Real.add_one_le_exp]
    --> ⊢ r2 x + 1 ≤ (1 + ε⁻¹) * (ε * r2 x + 1)
    field_simp; /-> ⊢ (r2 x + 1) * ε ≤ (ε + 1) * (r2 x * ε + 1) -/ nlinarith [mul_nonneg (mul_nonneg e.le e.le) this]
  | algebraMap c =>
    --> c : ℝ  ⊢ ∀ ε > 0, ∃ C, ∀ (x : ι → ℝ), |((algebraMap ℝ (SF ι)) c) x| ≤ C * Real.exp (ε * r2 x)
    exact fun ε e => ⟨|c|, fun x => le_mul_of_one_le_right (abs_nonneg c) (Real.one_le_exp (mul_nonneg e.le (r2_nonneg x)))⟩
  | add f g _ _ a b =>
    --> f g : SF ι;  hx✝ : f ∈ Algebra.adjoin ℝ (Set.range co);  hy✝ : g ∈ Algebra.adjoin ℝ (Set.range co)
    --> a : ∀ ε > 0, ∃ C, ∀ (x : ι → ℝ), |f x| ≤ C * Real.exp (ε * r2 x)
    --> b : ∀ ε > 0, ∃ C, ∀ (x : ι → ℝ), |g x| ≤ C * Real.exp (ε * r2 x)
    --> ⊢ ∀ ε > 0, ∃ C, ∀ (x : ι → ℝ), |(f + g) x| ≤ C * Real.exp (ε * r2 x)
    intro ε e; obtain ⟨A, a⟩ := a ε e; obtain ⟨B, b⟩ := b ε e
    --> ε : ℝ;  e : ε > 0;  A : ℝ;  a : ∀ (x : ι → ℝ), |f x| ≤ A * Real.exp (ε * r2 x);  B : ℝ
    --> b : ∀ (x : ι → ℝ), |g x| ≤ B * Real.exp (ε * r2 x)
    exact ⟨A + B, fun x => (abs_add_le (f x) (g x)).trans (by linarith [a x, b x])⟩
  | mul f g _ _ a b =>
    --> f g : SF ι;  hx✝ : f ∈ Algebra.adjoin ℝ (Set.range co);  hy✝ : g ∈ Algebra.adjoin ℝ (Set.range co)
    --> a : ∀ ε > 0, ∃ C, ∀ (x : ι → ℝ), |f x| ≤ C * Real.exp (ε * r2 x)
    --> b : ∀ ε > 0, ∃ C, ∀ (x : ι → ℝ), |g x| ≤ C * Real.exp (ε * r2 x)
    --> ⊢ ∀ ε > 0, ∃ C, ∀ (x : ι → ℝ), |(f * g) x| ≤ C * Real.exp (ε * r2 x)
    intro ε e; obtain ⟨A, a⟩ := a _ (half_pos e); obtain ⟨B, b⟩ := b _ (half_pos e)
    --> ε : ℝ;  e : ε > 0;  A : ℝ;  a : ∀ (x : ι → ℝ), |f x| ≤ A * Real.exp (ε / 2 * r2 x);  B : ℝ
    --> b : ∀ (x : ι → ℝ), |g x| ≤ B * Real.exp (ε / 2 * r2 x)
    refine ⟨A * B, fun x => ?_⟩
    --> x : ι → ℝ  ⊢ |(f * g) x| ≤ A * B * Real.exp (ε * r2 x)
    rw [SF.mul_ap, abs_mul]
    --> ⊢ |f x| * |g x| ≤ A * B * Real.exp (ε * r2 x)
    refine (mul_le_mul (a x) (b x) (abs_nonneg _) ((abs_nonneg _).trans (a x))).trans_eq ?_
    --> ⊢ A * Real.exp (ε / 2 * r2 x) * (B * Real.exp (ε / 2 * r2 x)) = A * B * Real.exp (ε * r2 x)
    rw [mul_mul_mul_comm, ← Real.exp_add]; /-> ⊢ A * B * Real.exp (ε / 2 * r2 x + ε / 2 * r2 x) = A * B * Real.exp (ε * r2 x) -/ ring_nf

lemma Ground.force (G : Ground V U E) (i) : Lop U (D i U) = D i V := by
  have : ∑ j, D j (D j U) = ∑ j, D j U * D j U - (2 : ℝ) • (V - E • 1) := by
    ext x; /-> x : ι → ℝ  ⊢ (∑ j, (D j) ((D j) U)) x = (∑ j, (D j) U * (D j) U - 2 • (V - E • 1)) x -/ simpa [Lap_ap, sq] using G.ric x
  ext x
  --> x : ι → ℝ  ⊢ ((Lop U) ((D i) U)) x = ((D i) V) x
  have := congrArg (fun f => D i f x) this
  --> this : ((D i) (∑ j, (D j) ((D j) U))) x = ((D i) (∑ j, (D j) U * (D j) U - 2 • (V - E • 1))) x
  simp [D_comm i, Finset.sum_add_distrib, mul_comm (D _ (D i U) x)] at this
  --> this : ∑ a, ((D a) ((D a) ((D i) U))) x = ∑ a, ((D a) U) x * ((D a) ((D i) U)) x + ∑ a, ((D a) U) x * ((D a) ((D i) U)) x - 2 * ((D i) V) x
  rw [Lop_lap, Lap_ap]; /-> ⊢ ∑ i_1, ((D i_1) U) x * ((D i_1) ((D i) U)) x - 1 / 2 * ∑ i_1, ((D i_1) ((D i_1) ((D i) U))) x = ((D i) V) x -/ linarith

def Confines (V : SF ι) : Prop := ∃ a > 0, ∃ C, ∀ x, a * r2 x - C ≤ V x

lemma Confines.ground (h : Confines V) (hι : 2 ≤ Fintype.card ι) : ∃ U E, Ground V U E := by
  obtain ⟨a, a0, C, h⟩ := h
  --> a : ℝ;  a0 : a > 0;  C : ℝ;  h : ∀ (x : ι → ℝ), a * r2 x - C ≤ V x
  obtain ⟨U, E, G⟩ := exists_ground (V := V + C • 1) a0 (fun x => by simpa using h x) hι
  --> U : SF ι;  E : ℝ;  G : Ground (V + C • 1) U E
  exact ⟨U, E - C, fun x => by rw [G.ric]; simp; ring, G.norm, G.grow⟩

lemma gauss_barrier {f : SF ι} {a c B C : ℝ} (a0 : 0 < a) (ha : 4 * a ^ 2 ≤ c) (hV : ∀ x, c * r2 x - C ≤ V x)
    (l2 : f ∈ L2 volume) (h : ∀ x, 2 * (V x - E) * f x - B * gauss a x ≤ Lap f x) : ∃ A, ∀ x, f x ≤ A * gauss a x := by
  have hc : 0 < c := lt_of_lt_of_le (by positivity) ha
  have g0 : ∀ x : ι → ℝ, 0 < gauss a x := fun x => Real.exp_pos _
  obtain ⟨A, A0, hA⟩ := r2_bound (f := fun x => f x / gauss a x) (f.cont.div (SF.cont _) fun x => (g0 x).ne') (2 * (E + C + 1) / c)
  --> A : ℝ;  A0 : 0 < A;  hA : ∀ (x : ι → ℝ), r2 x ≤ 2 * (E + C + 1) / c → f x / (gauss a) x ≤ A
  obtain ⟨K, AK, BK⟩ := exists_ge_ge A B
  --> K : ℝ;  AK : A ≤ K;  BK : B ≤ K
  have K0 := A0.trans_le AK
  --> K0 : 0 < K
  have gl : (gauss a : SF ι) ∈ L2 volume := L2_le (gauss_int (a := 2 * a) (by positivity)) fun x => by
    --> x : ι → ℝ  ⊢ (gauss a) x ^ 2 ≤ Real.exp (-(2 * a) * r2 x)
    rw [gauss_ap, sq, ← Real.exp_add]; gcongr; linarith
  refine ⟨K, fun x => sub_nonneg.1 (flat_weight.max_principle (α := Unit) (f := fun _ => K • gauss a - f)
    (fun _ => sub_mem (Submodule.smul_mem _ _ gl) l2) one_pos (fun β _ z np x => ?_) () x)⟩
  --> x✝¹ : ι → ℝ;  β : ℝ → ℝ;  x✝ : Monotone β;  z : ∀ (s : ℝ), 0 ≤ s → β s = 0;  np : ∀ (s : ℝ), β s ≤ 0
  --> x : ι → ℝ
  --> ⊢ ∑ a_1, β ((K • gauss a - f) x) * (((Lop 0) (K • gauss a - f)) x + 1 * (K • gauss a - f) x) ≤ 0
  simp only [Finset.univ_unique, Finset.sum_singleton, SF.sub_ap, SF.smul_ap]
  --> ⊢ β (K * (gauss a) x - f x) * (((Lop 0) (K • gauss a - f)) x + 1 * (K * (gauss a) x - f x)) ≤ 0
  rcases le_or_gt 0 (K * gauss a x - f x) with k | k
  --> k : 0 ≤ K * (gauss a) x - f x
  · simp [z _ k]
  --> k : K * (gauss a) x - f x < 0
  refine mul_nonpos_of_nonpos_of_nonneg (np _) ?_
  --> ⊢ 0 ≤ ((Lop 0) (K • gauss a - f)) x + 1 * (K * (gauss a) x - f x)
  have : 2 * (E + C + 1) / c < r2 x := not_le.1 fun k => by linarith [(div_le_iff₀ (g0 x)).1 ((hA x k).trans AK)]
  rw [div_lt_iff₀ hc] at this
  --> this : 2 * (E + C + 1) < r2 x * c
  rw [Lop_lap]
  --> ⊢ 0 ≤ ∑ i, ((D i) 0) x * ((D i) (K • gauss a - f)) x - 1 / 2 * (Lap (K • gauss a - f)) x + 1 * (K * (gauss a) x - f x)
  simp only [map_zero, SF.zero_ap, zero_mul, Finset.sum_const_zero, map_sub, map_smul, SF.sub_ap, SF.smul_ap, Lap_gauss]
  --> ⊢ 0 ≤ 0 - 1 / 2 * (K * ((gauss a) x * (4 * a ^ 2 * r2 x - 2 * a * ↑(Fintype.card ι))) - (Lap f) x) + 1 * (K * (gauss a) x - f x)
  have g := mul_pos K0 (g0 x)
  --> g : 0 < K * (gauss a) x
  linarith [h x, mul_le_mul_of_nonneg_right BK (g0 x).le, mul_nonneg g.le (by positivity : 0 ≤ a * Fintype.card ι),
    mul_nonneg (by linarith [hV x] : 0 ≤ V x - E - 1 - c / 2 * r2 x) (by linarith : 0 ≤ f x),
    mul_nonneg (mul_nonneg hc.le (r2_nonneg x)) (neg_nonneg.2 k.le),
    mul_le_mul_of_nonneg_left ha (mul_nonneg g.le (r2_nonneg x)), mul_nonneg g.le (by positivity : 0 ≤ a * Fintype.card ι + 1)]

/-- `1 / ψ` outgrows the force. -/
lemma Ground.tame (G : Ground V U E) (hV : Confines V) (pol : V ∈ Pol ι) {ε : ℝ} (ε0 : 0 < ε) (K : ℝ) (i) (σ : ℝ) :
    ∃ C, ∀ x, σ * D i U x + K * r2 x ≤ ε * Real.exp (U x) + C := by
  obtain ⟨c, c0, C, hV⟩ := hV
  --> c : ℝ;  c0 : c > 0;  C : ℝ;  hV : ∀ (x : ι → ℝ), c * r2 x - C ≤ V x
  obtain ⟨b, b0, C', hU⟩ := G.grow
  --> b : ℝ;  b0 : b > 0;  C' : ℝ;  hU : ∀ (x : ι → ℝ), b * r2 x - C' ≤ U x
  obtain ⟨a, a0, ab, ac⟩ : ∃ a > 0, 2 * a ≤ b ∧ 4 * a ^ 2 ≤ c := ⟨min b √c / 2, by positivity, by linarith [min_le_left b √c],
    by linarith [(Real.le_sqrt (by positivity) c0.le).1 (min_le_right b √c)]⟩
  have small : ∀ p ∈ Pol ι, ∃ B, ∀ x, p x * Real.exp (-U x) ≤ B * gauss a x := fun p h => by
    --> p : SF ι;  h : p ∈ Pol ι  ⊢ ∃ B, ∀ (x : ι → ℝ), p x * Real.exp (-U x) ≤ B * (gauss a) x
    obtain ⟨B, hB⟩ := pol_le h a a0
    --> B : ℝ;  hB : ∀ (x : ι → ℝ), |p x| ≤ B * Real.exp (a * r2 x)
    refine ⟨B * Real.exp C', fun x => (mul_le_mul ((le_abs_self _).trans (hB x)) (Real.exp_le_exp.2
      (by nlinarith [hU x, r2_nonneg x] : -U x ≤ C' - 2 * a * r2 x)) (by positivity) ((abs_nonneg _).trans (hB x))).trans_eq ?_⟩
    --> x : ι → ℝ  ⊢ B * Real.exp (a * r2 x) * Real.exp (C' - 2 * a * r2 x) = B * Real.exp C' * (gauss a) x
    simp only [gauss_ap, mul_assoc, ← Real.exp_add]; /-> ⊢ B * Real.exp (a * r2 x + (C' - 2 * (a * r2 x))) = B * Real.exp (C' + -a * r2 x) -/ ring_nf
  obtain ⟨ψ, hψ⟩ : ∃ ψ, ψ = (-U).exp := ⟨_, rfl⟩
  have eq : Lap ψ = (2 : ℝ) • (V - E • 1) * ψ := by ext x; rw [hψ, Lap_exp]; simp [G.ric]; /-> x : ι → ℝ  ⊢ Real.exp (-U x) * (2 * (V x - E)) = 2 * ((V x - E) * Real.exp (-U x)) -/ ring
  have l2 : ψ ∈ L2 volume := L2_iff.2 (integrable_of_integral_eq_one (by simpa [hψ] using G.norm))
  have dl := (flat_weight.grad_L2 (α := Unit) (fun _ => l2) ((L2_iff.1 l2).const_mul (E + C)) fun x => by
    --> x : ι → ℝ  ⊢ ∑ a, ψ x * ((Lop 0) ψ) x ≤ (E + C) * ψ x ^ 2
    simp [Lop_lap, eq]
    --> ⊢ -(ψ x * ((V x - E) * ψ x)) ≤ (E + C) * ψ x ^ 2
    linarith [mul_nonneg (by linarith [hV x, mul_nonneg c0.le (r2_nonneg x)] : 0 ≤ V x + C) (sq_nonneg (ψ x))]).1 () i
  --> dl : (D i) ψ ∈ L2 volume
  obtain ⟨B, hB⟩ := small _ (Subalgebra.smul_mem _ (D_pol pol i) (2 * σ))
  --> B : ℝ;  hB : ∀ (x : ι → ℝ), ((2 * σ) • (D i) V) x * Real.exp (-U x) ≤ B * (gauss a) x
  obtain ⟨A, hA⟩ := gauss_barrier (E := E) (B := B) a0 ac hV (Submodule.smul_mem _ (-σ) dl) fun x => by
    --> x : ι → ℝ  ⊢ 2 * (V x - E) * (-σ • (D i) ψ) x - B * (gauss a) x ≤ (Lap (-σ • (D i) ψ)) x
    have h := hB x
    --> h : ((2 * σ) • (D i) V) x * Real.exp (-U x) ≤ B * (gauss a) x
    rw [show Real.exp (-U x) = ψ x by simp [hψ]] at h
    --> h : ((2 * σ) • (D i) V) x * ψ x ≤ B * (gauss a) x
    rw [map_smul, show Lap (D i ψ) = D i (Lap ψ) by simp only [Lap_eq, map_sum, D_comm i], eq]
    --> ⊢ 2 * (V x - E) * (-σ • (D i) ψ) x - B * (gauss a) x ≤ (-σ • (D i) (2 • (V - E • 1) * ψ)) x
    simp at h ⊢; /-> h : 2 * σ * ((D i) V) x * ψ x ≤ B * (gauss a) x  ⊢ -(2 * (V x - E) * (σ * ((D i) ψ) x)) - B * (gauss a) x + σ * (2 * ((V x - E) * ((D i) ψ) x)) ≤ -(σ * (2 * (((D i) V) x * ψ x))) -/ linarith
  --> A : ℝ;  hA : ∀ (x : ι → ℝ), (-σ • (D i) ψ) x ≤ A * (gauss a) x
  obtain ⟨A', hA'⟩ := small _ (Subalgebra.smul_mem _ r2_pol K)
  --> A' : ℝ;  hA' : ∀ (x : ι → ℝ), (K • r2) x * Real.exp (-U x) ≤ A' * (gauss a) x
  obtain ⟨R, hR⟩ := eventually_atTop.1 (((Real.tendsto_exp_neg_atTop_nhds_zero.comp (tendsto_id.const_mul_atTop a0)).const_mul
    (A + A')).eventually_le_const (u := ε) (by simpa))
  --> R : ℝ;  hR : ∀ (b : ℝ), R ≤ b → (A + A') * ((fun x => Real.exp (-x)) ∘ fun x => a * id x) b ≤ ε
  obtain ⟨T, T0, hT⟩ := r2_bound (f := fun x => σ * D i U x + K * r2 x) (by fun_prop) R
  --> T : ℝ;  T0 : 0 < T;  hT : ∀ (x : ι → ℝ), r2 x ≤ R → σ * ((D i) U) x + K * r2 x ≤ T
  refine ⟨T, fun x => (le_total (r2 x) R).elim (fun h => le_add_of_nonneg_of_le (by positivity) (hT x h))
    fun h => le_add_of_le_of_nonneg ?_ T0.le⟩
  --> x : ι → ℝ;  h : R ≤ r2 x  ⊢ σ * ((D i) U) x + K * r2 x ≤ ε * Real.exp (U x)
  have p := hA x; have q := hA' x; have r := hR _ h
  --> p : (-σ • (D i) ψ) x ≤ A * (gauss a) x;  q : (K • r2) x * Real.exp (-U x) ≤ A' * (gauss a) x
  --> r : (A + A') * ((fun x => Real.exp (-x)) ∘ fun x => a * id x) (r2 x) ≤ ε
  rw [← mul_inv_le_iff₀ (Real.exp_pos _), ← Real.exp_neg]
  --> ⊢ (σ * ((D i) U) x + K * r2 x) * Real.exp (-U x) ≤ ε
  simp [hψ, gauss_ap] at p q r; /-> r : (A + A') * Real.exp (-(a * r2 x)) ≤ ε;  p : σ * (Real.exp (-U x) * ((D i) U) x) ≤ A * Real.exp (-(a * r2 x));  q : K * r2 x * Real.exp (-U x) ≤ A' * Real.exp (-(a * r2 x)) -/ linarith

lemma Ground.penalty (G : Ground V U E) (hV : Confines V) : ∃ C > 0, ∀ x, -C ≤ Lop U U.exp x := by
  obtain ⟨c, c0, C, hV⟩ := hV
  --> c : ℝ;  c0 : c > 0;  C : ℝ;  hV : ∀ (x : ι → ℝ), c * r2 x - C ≤ V x
  obtain ⟨T, T0, hT⟩ := r2_bound (-Lop U U.exp).cont ((E + C) / c)
  --> T : ℝ;  T0 : 0 < T;  hT : ∀ (x : ι → ℝ), r2 x ≤ (E + C) / c → (-(Lop U) U.exp) x ≤ T
  refine ⟨T, T0, fun x => (le_total (r2 x) ((E + C) / c)).elim (fun h => neg_le.1 (hT x h)) fun h => ?_⟩
  --> x : ι → ℝ;  h : (E + C) / c ≤ r2 x  ⊢ -T ≤ ((Lop U) U.exp) x
  rw [div_le_iff₀ c0] at h
  --> h : E + C ≤ r2 x * c
  rw [Lop_lap, Lap_exp, G.ric]
  --> ⊢ -T ≤ ∑ i, ((D i) U) x * ((D i) U.exp) x - 1 / 2 * (Real.exp (U x) * (∑ i, ((D i) U) x ^ 2 + (∑ i, ((D i) U) x ^ 2 - 2 * (V x - E))))
  simp only [D_exp, SF.mul_ap, SF.exp_ap, mul_left_comm (D _ U x), ← Finset.mul_sum, sq]
  --> ⊢ -T ≤ Real.exp (U x) * ∑ i, ((D i) U) x * ((D i) U) x - 1 / 2 * (Real.exp (U x) * (∑ x_1, ((D x_1) U) x * ((D x_1) U) x + (∑ x_1, ((D x_1) U) x * ((D x_1) U) x - 2 * (V x - E))))
  linarith [mul_nonneg (Real.exp_pos (U x)).le (by linarith [hV x] : 0 ≤ V x - E)]

lemma slope_nonneg {f : ℝ → ℝ} {a r : ℝ} (hf : HasDerivAt f a 0) (r0 : 0 < r) (h : ∀ s, 0 < s → s < r → f 0 ≤ f s) : 0 ≤ a := by
  refine ge_of_tendsto hf.tendsto_slope_zero_right ?_
  --> ⊢ ∀ᶠ (c : ℝ) in 𝓝[>] 0, 0 ≤ c⁻¹ • (f (0 + c) - f 0)
  filter_upwards [Ioo_mem_nhdsGT r0] with s hs
  --> s : ℝ;  hs : s ∈ Set.Ioo 0 r  ⊢ 0 ≤ s⁻¹ • (f (0 + s) - f 0)
  rw [zero_add]; /-> ⊢ 0 ≤ s⁻¹ • (f s - f 0) -/ exact mul_nonneg (inv_nonneg.2 hs.1.le) (sub_nonneg.2 (h s hs.1 hs.2))
lemma le_of_small {a b C : ℝ} (h : ∀ ε > 0, a ≤ b + ε * C) : a ≤ b := by
  have t : Tendsto (fun ε : ℝ => b + ε * C) (𝓝 0) (𝓝 _) := Continuous.tendsto (by fun_prop) _
  simpa using ge_of_tendsto (t.mono_left (nhdsWithin_le_nhds (s := Set.Ioi 0))) (eventually_nhdsWithin_of_forall h)
lemma local_test {f f' : ℝ → ℝ} {a : ℝ} (h1 : ∀ t, HasDerivAt f (f' t) t) (h2 : HasDerivAt f' a 0)
    (hm : IsLocalMin f 0) : f' 0 = 0 ∧ 0 ≤ a := …  -- left out, as it's proved elsewhere
lemma axis (f : SF ι) (x : ι → ℝ) (j : ι) (σ s : ℝ) :
    HasDerivAt (fun s : ℝ => f (x + s • σ • Pi.single j 1)) (σ * D j f (x + s • σ • Pi.single j 1)) s :=
  (line' f x _ s).congr_deriv (by simp [Pi.single_apply])

/-- `g (q i) - ∑ j, c i j * |q j|` is a subsolution of the equation for the force between two mirror points. -/
structure Modulus (V : SF ι) (κ a : ℝ) (c : ι → ι → ℝ) (g g' g'' : ℝ → ℝ) : Prop where
  κ0 : 0 < κ
  c0 : ∀ i j, 0 ≤ c i j
  row : ∀ i, ∑ j, c i j ≤ a - κ
  d1 : ∀ s, HasDerivAt g (g' s) s
  d2 : ∀ s, HasDerivAt g' (g'' s) s
  zero : g 0 = 0 ∧ g'' 0 = 0
  ge : ∀ s ≥ 0, a * s ≤ g s ∧ a ≤ g' s
  le : ∃ K ≥ 0, ∀ s, g s ≤ K * (1 + s ^ 2)
  ode : ∀ i (t q : ι → ℝ), 0 ≤ q i → g (q i) * g' (q i) - g'' (q i) / 2 - 2 * a * ∑ j, c i j * |q j| +
    ∑ j, c i j * ∑ k, c j k * |q k| ≤ (D i V (t + q) - D i V (t - q)) / 2

variable {κ a : ℝ} {c : ι → ι → ℝ} {g g' g'' : ℝ → ℝ}
def excess (U : SF ι) (c : ι → ι → ℝ) (g : ℝ → ℝ) (i : ι) (t q : ι → ℝ) : ℝ :=
  (D i U (t + q) - D i U (t - q)) / 2 - g (q i) + ∑ j, c i j * |q j|

set_option maxHeartbeats 800000 in
lemma Modulus.at_min (H : Modulus V κ a c g g' g'') (G : Ground V U E) {ε C : ℝ} (ε0 : 0 < ε) (hC : ∀ x, -C ≤ Lop U U.exp x)
    {i} {t q : ι → ℝ} (q0 : 0 ≤ q i) (neg : excess U c g i t q ≤ 0)
    (m : ∀ j (t' q' : ι → ℝ), 0 ≤ q' j → excess U c g i t q + ε / 2 * (Real.exp (U (t + q)) + Real.exp (U (t - q))) ≤
      excess U c g j t' q' + ε / 2 * (Real.exp (U (t' + q')) + Real.exp (U (t' - q')))) : -(ε * C) ≤ κ * excess U c g i t q := by
  obtain ⟨f, hf⟩ : ∃ f, f = ε • U.exp + D i U := ⟨_, rfl⟩
  obtain ⟨k, hk⟩ : ∃ k, k = ε • U.exp - D i U := ⟨_, rfl⟩
  have mt := min_test (f := f.shift q + k.shift (-q)) (x := t) fun y => by
    --> y : ι → ℝ  ⊢ (f.shift q + k.shift (-q)) t ≤ (f.shift q + k.shift (-q)) y
    have := m i y q q0
    --> this : excess U c g i t q + ε / 2 * (Real.exp (U (t + q)) + Real.exp (U (t - q))) ≤ excess U c g i y q + ε / 2 * (Real.exp (U (y + q)) + Real.exp (U (y - q)))
    simp only [excess, hf, hk, SF.add_ap, SF.sub_ap, SF.shift_ap, SF.smul_ap, SF.exp_ap, ← sub_eq_add_neg] at this ⊢; /-> this : (((D i) U) (t + q) - ((D i) U) (t - q)) / 2 - g (q i) + ∑ j, c i j * |q j| + … ≤ (((D i) U) (y + q) - ((D i) U) (y - q)) / 2 - g (q i) + ∑ j, c i j * |q j| + …  ⊢ ε * Real.exp (U (t + q)) + ((D i) U) (t + q) + (ε * Real.exp (U (t - q)) - ((D i) U) (t - q)) ≤ ε * Real.exp (U (y + q)) + ((D i) U) (y + q) + (ε * Real.exp (U (y - q)) - ((D i) U) (y - q)) -/ linarith
  --> mt : ∀ (i : ι), ((D i) (f.shift q + k.shift (-q))) t = 0 ∧ 0 ≤ ((D i) ((D i) (f.shift q + k.shift (-q)))) t
  simp only [map_add, D_shift, SF.add_ap, SF.shift_ap, ← sub_eq_add_neg] at mt
  --> mt : ∀ (i : ι), ((D i) f) (t + q) + ((D i) k) (t - q) = 0 ∧ 0 ≤ ((D i) ((D i) f)) (t + q) + ((D i) ((D i) k)) (t - q)
  have mq : ∀ j (σ s : ℝ), 0 ≤ q i + (if i = j then s * σ else 0) → f (t + q) + k (t - q) - 2 * g (q i) + 2 * c i j * |q j| ≤
      f (t + q + s • σ • Pi.single j 1) + k (t - q + s • (-σ) • Pi.single j 1) - 2 * g (q i + if i = j then s * σ else 0) +
      2 * c i j * |q j + s * σ| := fun j σ s h => by
    --> j : ι;  σ s : ℝ;  h : 0 ≤ q i + if i = j then s * σ else 0
    --> ⊢ f (t + q) + k (t - q) - 2 * g (q i) + 2 * c i j * |q j| ≤ f (t + q + s • σ • Pi.single j 1) + k (t - q + s • -σ • Pi.single j 1) - 2 * g (q i + if i = j then s * σ else 0) + 2 * c i j * |q j + s * σ|
    have e : ∀ i, (q + s • σ • Pi.single j 1 : ι → ℝ) i = q i + if i = j then s * σ else 0 := fun i => by simp [Pi.single_apply]
    have := m i t (q + s • σ • Pi.single j 1) (by rwa [e])
    --> this : excess U c g i t q + ε / 2 * (Real.exp (U (t + q)) + Real.exp (U (t - q))) ≤ excess U c g i t (q + s • σ • Pi.single j 1) + ε / 2 * (Real.exp (U (t + (q + s • σ • Pi.single j 1))) + Real.exp (U (t - (q + s • σ • Pi.single j 1))))
    have sm : ∑ l, c i l * |q l + if l = j then s * σ else 0| - ∑ l, c i l * |q l| = c i j * |q j + s * σ| - c i j * |q j| := by
      rw [← Finset.sum_sub_distrib, Finset.sum_eq_single j (fun l _ h => by simp [h]) (by simp), if_pos rfl]
    simp only [excess, e, hf, hk, SF.add_ap, SF.sub_ap, SF.smul_ap, SF.exp_ap, neg_smul, smul_neg, ← sub_eq_add_neg, add_assoc t, sub_sub t] at this ⊢
    --> this : (((D i) U) (t + q) - ((D i) U) (t - q)) / 2 - g (q i) + ∑ j, c i j * |q j| + … ≤ (((D i) U) (t + (q + s • σ • Pi.single j 1)) - ((D i) U) (t - (q + s • σ • Pi.single j 1))) / 2 - g (q i + if i = j then s * σ else 0) + ∑ x, c i x * |q x + if x = j then s * σ else 0| + …
    --> ⊢ ε * Real.exp (U (t + q)) + ((D i) U) (t + q) + (ε * Real.exp (U (t - q)) - ((D i) U) (t - q)) - 2 * g (q i) + 2 * c i j * |q j| ≤ ε * Real.exp (U (t + (q + s • σ • Pi.single j 1))) + ((D i) U) (t + (q + s • σ • Pi.single j 1)) + (ε * Real.exp (U (t - (q + s • σ • Pi.single j 1))) - ((D i) U) (t - (q + s • σ • Pi.single j 1))) - … + 2 * c i j * |q j + s * σ|
    linarith
  have side := fun j => And.intro (fun h : 0 ≤ q j => le_of_add_le_add_right (m j t q h)) fun h : q j ≤ 0 => m j t (-q) (neg_nonneg.2 h)
  --> side : ∀ (j : ι), (0 ≤ q j → excess U c g i t q ≤ excess U c g j t q) ∧ (q j ≤ 0 → excess U c g i t q + ε / 2 * (Real.exp (U (t + q)) + Real.exp (U (t - q))) ≤ excess U c g j t (-q) + ε / 2 * (Real.exp (U (t + -q)) + Real.exp (U (t - -q))))
  have ez : excess U c g i t q = _ := excess.eq_1 _ _ _ _ _ _
  --> ez : excess U c g i t q = (((D i) U) (t + q) - ((D i) U) (t - q)) / 2 - g (q i) + ∑ j, c i j * |q j|
  generalize excess U c g i t q = z at side ez neg ⊢
  --> z : ℝ;  side : ∀ (j : ι), (0 ≤ q j → z ≤ excess U c g j t q) ∧ (q j ≤ 0 → z + … ≤ …)
  --> ez : z = (((D i) U) (t + q) - ((D i) U) (t - q)) / 2 - g (q i) + ∑ j, c i j * |q j|;  neg : z ≤ 0
  --> ⊢ -(ε * C) ≤ κ * z
  simp only [excess, sub_neg_eq_add, ← sub_eq_add_neg, Pi.neg_apply, abs_neg] at side
  --> side : ∀ (j : ι), (0 ≤ q j → z ≤ (((D j) U) (t + q) - ((D j) U) (t - q)) / 2 - g (q j) + ∑ j_1, c j j_1 * |q j_1|) ∧ (q j ≤ 0 → … ≤ (((D j) U) (t - q) - ((D j) U) (t + q)) / 2 - g (-q j) + ∑ j_1, c j j_1 * |q j_1| + ε / 2 * (Real.exp (U (t - q)) + Real.exp (U (t + q))))
  have each : ∀ j, (D j U (t + q) * D j f (t + q) - 1 / 2 * D j (D j f) (t + q)) + (D j U (t - q) * D j k (t - q) - 1 / 2 * D j (D j k) (t - q)) ≤
      (if j = i then 2 * g' (q i) * (z + g (q i) - ∑ l, c i l * |q l|) - g'' (q i) else 0) - 2 * c i j * (z + g |q j| - ∑ l, c j l * |q l|) := by
    intro j
    --> j : ι
    have e := eq_neg_of_add_eq_zero_right (mt j).1
    --> e : ((D j) k) (t - q) = -((D j) f) (t + q)
    have dd := (mt j).2
    --> dd : 0 ≤ ((D j) ((D j) f)) (t + q) + ((D j) ((D j) k)) (t - q)
    have d := fun σ s => (axis f (t + q) j σ s).fun_add (axis k (t - q) j (-σ) s)
    --> d : ∀ (σ s : ℝ), HasDerivAt (fun i => f (t + q + i • σ • Pi.single j 1) + k (t - q + i • -σ • Pi.single j 1)) (σ * ((D j) f) (t + q + s • σ • Pi.single j 1) + -σ * ((D j) k) (t - q + s • -σ • Pi.single j 1)) s
    have c0 := H.c0 i j
    --> c0 : 0 ≤ c i j
    rw [e]
    --> ⊢ … + (((D j) U) (t - q) * -((D j) f) (t + q) - 1 / 2 * ((D j) ((D j) k)) (t - q)) ≤ …
    split_ifs with h
    --> h : j = i
    --> ⊢ ((D j) U) (t + q) * ((D j) f) (t + q) - 1 / 2 * ((D j) ((D j) f)) (t + q) + (((D j) U) (t - q) * -((D j) f) (t + q) - 1 / 2 * ((D j) ((D j) k)) (t - q)) ≤ 2 * g' (q i) * (z + g (q i) - ∑ l, c i l * |q l|) - g'' (q i) - 2 * c i j * (z + g |q j| - ∑ l, c j l * |q l|)
    · subst h
      --> q0 : 0 ≤ q j
      --> m : ∀ (j_1 : ι) (t' q' : ι → ℝ), 0 ≤ q' j_1 → excess U c g j t q + … ≤ excess U c g j_1 t' q' + …
      --> hf : f = ε • U.exp + (D j) U;  hk : k = ε • U.exp - (D j) U
      --> mq : ∀ (j_1 : ι) (σ s : ℝ), (0 ≤ q j + if j = j_1 then s * σ else 0) → f (t + q) + k (t - q) - 2 * g (q j) + 2 * c j j_1 * |q j_1| ≤ f (t + q + s • σ • Pi.single j_1 1) + k (t - q + s • -σ • Pi.single j_1 1) - 2 * g (q j + if j = j_1 then s * σ else 0) + 2 * c j j_1 * |q j_1 + s * σ|
      --> ez : z = (((D j) U) (t + q) - ((D j) U) (t - q)) / 2 - g (q j) + ∑ j_1, c j j_1 * |q j_1|
      --> c0 : 0 ≤ c j j
      --> ⊢ … ≤ 2 * g' (q j) * (z + g (q j) - ∑ l, c j l * |q l|) - g'' (q j) - 2 * c j j * (z + g |q j| - ∑ l, c j l * |q l|)
      have d := fun s => ((d 1 s).fun_sub ((HasDerivAt.comp_const_add (q j) s (H.d1 _)).const_mul 2)).fun_add ((hasDerivAt_id' s).const_mul (2 * c j j))
      --> d : ∀ (s : ℝ), HasDerivAt (fun i => f (t + q + i • 1 • Pi.single j 1) + k (t - q + i • -1 • Pi.single j 1) - 2 * g (q j + i) + 2 * c j j * i) (1 * ((D j) f) (t + q + s • 1 • Pi.single j 1) + -1 * ((D j) k) (t - q + s • -1 • Pi.single j 1) - 2 * g' (q j + s) + 2 * c j j * 1) s
      have mq := fun s h => mq j 1 s (by simpa using (h : 0 ≤ q j + s))
      --> mq : ∀ (s : ℝ), 0 ≤ q j + s → f (t + q) + k (t - q) - 2 * g (q j) + 2 * c j j * |q j| ≤ f (t + q + s • 1 • Pi.single j 1) + k (t - q + s • -1 • Pi.single j 1) - 2 * g (q j + if j = j then s * 1 else 0) + 2 * c j j * |q j + s * 1|
      rw [abs_of_nonneg q0]
      --> ⊢ … ≤ … - 2 * c j j * (z + g (q j) - ∑ l, c j l * |q l|)
      rcases q0.eq_or_lt with h | h
      --> h : 0 = q j
      · have p := slope_nonneg (d 0) one_pos fun s s0 _ => by
          --> s : ℝ;  s0 : 0 < s;  x✝ : s < 1
          --> ⊢ f (t + q + 0 • 1 • Pi.single j 1) + k (t - q + 0 • -1 • Pi.single j 1) - 2 * g (q j + 0) + 2 * c j j * 0 ≤ f (t + q + s • 1 • Pi.single j 1) + k (t - q + s • -1 • Pi.single j 1) - 2 * g (q j + s) + 2 * c j j * s
          have := mq s (by linarith)
          --> this : f (t + q) + k (t - q) - 2 * g (q j) + 2 * c j j * |q j| ≤ f (t + q + s • 1 • Pi.single j 1) + k (t - q + s • -1 • Pi.single j 1) - 2 * g (q j + if j = j then s * 1 else 0) + 2 * c j j * |q j + s * 1|
          simp only [if_true, mul_one, abs_of_nonneg q0, abs_of_nonneg (add_nonneg q0 s0.le), zero_smul, add_zero] at this ⊢; /-> this : f (t + q) + k (t - q) - 2 * g (q j) + 2 * c j j * q j ≤ … - 2 * g (q j + s) + 2 * c j j * (q j + s)  ⊢ f (t + q) + k (t - q) - 2 * g (q j) + 2 * c j j * 0 ≤ … -/ linarith
        --> p : 0 ≤ 1 * ((D j) f) (t + q + 0 • 1 • Pi.single j 1) + -1 * ((D j) k) (t - q + 0 • -1 • Pi.single j 1) - 2 * g' (q j + 0) + 2 * c j j * 1
        simp only [zero_smul, add_zero, e, ← h, H.zero.1, H.zero.2] at p ez ⊢
        --> p : 0 ≤ 1 * ((D j) f) (t + q) + -1 * -((D j) f) (t + q) - 2 * g' 0 + 2 * c j j * 1
        --> ez : z = (((D j) U) (t + q) - ((D j) U) (t - q)) / 2 - 0 + ∑ j_1, c j j_1 * |q j_1|
        --> ⊢ … ≤ 2 * g' 0 * (z - ∑ l, c j l * |q l|) - 0 - 2 * c j j * (z - ∑ l, c j l * |q l|)
        subst ez
        --> neg : (((D j) U) (t + q) - ((D j) U) (t - q)) / 2 - 0 + ∑ j_1, c j j_1 * |q j_1| ≤ 0
        --> side : ∀ (j_1 : ι), (0 ≤ q j_1 → … - 0 + ∑ j_2, c j j_2 * |q j_2| ≤ (((D j_1) U) (t + q) - ((D j_1) U) (t - q)) / 2 - g (q j_1) + ∑ j, c j_1 j * |q j|) ∧ (q j_1 ≤ 0 → (((D j) U) (t + q) - ((D j) U) (t - q)) / 2 - 0 + ∑ j_2, c j j_2 * |q j_2| + … ≤ (((D j_1) U) (t - q) - ((D j_1) U) (t + q)) / 2 - g (-q j_1) + ∑ j, c j_1 j * |q j| + …)
        --> ⊢ … ≤ 2 * g' 0 * ((((D j) U) (t + q) - ((D j) U) (t - q)) / 2 - 0 + ∑ j_1, c j j_1 * |q j_1| - ∑ l, c j l * |q l|) - 0 - 2 * c j j * ((((D j) U) (t + q) - ((D j) U) (t - q)) / 2 - 0 + ∑ j_1, c j j_1 * |q j_1| - ∑ l, c j l * |q l|)
        linarith [mul_nonneg p (add_nonneg (neg_nonneg.2 neg) (Finset.sum_nonneg (s := .univ) fun l _ => mul_nonneg (H.c0 j l) (abs_nonneg (q l))))]
      --> h : 0 < q j
      obtain ⟨p, r⟩ := local_test d (((((axis (D j f) (t + q) j 1 0).const_mul 1).fun_add ((axis (D j k) (t - q) j (-1) 0).const_mul (-1))).fun_sub
        ((HasDerivAt.comp_const_add (q j) 0 (H.d2 _)).const_mul 2)).add_const _) (by
          --> ⊢ IsLocalMin (fun i => f (t + q + i • 1 • Pi.single j 1) + k (t - q + i • -1 • Pi.single j 1) - 2 * g (q j + i) + 2 * c j j * i) 0
          filter_upwards [lt_mem_nhds (neg_neg_of_pos h)] with s hs
          --> s : ℝ;  hs : -q j < s
          --> ⊢ f (t + q + 0 • 1 • Pi.single j 1) + k (t - q + 0 • -1 • Pi.single j 1) - 2 * g (q j + 0) + 2 * c j j * 0 ≤ f (t + q + s • 1 • Pi.single j 1) + k (t - q + s • -1 • Pi.single j 1) - 2 * g (q j + s) + 2 * c j j * s
          have s0 : 0 ≤ q j + s := by linarith
          have := mq s s0
          --> this : f (t + q) + k (t - q) - 2 * g (q j) + 2 * c j j * |q j| ≤ f (t + q + s • 1 • Pi.single j 1) + k (t - q + s • -1 • Pi.single j 1) - 2 * g (q j + if j = j then s * 1 else 0) + 2 * c j j * |q j + s * 1|
          simp only [if_true, mul_one, abs_of_nonneg q0, abs_of_nonneg s0, zero_smul, add_zero] at this ⊢; linarith)
      --> p : 1 * ((D j) f) (t + q + 0 • 1 • Pi.single j 1) + -1 * ((D j) k) (t - q + 0 • -1 • Pi.single j 1) - 2 * g' (q j + 0) + 2 * c j j * 1 = 0
      --> r : 0 ≤ 1 * (1 * ((D j) ((D j) f)) (t + q + 0 • 1 • Pi.single j 1)) + -1 * (-1 * ((D j) ((D j) k)) (t - q + 0 • -1 • Pi.single j 1)) - 2 * g'' (q j + 0)
      simp only [zero_smul, add_zero, e] at p r
      --> p : 1 * ((D j) f) (t + q) + -1 * -((D j) f) (t + q) - 2 * g' (q j) + 2 * c j j * 1 = 0
      --> r : 0 ≤ 1 * (1 * ((D j) ((D j) f)) (t + q)) + -1 * (-1 * ((D j) ((D j) k)) (t - q)) - 2 * g'' (q j)
      rw [show D j f (t + q) = g' (q j) - c j j by linarith, ez]; linarith
    --> h : ¬j = i
    --> ⊢ ((D j) U) (t + q) * ((D j) f) (t + q) - 1 / 2 * ((D j) ((D j) f)) (t + q) + (((D j) U) (t - q) * -((D j) f) (t + q) - 1 / 2 * ((D j) ((D j) k)) (t - q)) ≤ 0 - 2 * c i j * (z + g |q j| - ∑ l, c j l * |q l|)
    have dir : ∀ σ b : ℝ, (∀ s, 0 < s → s < 1 → |q j + s * σ| = |q j| + s * b) → 0 ≤ σ * D j f (t + q) + c i j * b := fun σ b hb => by
      --> σ b : ℝ;  hb : ∀ (s : ℝ), 0 < s → s < 1 → |q j + s * σ| = |q j| + s * b
      --> ⊢ 0 ≤ σ * ((D j) f) (t + q) + c i j * b
      have := slope_nonneg ((d σ 0).fun_add ((hasDerivAt_id' 0).const_mul (2 * c i j * b))) one_pos fun s s0 s1 => by
        --> s : ℝ;  s0 : 0 < s;  s1 : s < 1
        --> ⊢ f (t + q + 0 • σ • Pi.single j 1) + k (t - q + 0 • -σ • Pi.single j 1) + 2 * c i j * b * 0 ≤ f (t + q + s • σ • Pi.single j 1) + k (t - q + s • -σ • Pi.single j 1) + 2 * c i j * b * s
        have := mq j σ s (by simpa [Ne.symm h])
        --> this : f (t + q) + k (t - q) - 2 * g (q i) + 2 * c i j * |q j| ≤ f (t + q + s • σ • Pi.single j 1) + k (t - q + s • -σ • Pi.single j 1) - 2 * g (q i + if i = j then s * σ else 0) + 2 * c i j * |q j + s * σ|
        simp only [Ne.symm h, if_false, hb s s0 s1, zero_smul, add_zero] at this ⊢; /-> this : … ≤ … - 2 * g (q i) + 2 * c i j * (|q j| + s * b)  ⊢ f (t + q) + k (t - q) + 2 * c i j * b * 0 ≤ … -/ linarith
      --> this : 0 ≤ σ * ((D j) f) (t + q + 0 • σ • Pi.single j 1) + -σ * ((D j) k) (t - q + 0 • -σ • Pi.single j 1) + 2 * c i j * b * 1
      simp only [zero_smul, add_zero, e] at this; /-> this : 0 ≤ σ * ((D j) f) (t + q) + -σ * -((D j) f) (t + q) + 2 * c i j * b * 1 -/ linarith
    have sc : q j * D j f (t + q) + c i j * |q j| = 0 := by
      have a := dir (q j) |q j| fun s s0 _ => by rw [← one_add_mul, abs_mul, abs_of_pos (by linarith)]; /-> s : ℝ;  s0 : 0 < s;  x✝ : s < 1  ⊢ (1 + s) * |q j| = |q j| + s * |q j| -/ ring
      --> H : Modulus V κ a✝ c g g' g'';  a : 0 ≤ q j * ((D j) f) (t + q) + c i j * |q j|
      have b := dir (-q j) (-|q j|) fun s _ s1 => by rw [show q j + s * -q j = (1 - s) * q j by ring, abs_mul, abs_of_pos (by linarith)]; /-> s : ℝ;  x✝ : 0 < s;  s1 : s < 1  ⊢ (1 - s) * |q j| = |q j| + s * -|q j| -/ ring
      --> b : 0 ≤ -q j * ((D j) f) (t + q) + c i j * -|q j|
      linarith
    rcases lt_trichotomy (q j) 0 with n | n | n
    --> n : q j < 0
    · rw [abs_of_neg n] at sc ⊢
      --> sc : q j * ((D j) f) (t + q) + c i j * -q j = 0
      --> ⊢ … ≤ 0 - 2 * c i j * (z + g (-q j) - ∑ l, c j l * |q l|)
      rw [show D j f (t + q) = c i j from mul_left_cancel₀ n.ne (by linarith)]
      --> ⊢ ((D j) U) (t + q) * c i j - 1 / 2 * ((D j) ((D j) f)) (t + q) + (((D j) U) (t - q) * -c i j - 1 / 2 * ((D j) ((D j) k)) (t - q)) ≤ …
      linarith [mul_le_mul_of_nonneg_left ((side j).2 n.le) c0]
    --> n : q j = 0
    · have a := mul_le_mul_of_nonneg_left ((side j).2 n.le) (dir 1 1 fun s s0 _ => by simp [n, s0.le])
      --> H : Modulus V κ a✝ c g g' g''
      --> a : (1 * ((D j) f) (t + q) + c i j * 1) * (z + ε / 2 * (Real.exp (U (t + q)) + Real.exp (U (t - q)))) ≤ (1 * ((D j) f) (t + q) + c i j * 1) * ((((D j) U) (t - q) - ((D j) U) (t + q)) / 2 - g (-q j) + ∑ j_1, c j j_1 * |q j_1| + ε / 2 * (Real.exp (U (t - q)) + Real.exp (U (t + q))))
      have b := mul_le_mul_of_nonneg_left ((side j).1 n.ge) (dir (-1) 1 fun s s0 _ => by simp [n, s0.le])
      --> b : (-1 * ((D j) f) (t + q) + c i j * 1) * z ≤ (-1 * ((D j) f) (t + q) + c i j * 1) * ((((D j) U) (t + q) - ((D j) U) (t - q)) / 2 - g (q j) + ∑ j_1, c j j_1 * |q j_1|)
      simp only [n, neg_zero, abs_zero] at a b ⊢; /-> a : … ≤ (1 * ((D j) f) (t + q) + c i j * 1) * (… - g 0 + ∑ j_1, c j j_1 * |q j_1| + …);  b : … ≤ … * (… - g 0 + ∑ j_1, c j j_1 * |q j_1|)  ⊢ … ≤ 0 - 2 * c i j * (z + g 0 - ∑ l, c j l * |q l|) -/ linarith
    --> n : 0 < q j
    · rw [abs_of_pos n] at sc ⊢
      --> sc : q j * ((D j) f) (t + q) + c i j * q j = 0
      --> ⊢ … ≤ 0 - 2 * c i j * (z + g (q j) - ∑ l, c j l * |q l|)
      rw [show D j f (t + q) = -c i j from mul_left_cancel₀ n.ne' (by linarith)]
      --> ⊢ ((D j) U) (t + q) * -c i j - 1 / 2 * ((D j) ((D j) f)) (t + q) + (((D j) U) (t - q) * - -c i j - 1 / 2 * ((D j) ((D j) k)) (t - q)) ≤ …
      linarith [mul_le_mul_of_nonneg_left ((side j).1 n.le) c0]
  have tot := Finset.sum_le_sum (s := .univ) fun j _ => each j
  --> tot : ∑ i, (((D i) U) (t + q) * ((D i) f) (t + q) - 1 / 2 * ((D i) ((D i) f)) (t + q) + (((D i) U) (t - q) * ((D i) k) (t - q) - 1 / 2 * ((D i) ((D i) k)) (t - q))) ≤ ∑ i_1, ((if i_1 = i then 2 * g' (q i) * (z + g (q i) - ∑ l, c i l * |q l|) - g'' (q i) else 0) - 2 * c i i_1 * (z + g |q i_1| - ∑ l, c i_1 l * |q l|))
  rw [Finset.sum_add_distrib, ← Lop_ap, ← Lop_ap, Finset.sum_sub_distrib, Finset.sum_ite_eq', if_pos (Finset.mem_univ _), hf, hk] at tot
  --> tot : ((Lop U) (ε • U.exp + (D i) U)) (t + q) + ((Lop U) (ε • U.exp - (D i) U)) (t - q) ≤ … - ∑ x, 2 * c i x * (z + g |q x| - ∑ l, c x l * |q l|)
  simp only [map_add, map_sub, map_smul, G.force, SF.add_ap, SF.sub_ap, SF.smul_ap] at tot
  --> tot : ε * ((Lop U) U.exp) (t + q) + ((D i) V) (t + q) + (ε * ((Lop U) U.exp) (t - q) - ((D i) V) (t - q)) ≤ …
  have low : 2 * z * ∑ j, c i j + 2 * a * ∑ j, c i j * |q j| - 2 * ∑ j, c i j * ∑ l, c j l * |q l| ≤
      ∑ j, 2 * c i j * (z + g |q j| - ∑ l, c j l * |q l|) := by
    rw [Finset.mul_sum, Finset.mul_sum, Finset.mul_sum, ← Finset.sum_add_distrib, ← Finset.sum_sub_distrib]
    --> ⊢ ∑ x, (2 * z * c i x + 2 * a * (c i x * |q x|) - 2 * (c i x * ∑ l, c x l * |q l|)) ≤ …
    exact Finset.sum_le_sum fun j _ => by linarith [mul_le_mul_of_nonneg_left (H.ge _ (abs_nonneg (q j))).1 (H.c0 i j)]
  have ga := (H.ge _ q0).2
  --> ga : a ≤ g' (q i)
  linarith [H.ode i t q q0, mul_le_mul_of_nonneg_left (hC (t + q)) ε0.le, mul_le_mul_of_nonneg_left (hC (t - q)) ε0.le,
    mul_le_mul_of_nonneg_left ga (Finset.sum_nonneg (s := .univ) fun l _ => mul_nonneg (H.c0 i l) (abs_nonneg (q l))),
    mul_le_mul_of_nonpos_left ga neg, mul_le_mul_of_nonpos_left (H.row i) neg]

lemma Modulus.mirror (H : Modulus V κ a c g g' g'') (G : Ground V U E) (hV : Confines V) (pol : V ∈ Pol ι) (i0) (t0 q0 : ι → ℝ)
    (h0 : 0 ≤ q0 i0) : 0 ≤ excess U c g i0 t0 q0 := by
  obtain ⟨C, C0, hC⟩ := G.penalty hV
  --> C : ℝ;  C0 : C > 0;  hC : ∀ (x : ι → ℝ), -C ≤ ((Lop U) U.exp) x
  obtain ⟨K, K0, hK⟩ := H.le
  --> K : ℝ;  K0 : K ≥ 0;  hK : ∀ (s : ℝ), g s ≤ K * (1 + s ^ 2)
  have cg : Continuous g := continuous_iff_continuousAt.2 fun s => (H.d1 s).continuousAt
  refine le_of_small (C := C / κ + (Real.exp (U (t0 + q0)) + Real.exp (U (t0 - q0))) / 2) fun ε ε0 => ?_
  --> ε : ℝ;  ε0 : ε > 0
  --> ⊢ 0 ≤ excess U c g i0 t0 q0 + ε * (C / κ + (Real.exp (U (t0 + q0)) + Real.exp (U (t0 - q0))) / 2)
  let Z : ι → (ι → ℝ) × (ι → ℝ) → ℝ := fun i p => excess U c g i p.1 p.2 + ε / 2 * (Real.exp (U (p.1 + p.2)) + Real.exp (U (p.1 - p.2)))
  have : ∀ i, ∃ p ∈ {p : (ι → ℝ) × (ι → ℝ) | 0 ≤ p.2 i}, IsMinOn (Z i) {p | 0 ≤ p.2 i} p := fun i => by
    --> i : ι  ⊢ ∃ p ∈ {p | 0 ≤ p.2 i}, IsMinOn (Z i) {p | 0 ≤ p.2 i} p
    obtain ⟨A, hA⟩ := G.tame hV pol ε0 (K + 1) i 1
    --> A : ℝ;  hA : ∀ (x : ι → ℝ), 1 * ((D i) U) x + (K + 1) * r2 x ≤ ε * Real.exp (U x) + A
    obtain ⟨B, hB⟩ := G.tame hV pol ε0 (K + 1) i (-1)
    --> B : ℝ;  hB : ∀ (x : ι → ℝ), -1 * ((D i) U) x + (K + 1) * r2 x ≤ ε * Real.exp (U x) + B
    refine ContinuousOn.exists_isMinOn' (x₀ := 0) (Continuous.continuousOn (by simp only [Z, excess]; /-> ⊢ Continuous fun p => (((D i) U) (p.1 + p.2) - ((D i) U) (p.1 - p.2)) / 2 - g (p.2 i) + ∑ j, c i j * |p.2 j| + ε / 2 * (Real.exp (U (p.1 + p.2)) + Real.exp (U (p.1 - p.2))) -/ fun_prop))
      (isClosed_le (by fun_prop) (by fun_prop)) (by simp) (Eventually.filter_mono inf_le_left ?_)
    --> ⊢ ∀ᶠ (x : (ι → ℝ) × (ι → ℝ)) in cocompact ((ι → ℝ) × (ι → ℝ)), Z i 0 ≤ Z i x
    generalize Z i 0 = z
    --> z : ℝ  ⊢ ∀ᶠ (x : (ι → ℝ) × (ι → ℝ)) in cocompact ((ι → ℝ) × (ι → ℝ)), z ≤ Z i x
    filter_upwards [((r2_compact (z + K + (A + B) / 2)).prod (r2_compact (z + K + (A + B) / 2))).compl_mem_cocompact] with ⟨t, q⟩ h
    --> t q : ι → ℝ;  h : (t, q) ∈ ({x | r2 x ≤ z + K + (A + B) / 2} ×ˢ {x | r2 x ≤ z + K + (A + B) / 2})ᶜ
    --> ⊢ z ≤ Z i (t, q)
    have : r2 (t + q) + r2 (t - q) = 2 * (r2 t + r2 q) := by
      simp only [r2_ap, ← Finset.sum_add_distrib, Finset.mul_sum]
      --> ⊢ ∑ x, ((t + q) x ^ 2 + (t - q) x ^ 2) = ∑ i, 2 * (t i ^ 2 + q i ^ 2)
      exact Finset.sum_congr rfl fun i _ => by simp; /-> hA : ∀ (x : ι → ℝ), 1 * ((D i✝) U) x + (K + 1) * r2 x ≤ ε * Real.exp (U x) + A;  hB : ∀ (x : ι → ℝ), -1 * ((D i✝) U) x + (K + 1) * r2 x ≤ ε * Real.exp (U x) + B;  x✝ : i ∈ Finset.univ  ⊢ (t i + q i) ^ 2 + (t i - q i) ^ 2 = 2 * (t i ^ 2 + q i ^ 2) -/ ring
    have : r2 t + r2 q ≤ Z i (t, q) + K + (A + B) / 2 := by
      simp only [Z, excess]
      --> ⊢ r2 t + r2 q ≤ (((D i) U) (t + q) - ((D i) U) (t - q)) / 2 - g (q i) + ∑ x, c i x * |q x| + ε / 2 * (Real.exp (U (t + q)) + Real.exp (U (t - q))) + K + (A + B) / 2
      linarith [congrArg ((K + 1) * ·) this, hA (t - q), hB (t + q), mul_nonneg K0 (r2_nonneg t), hK (q i), mul_le_mul_of_nonneg_left (sq_le_r2 q i) K0,
        Finset.sum_nonneg (s := .univ) fun l _ => mul_nonneg (H.c0 i l) (abs_nonneg (q l))]
    exact not_lt.1 fun k => h ⟨show r2 t ≤ _ by linarith [r2_nonneg q], show r2 q ≤ _ by linarith [r2_nonneg t]⟩
  choose p p0 hp using this
  --> p : ι → (ι → ℝ) × (ι → ℝ);  p0 : ∀ (i : ι), p i ∈ {p | 0 ≤ p.2 i}
  --> hp : ∀ (i : ι), IsMinOn (Z i) {p | 0 ≤ p.2 i} (p i)
  have : Nonempty ι := ⟨i0⟩
  obtain ⟨i, hi⟩ := Finite.exists_min fun i => Z i (p i)
  --> i : ι;  hi : ∀ (x : ι), Z i (p i) ≤ Z x (p x)
  have m : ∀ j (t q : ι → ℝ), 0 ≤ q j → Z i (p i) ≤ Z j (t, q) := fun j t q h => (hi j).trans (hp j (a := (t, q)) h)
  have : -(ε * C) / κ ≤ excess U c g i (p i).1 (p i).2 := (div_le_iff₀' H.κ0).2 ((le_total _ 0).elim
    (fun h => H.at_min G ε0 hC (p0 i) h m) fun h => (neg_nonpos.2 (mul_pos ε0 C0).le).trans (mul_nonneg H.κ0.le h))
  have m := m i0 t0 q0 h0
  --> m : Z i (p i) ≤ Z i0 (t0, q0)
  simp only [Z, div_eq_mul_inv _ κ] at m this ⊢
  --> m : excess U c g i (p i).1 (p i).2 + ε / 2 * (Real.exp (U ((p i).1 + (p i).2)) + Real.exp (U ((p i).1 - (p i).2))) ≤ excess U c g i0 t0 q0 + ε / 2 * (Real.exp (U (t0 + q0)) + Real.exp (U (t0 - q0)))
  --> this : -(ε * C) * κ⁻¹ ≤ excess U c g i (p i).1 (p i).2
  --> ⊢ 0 ≤ excess U c g i0 t0 q0 + ε * (C * κ⁻¹ + (Real.exp (U (t0 + q0)) + Real.exp (U (t0 - q0))) / 2)
  linarith [(by positivity : 0 ≤ ε * (Real.exp (U ((p i).1 + (p i).2)) + Real.exp (U ((p i).1 - (p i).2))))]

theorem Modulus.hessian (H : Modulus V κ a c g g' g'') (G : Ground V U E) (hV : Confines V) (pol : V ∈ Pol ι) (x i) {q : ι → ℝ}
    (h : 0 ≤ q i) : a * q i - ∑ j, c i j * |q j| ≤ ∑ j, D i (D j U) x * q j := by
  have := slope_nonneg (((((line' (D i U) x q 0).fun_sub (line' (D i U) x (-q) 0)).div_const 2).fun_sub
    ((H.d1 _).comp 0 ((hasDerivAt_id' 0).mul_const (q i)))).fun_add ((hasDerivAt_id' 0).mul_const (∑ j, c i j * |q j|))) one_pos fun s s0 _ => by
      --> s : ℝ;  s0 : 0 < s;  x✝ : s < 1
      --> ⊢ (((D i) U) (x + 0 • q) - ((D i) U) (x + 0 • -q)) / 2 - (g ∘ fun y => y * q i) 0 + 0 * ∑ j, c i j * |q j| ≤ (((D i) U) (x + s • q) - ((D i) U) (x + s • -q)) / 2 - (g ∘ fun y => y * q i) s + s * ∑ j, c i j * |q j|
      simpa [excess, H.zero.1, abs_of_pos s0, Finset.mul_sum, mul_left_comm s, ← sub_eq_add_neg] using
        H.mirror G hV pol i x (s • q) (mul_nonneg s0.le h)
  --> this : 0 ≤ (∑ i_1, q i_1 * ((D i_1) ((D i) U)) (x + 0 • q) - ∑ i_1, (-q) i_1 * ((D i_1) ((D i) U)) (x + 0 • -q)) / 2 - g' (0 * q i) * (1 * q i) + 1 * ∑ j, c i j * |q j|
  simp [← D_comm i, mul_comm (q _)] at this
  --> this : 0 ≤ ∑ x_1, ((D i) ((D x_1) U)) x * q x_1 - g' 0 * q i + ∑ j, c i j * |q j|
  linarith [mul_le_mul_of_nonneg_right (H.ge 0 le_rfl).2 h]

theorem Modulus.ferro (H : Modulus V κ a c g g' g'') (G : Ground V U E) (hV : Confines V) (pol : V ∈ Pol ι)
    (off : ∀ x i j, i ≠ j → D i (D j V) x ≤ 0) (y i0 j0) (h0 : i0 ≠ j0) : D i0 (D j0 U) y ≤ 0 := by
  have bd : ∀ x i j, i ≠ j → -c i j ≤ D i (D j U) x ∧ D i (D j U) x ≤ c i j := fun x i j h =>
    ⟨by simpa [h, apply_ite abs] using H.hessian G hV pol x i (q := fun k => if k = j then 1 else 0) (by simp [h]),
     by simpa [h, apply_ite abs] using H.hessian G hV pol x i (q := fun k => if k = j then -1 else 0) (by simp [h])⟩
  have dg : ∀ x i, a - c i i ≤ D i (D i U) x := fun x i => by
    --> x : ι → ℝ;  i : ι  ⊢ a - c i i ≤ ((D i) ((D i) U)) x
    simpa [apply_ite abs] using H.hessian G hV pol x i (q := fun k => if k = i then 1 else 0) (by simp)
  obtain ⟨C, C0, hC⟩ := G.penalty hV
  --> C : ℝ;  C0 : C > 0;  hC : ∀ (x : ι → ℝ), -C ≤ ((Lop U) U.exp) x
  obtain ⟨b, b0, B, hU⟩ := G.grow
  --> b : ℝ;  b0 : b > 0;  B : ℝ;  hU : ∀ (x : ι → ℝ), b * r2 x - B ≤ U x
  have κ0 := H.κ0
  --> κ0 : 0 < κ
  refine le_of_small (C := C / κ + Real.exp (U y)) fun ε ε0 => ?_
  --> ε : ℝ;  ε0 : ε > 0  ⊢ ((D i0) ((D j0) U)) y ≤ 0 + ε * (C / κ + Real.exp (U y))
  have : ∀ p : {p : ι × ι // p.1 ≠ p.2}, ∃ x, ∀ y, (ε • U.exp - D p.1.1 (D p.1.2 U)) x ≤ (ε • U.exp - D p.1.1 (D p.1.2 U)) y := fun p =>
    (SF.cont _).exists_forall_le (tendsto_atTop_mono (fun x => by
      --> p : { p // p.1 ≠ p.2 };  x : ι → ℝ
      --> ⊢ ε * b * r2 x + (-(ε * B) - c (↑p).1 (↑p).2) ≤ (ε • U.exp - (D (↑p).1) ((D (↑p).2) U)) x
      simp only [SF.sub_ap, SF.smul_ap, SF.exp_ap]
      --> ⊢ ε * b * r2 x + (-(ε * B) - c (↑p).1 (↑p).2) ≤ ε * Real.exp (U x) - ((D (↑p).1) ((D (↑p).2) U)) x
      linarith [(bd x _ _ p.2).2, mul_le_mul_of_nonneg_left (by linarith [hU x, Real.add_one_le_exp (U x)] : b * r2 x - B ≤ Real.exp (U x)) ε0.le])
      (tendsto_atTop_add_const_right _ (-(ε * B) - c p.1.1 p.1.2) (r2_tendsto.const_mul_atTop (mul_pos ε0 b0))))
  choose z hz using this
  --> z : { p // p.1 ≠ p.2 } → ι → ℝ
  --> hz : ∀ (p : { p // p.1 ≠ p.2 }) (y : ι → ℝ), (ε • U.exp - (D (↑p).1) ((D (↑p).2) U)) (z p) ≤ (ε • U.exp - (D (↑p).1) ((D (↑p).2) U)) y
  have : Nonempty {p : ι × ι // p.1 ≠ p.2} := ⟨⟨(i0, j0), h0⟩⟩
  obtain ⟨p, hp⟩ := Finite.exists_min fun p : {p : ι × ι // p.1 ≠ p.2} => (ε • U.exp - D p.1.1 (D p.1.2 U)) (z p)
  --> p : { p // p.1 ≠ p.2 }
  --> hp : ∀ (x : { p // p.1 ≠ p.2 }), (ε • U.exp - (D (↑p).1) ((D (↑p).2) U)) (z p) ≤ (ε • U.exp - (D (↑x).1) ((D (↑x).2) U)) (z x)
  have m := fun k l (h : k ≠ l) y => (hp ⟨(k, l), h⟩).trans (hz ⟨(k, l), h⟩ y)
  --> m : ∀ (k l : ι) (h : k ≠ l) (y : ι → ℝ), (ε • U.exp - (D (↑p).1) ((D (↑p).2) U)) (z p) ≤ (ε • U.exp - (D (↑⟨(k, l), h⟩).1) ((D (↑⟨(k, l), h⟩).2) U)) y
  generalize z p = x at m
  --> x : ι → ℝ;  m : ∀ (k l : ι) (h : k ≠ l) (y : ι → ℝ), … x ≤ …
  obtain ⟨⟨i, j⟩, (ij : i ≠ j)⟩ := p
  --> i j : ι;  ij : i ≠ j
  --> hp : ∀ (x : { p // p.1 ≠ p.2 }), (ε • U.exp - (D (↑⟨(i, j), ij⟩).1) ((D (↑⟨(i, j), ij⟩).2) U)) (z ⟨(i, j), ij⟩) ≤ …
  --> m : ∀ (k l : ι) (h : k ≠ l) (y : ι → ℝ), (ε • U.exp - (D (↑⟨(i, j), ij⟩).1) ((D (↑⟨(i, j), ij⟩).2) U)) x ≤ …
  dsimp only at m
  --> m : ∀ (k l : ι), k ≠ l → ∀ (y : ι → ℝ), (ε • U.exp - (D i) ((D j) U)) x ≤ (ε • U.exp - (D k) ((D l) U)) y
  have l : Lop U (ε • U.exp - D i (D j U)) x ≤ 0 := by
    rw [Lop_ap]; refine Finset.sum_nonpos fun k _ => ?_
    --> k : ι;  x✝ : k ∈ Finset.univ
    --> ⊢ ((D k) U) x * ((D k) (ε • U.exp - (D i) ((D j) U))) x - 1 / 2 * ((D k) ((D k) (ε • U.exp - (D i) ((D j) U)))) x ≤ 0
    have := min_test (m i j ij) k
    --> this : ((D k) (ε • U.exp - (D i) ((D j) U))) x = 0 ∧ 0 ≤ ((D k) ((D k) (ε • U.exp - (D i) ((D j) U)))) x
    rw [this.1]; /-> ⊢ ((D k) U) x * 0 - 1 / 2 * ((D k) ((D k) (ε • U.exp - (D i) ((D j) U)))) x ≤ 0 -/ linarith [this.2]
  simp only [map_sub, map_smul, SF.sub_ap, SF.smul_ap, SF.exp_ap] at l m
  --> m : ∀ (k l : ι), k ≠ l → ∀ (y : ι → ℝ), ε * Real.exp (U x) - ((D i) ((D j) U)) x ≤ ε * Real.exp (U y) - ((D k) ((D l) U)) y
  --> l : ε * ((Lop U) U.exp) x - ((Lop U) ((D i) ((D j) U))) x ≤ 0
  suffices D i (D j U) x ≤ ε * (C / κ) by linarith [m i0 j0 h0 y, mul_pos ε0 (Real.exp_pos (U x))]
  rcases le_total (D i (D j U) x) 0 with s0 | s0
  --> s0 : ((D i) ((D j) U)) x ≤ 0
  · exact s0.trans (by positivity)
  --> s0 : 0 ≤ ((D i) ((D j) U)) x
  have d := D_Lop U (D j U) i x
  --> d : ((D i) ((Lop U) ((D j) U))) x = ((Lop U) ((D i) ((D j) U))) x + ∑ j_1, ((D i) ((D j_1) U)) x * ((D j_1) ((D j) U)) x
  have s : ∑ k, D i (D j U) x * ((if k = i then a else 0) + (if k = j then a else 0) - c i k - c j k) ≤ ∑ k, D i (D k U) x * D k (D j U) x := by
    refine Finset.sum_le_sum fun k _ => ?_
    --> k : ι;  x✝ : k ∈ Finset.univ
    --> ⊢ ((D i) ((D j) U)) x * (((if k = i then a else 0) + if k = j then a else 0) - c i k - c j k) ≤ ((D i) ((D k) U)) x * ((D k) ((D j) U)) x
    have c1 := mul_nonneg s0 (H.c0 i k); have c2 := mul_nonneg s0 (H.c0 j k)
    --> c1 : 0 ≤ ((D i) ((D j) U)) x * c i k;  c2 : 0 ≤ ((D i) ((D j) U)) x * c j k
    split_ifs with p q q
    --> p : k = i;  q : k = j
    --> ⊢ ((D i) ((D j) U)) x * (a + a - c i k - c j k) ≤ ((D i) ((D k) U)) x * ((D k) ((D j) U)) x
    · exact (ij (p ▸ q)).elim
    --> p : k = i;  q : ¬k = j
    --> ⊢ ((D i) ((D j) U)) x * (a + 0 - c i k - c j k) ≤ ((D i) ((D k) U)) x * ((D k) ((D j) U)) x
    · subst p; linarith [mul_le_mul_of_nonneg_left (dg x k) s0]
    --> p : ¬k = i;  q : k = j
    --> ⊢ ((D i) ((D j) U)) x * (0 + a - c i k - c j k) ≤ ((D i) ((D k) U)) x * ((D k) ((D j) U)) x
    · subst q; linarith [mul_le_mul_of_nonneg_left (dg x k) s0]
    --> p : ¬k = i;  q : ¬k = j
    --> ⊢ ((D i) ((D j) U)) x * (0 + 0 - c i k - c j k) ≤ ((D i) ((D k) U)) x * ((D k) ((D j) U)) x
    rw [D_comm k j]
    --> ⊢ ((D i) ((D j) U)) x * (0 + 0 - c i k - c j k) ≤ ((D i) ((D k) U)) x * ((D j) ((D k) U)) x
    have u1 : D i (D k U) x ≤ D i (D j U) x := by linarith [m i k (Ne.symm p) x]
    have u2 : D j (D k U) x ≤ D i (D j U) x := by linarith [m j k (Ne.symm q) x]
    have l1 := mul_le_mul_of_nonneg_left (bd x i k (Ne.symm p)).1 s0
    --> l1 : ((D i) ((D j) U)) x * -c i k ≤ ((D i) ((D j) U)) x * ((D i) ((D k) U)) x
    have l2 := mul_le_mul_of_nonneg_left (bd x j k (Ne.symm q)).1 s0
    --> l2 : ((D i) ((D j) U)) x * -c j k ≤ ((D i) ((D j) U)) x * ((D j) ((D k) U)) x
    rcases le_total (D i (D k U) x) 0 with n | n
    --> n : ((D i) ((D k) U)) x ≤ 0
    · linarith [mul_le_mul_of_nonpos_left u2 n]
    --> n : 0 ≤ ((D i) ((D k) U)) x
    rcases le_total (D j (D k U) x) 0 with n' | n'
    --> n' : ((D j) ((D k) U)) x ≤ 0
    · linarith [mul_le_mul_of_nonpos_left u1 n']
    --> n' : 0 ≤ ((D j) ((D k) U)) x
    · linarith [mul_nonneg n n']
  rw [← Finset.mul_sum] at s
  --> s : ((D i) ((D j) U)) x * ∑ i_1, (((if i_1 = i then a else 0) + if i_1 = j then a else 0) - c i i_1 - c j i_1) ≤ …
  simp only [Finset.sum_sub_distrib, Finset.sum_add_distrib, Finset.sum_ite_eq', Finset.mem_univ, if_true] at s
  --> s : ((D i) ((D j) U)) x * (a + a - ∑ x, c i x - ∑ x, c j x) ≤ ∑ k, ((D i) ((D k) U)) x * ((D k) ((D j) U)) x
  rw [G.force] at d
  --> d : ((D i) ((D j) V)) x = ((Lop U) ((D i) ((D j) U))) x + ∑ j_1, ((D i) ((D j_1) U)) x * ((D j_1) ((D j) U)) x
  rw [← mul_div_assoc, le_div_iff₀ κ0]
  --> ⊢ ((D i) ((D j) U)) x * κ ≤ ε * C
  linarith [off x i j ij, mul_le_mul_of_nonneg_left (H.row i) s0, mul_le_mul_of_nonneg_left (H.row j) s0,
    mul_le_mul_of_nonneg_left (hC x) ε0.le, mul_nonneg s0 κ0.le]

/-- The potential of the ring. -/
def ringV (m l : ℝ) (L : ℕ) [NeZero L] : SF (ZMod L) :=
  ∑ i, ((m / 2 + 1) • co i ^ 2 + (l / 4) • co i ^ 4 - co i * co (i + 1))

variable {m l : ℝ} {L : ℕ} [NeZero L]

lemma sum_next (f : ZMod L → ℝ) : ∑ i, f (i + 1) = ∑ i, f i := Equiv.sum_comp (Equiv.addRight 1) f
lemma sum_tele {a b : ZMod L → ℝ} (f : ZMod L → ℝ) (h : ∀ i, a i + f (i + 1) ≤ b i + f i) : ∑ i, a i ≤ ∑ i, b i := by
  simpa [Finset.sum_add_distrib, sum_next f] using Finset.sum_le_sum (s := Finset.univ) fun i _ => h i
lemma ringV_ap (x : ZMod L → ℝ) :
    ringV m l L x = ∑ i, ((x (i + 1) - x i) ^ 2 / 2 + m * x i ^ 2 / 2 + l * x i ^ 4 / 4) := by
  rw [ringV, SF.sum_ap]
  --> ⊢ ∑ a, ((m / 2 + 1) • co a ^ 2 + (l / 4) • co a ^ 4 - co a * co (a + 1)) x = …
  exact le_antisymm (sum_tele (fun i => x i ^ 2 / 2) fun i => by simp; /-> i : ZMod L  ⊢ (m / 2 + 1) * x i ^ 2 + l / 4 * x i ^ 4 - x i * x (i + 1) + x (i + 1) ^ 2 / 2 ≤ … + l * x i ^ 4 / 4 + x i ^ 2 / 2 -/ linarith)
    (sum_tele (fun i => -x i ^ 2 / 2) fun i => by simp; /-> i : ZMod L  ⊢ … + l * x i ^ 4 / 4 + -x (i + 1) ^ 2 / 2 ≤ (m / 2 + 1) * x i ^ 2 + l / 4 * x i ^ 4 - x i * x (i + 1) + -x i ^ 2 / 2 -/ linarith)
lemma D_ringV (i : ZMod L) : D i (ringV m l L) = (m + 2) • co i + l • co i ^ 3 - co (i + 1) - co (i - 1) := by
  ext x
  --> x : ZMod L → ℝ
  --> ⊢ ((D i) (ringV m l L)) x = ((m + 2) • co i + l • co i ^ 3 - co (i + 1) - co (i - 1)) x
  simp [ringV, D_pow, Finset.sum_add_distrib, ← eq_sub_iff_add_eq]; /-> ⊢ (m / 2 + 1) * (2 * x i) + l / 4 * (4 * x i ^ 3) - (x (i + 1) + x (i - 1)) = (m + 2) * x i + l * x i ^ 3 - x (i + 1) - x (i - 1) -/ ring
lemma ring_confines (hl : 0 < l) : Confines (ringV m l L) := by
  refine ⟨1, one_pos, ∑ _i : ZMod L, (m / 2 - 1) ^ 2 / l, fun x => ?_⟩
  --> x : ZMod L → ℝ  ⊢ 1 * r2 x - ∑ _i, (m / 2 - 1) ^ 2 / l ≤ (ringV m l L) x
  rw [ringV_ap, r2_ap, one_mul, ← Finset.sum_sub_distrib]
  --> ⊢ ∑ x_1, (x x_1 ^ 2 - (m / 2 - 1) ^ 2 / l) ≤ ∑ i, ((x (i + 1) - x i) ^ 2 / 2 + m * x i ^ 2 / 2 + l * x i ^ 4 / 4)
  refine Finset.sum_le_sum fun i _ => ?_
  --> i : ZMod L;  x✝ : i ∈ Finset.univ
  --> ⊢ x i ^ 2 - (m / 2 - 1) ^ 2 / l ≤ (x (i + 1) - x i) ^ 2 / 2 + m * x i ^ 2 / 2 + l * x i ^ 4 / 4
  rw [sub_le_comm, le_div_iff₀ hl]
  --> ⊢ (x i ^ 2 - ((x (i + 1) - x i) ^ 2 / 2 + m * x i ^ 2 / 2 + l * x i ^ 4 / 4)) * l ≤ (m / 2 - 1) ^ 2
  linarith [sq_nonneg (m / 2 - 1 + l / 2 * x i ^ 2), mul_nonneg hl.le (sq_nonneg (x (i + 1) - x i))]

/-- `a - c` is the square root of `κ² - Δ`. -/
lemma ring_root (L : ℕ) [NeZero L] (κ0 : 0 < κ) (a0 : 0 < a) (ha : a ^ 2 = κ ^ 2 + 2) : ∃ c : ZMod L → ZMod L → ℝ, (∀ i j, 0 ≤ c i j) ∧
    (∀ (w : ZMod L → ℝ) i, 2 * a * ∑ j, c i j * w j = ∑ j, c i j * ∑ k, c j k * w k + (w (i + 1) + w (i - 1))) ∧
    ∀ (k : ℝ) (w : ZMod L → ℝ), (∀ i, 0 < w i) → (∀ i, w (i + 1) + w (i - 1) ≤ (κ ^ 2 + 2 - k ^ 2) * w i) →
      ∀ i, ∑ j, c i j * w j ≤ (a - k) * w i := by
  let F : (ZMod L → ZMod L → ℝ) → ZMod L → ZMod L → ℝ := fun c i k =>
    (∑ j, c i j * c j k + ((if k = i + 1 then 1 else 0) + if k = i - 1 then 1 else 0)) / (2 * a)
  have act : ∀ c (w : ZMod L → ℝ) i, 2 * a * ∑ j, F c i j * w j = ∑ j, c i j * ∑ k, c j k * w k + (w (i + 1) + w (i - 1)) := fun c w i => by
    --> c : ZMod L → ZMod L → ℝ;  w : ZMod L → ℝ;  i : ZMod L
    --> ⊢ 2 * a * ∑ j, F c i j * w j = ∑ j, c i j * ∑ k, c j k * w k + (w (i + 1) + w (i - 1))
    simp only [F, Finset.mul_sum, ← mul_assoc, mul_div_cancel₀ _ (by positivity : 2 * a ≠ 0)]
    --> ⊢ ∑ x, (∑ j, c i j * c j x + ((if x = i + 1 then 1 else 0) + if x = i - 1 then 1 else 0)) * w x = ∑ x, ∑ x_1, c i x * c x x_1 * w x_1 + (w (i + 1) + w (i - 1))
    rw [Finset.sum_comm (f := fun j k => c i j * c j k * w k)]
    --> ⊢ … = ∑ y, ∑ x, c i x * c x y * w y + (w (i + 1) + w (i - 1))
    simp [add_mul, Finset.sum_add_distrib, Finset.sum_mul]
  obtain ⟨s, s0, s1⟩ : ∃ s : ℕ → ZMod L → ZMod L → ℝ, s 0 = 0 ∧ ∀ n, s (n + 1) = F (s n) :=
    ⟨fun n => F^[n] 0, rfl, fun n => Function.iterate_succ_apply' _ _ _⟩
  have mono : ∀ n i j, 0 ≤ s n i j ∧ s n i j ≤ s (n + 1) i j := fun n => by
    --> n : ℕ  ⊢ ∀ (i j : ZMod L), 0 ≤ s n i j ∧ s n i j ≤ s (n + 1) i j
    induction n with
    --> ⊢ ∀ (i j : ZMod L), 0 ≤ s 0 i j ∧ s 0 i j ≤ s (0 + 1) i j
    | zero => intro i j; simp only [s1, s0, F, Pi.zero_apply]; /-> i j : ZMod L  ⊢ 0 ≤ 0 ∧ 0 ≤ (∑ x, 0 * 0 + ((if j = i + 1 then 1 else 0) + if j = i - 1 then 1 else 0)) / (2 * a) -/ exact ⟨le_rfl, by positivity⟩
    | succ n ih =>
      --> ih : ∀ (i j : ZMod L), 0 ≤ s n i j ∧ s n i j ≤ s (n + 1) i j
      --> ⊢ ∀ (i j : ZMod L), 0 ≤ s (n + 1) i j ∧ s (n + 1) i j ≤ s (n + 1 + 1) i j
      refine fun i j => ⟨(ih i j).1.trans (ih i j).2, ?_⟩
      --> i j : ZMod L  ⊢ s (n + 1) i j ≤ s (n + 1 + 1) i j
      rw [s1 (n + 1)]; conv_lhs => rw [s1 n]
      --> ⊢ F (s n) i j ≤ F (s (n + 1)) i j
      exact div_le_div_of_nonneg_right (add_le_add (Finset.sum_le_sum fun k _ =>
        mul_le_mul (ih _ _).2 (ih _ _).2 (ih _ _).1 ((ih _ _).1.trans (ih _ _).2)) le_rfl) (by positivity)
  have sup : ∀ (k : ℝ) (w : ZMod L → ℝ), (∀ i, 0 < w i) → (∀ i, w (i + 1) + w (i - 1) ≤ (κ ^ 2 + 2 - k ^ 2) * w i) →
      ∀ n i, ∑ j, s n i j * w j ≤ (a - k) * w i := fun k w w0 hw n => by
    --> k : ℝ;  w : ZMod L → ℝ;  w0 : ∀ (i : ZMod L), 0 < w i
    --> hw : ∀ (i : ZMod L), w (i + 1) + w (i - 1) ≤ (κ ^ 2 + 2 - k ^ 2) * w i;  n : ℕ
    --> ⊢ ∀ (i : ZMod L), ∑ j, s n i j * w j ≤ (a - k) * w i
    rw [← ha] at hw
    --> hw : ∀ (i : ZMod L), w (i + 1) + w (i - 1) ≤ (a ^ 2 - k ^ 2) * w i
    have ka : 0 ≤ a - k := sub_nonneg.2 (le_of_sq_le_sq (sub_nonneg.1
      (nonneg_of_mul_nonneg_left ((add_pos (w0 _) (w0 _)).le.trans (hw 0)) (w0 0))) a0.le)
    induction n with
    --> ⊢ ∀ (i : ZMod L), ∑ j, s 0 i j * w j ≤ (a - k) * w i
    | zero => intro i; /-> i : ZMod L -/ simpa [s0] using mul_nonneg ka (w0 i).le
    | succ n ih =>
      --> ih : ∀ (i : ZMod L), ∑ j, s n i j * w j ≤ (a - k) * w i
      --> ⊢ ∀ (i : ZMod L), ∑ j, s (n + 1) i j * w j ≤ (a - k) * w i
      intro i
      --> i : ZMod L
      have := Finset.sum_le_sum (s := .univ) fun j _ => mul_le_mul_of_nonneg_left (ih j) (mono n i j).1
      --> this : ∑ i_1, s n i i_1 * ∑ j, s n i_1 j * w j ≤ ∑ i_1, s n i i_1 * ((a - k) * w i_1)
      simp only [mul_left_comm _ (a - k), ← Finset.mul_sum] at this
      --> this : ∑ i_1, s n i i_1 * ∑ j, s n i_1 j * w j ≤ (a - k) * ∑ i_1, s n i i_1 * w i_1
      refine le_of_mul_le_mul_left ?_ (by positivity : 0 < 2 * a)
      --> ⊢ 2 * a * ∑ j, s (n + 1) i j * w j ≤ 2 * a * ((a - k) * w i)
      rw [s1, act]; /-> ⊢ ∑ j, s n i j * ∑ k, s n j k * w k + (w (i + 1) + w (i - 1)) ≤ 2 * a * ((a - k) * w i) -/ linarith [hw i, mul_le_mul_of_nonneg_left (ih i) ka]
  have t := tendsto_atTop_ciSup (f := s) (monotone_nat_of_le_succ fun n i j => (mono n i j).2) ⟨fun _ _ => a - κ, by
    --> ⊢ (fun x x_1 => a - κ) ∈ upperBounds (Set.range s)
    rintro _ ⟨n, rfl⟩ i j
    --> n : ℕ;  i j : ZMod L  ⊢ s n i j ≤ (fun x x_1 => a - κ) i j
    exact (Finset.single_le_sum (fun j _ => (mono n i j).1) (Finset.mem_univ j)).trans
      (by simpa using sup κ (fun _ => 1) (by simp) (fun _ => by linarith) n i)⟩
  --> t : Tendsto s atTop (𝓝 (⨆ i, s i))
  generalize ⨆ n, s n = c at t
  --> c : ZMod L → ZMod L → ℝ;  t : Tendsto s atTop (𝓝 c)
  have fix : F c = c := tendsto_nhds_unique (((show Continuous F by simp only [F]; fun_prop).tendsto c).comp t)
    (by simpa only [Function.comp_def, s1] using t.comp (tendsto_add_atTop_nat 1))
  have t := fun i j => tendsto_pi_nhds.1 (tendsto_pi_nhds.1 t i) j
  --> t : ∀ (i j : ZMod L), Tendsto (fun i_1 => s i_1 i j) atTop (𝓝 (c i j))
  exact ⟨c, fun i j => ge_of_tendsto' (t i j) fun n => (mono n i j).1, fun w i => by rw [← act, fix],
    fun k w w0 hw i => le_of_tendsto' (tendsto_finsetSum _ fun j _ => (t i j).mul_const _) fun n => sup k w w0 hw n i⟩

/-- The conditions under which `q √(a² + β q²)`, with `a² = κ² + 2`, is a subsolution for the force of one site. -/
def Stiff (m l κ β : ℝ) : Prop := 0 < κ ∧ 0 < β ∧ 0 < l ∧ κ ^ 2 ≤ m + 3 * β / (2 * √(κ ^ 2 + 2)) ∧
  β * (2 + 5 * β / (4 * √(κ ^ 2 + 2) ^ 3)) ≤ l

lemma ring_pol : ringV m l L ∈ Pol (ZMod L) :=
  sum_mem fun i _ => sub_mem (add_mem (Subalgebra.smul_mem _ (pow_mem (co_pol i) _) _)
    (Subalgebra.smul_mem _ (pow_mem (co_pol i) _) _)) (mul_mem (co_pol _) (co_pol _))

theorem Stiff.hessian {β : ℝ} (S : Stiff m l κ β) {U : SF (ZMod L)} (G : Ground (ringV m l L) U E) :
    (∀ x i j, i ≠ j → D i (D j U) x ≤ 0) ∧ ∀ (k : ℝ) (w : ZMod L → ℝ), (∀ i, 0 < w i) →
      (∀ i, w (i + 1) + w (i - 1) ≤ (κ ^ 2 + 2 - k ^ 2) * w i) → ∀ x i, k * w i ≤ ∑ j, D i (D j U) x * w j := by
  obtain ⟨κ0, β0, l0, h1, h2⟩ := S
  --> κ0 : 0 < κ;  β0 : 0 < β;  l0 : 0 < l;  h1 : κ ^ 2 ≤ m + 3 * β / (2 * √(κ ^ 2 + 2))
  --> h2 : β * (2 + 5 * β / (4 * √(κ ^ 2 + 2) ^ 3)) ≤ l
  have a0 : 0 < √(κ ^ 2 + 2) := by positivity
  have ha : √(κ ^ 2 + 2) ^ 2 = κ ^ 2 + 2 := Real.sq_sqrt (by positivity)
  generalize √(κ ^ 2 + 2) = a at a0 ha h1 h2
  --> a : ℝ;  a0 : 0 < a;  ha : a ^ 2 = κ ^ 2 + 2;  h1 : κ ^ 2 ≤ m + 3 * β / (2 * a)
  --> h2 : β * (2 + 5 * β / (4 * a ^ 3)) ≤ l
  obtain ⟨c, c0, root, sup⟩ := ring_root L κ0 a0 ha
  --> c : ZMod L → ZMod L → ℝ;  c0 : ∀ (i j : ZMod L), 0 ≤ c i j
  --> root : ∀ (w : ZMod L → ℝ) (i : ZMod L), 2 * a * ∑ j, c i j * w j = ∑ j, c i j * ∑ k, c j k * w k + (w (i + 1) + w (i - 1))
  --> sup : ∀ (k : ℝ) (w : ZMod L → ℝ), (∀ (i : ZMod L), 0 < w i) → (∀ (i : ZMod L), w (i + 1) + w (i - 1) ≤ (κ ^ 2 + 2 - k ^ 2) * w i) → ∀ (i : ZMod L), ∑ j, c i j * w j ≤ (a - k) * w i
  obtain ⟨r, ra, rs, dr⟩ : ∃ r : ℝ → ℝ, (∀ q, a ≤ r q) ∧ (∀ q, r q ^ 2 = a ^ 2 + β * q ^ 2) ∧ ∀ q, HasDerivAt r (β * q / r q) q :=
    ⟨fun q => √(a ^ 2 + β * q ^ 2), fun q => Real.le_sqrt_of_sq_le (le_add_of_nonneg_right (by positivity)),
      fun q => Real.sq_sqrt (by positivity), fun q => ((((hasDerivAt_pow 2 q).const_mul β).const_add (a ^ 2)).sqrt
        (by positivity)).congr_deriv (by norm_num; /-> q : ℝ  ⊢ β * (2 * q) / (2 * √(a ^ 2 + β * q ^ 2)) = β * q / √(a ^ 2 + β * q ^ 2) -/ ring)⟩
  have r0 := fun q => a0.trans_le (ra q)
  --> r0 : ∀ (q : ℝ), 0 < r q
  have H : Modulus (ringV m l L) κ a c (fun q => q * r q) (fun q => 2 * r q - a ^ 2 / r q)
      fun q => β * q * (2 / r q + a ^ 2 / r q ^ 3) := by
    refine ⟨κ0, c0, by simpa using sup κ (fun _ => 1) (by simp) fun _ => by linarith,
      fun q => ((hasDerivAt_id' q).fun_mul (dr q)).congr_deriv (by have := r0 q; field_simp; /-> q : ℝ;  this : 0 < r q  ⊢ r q ^ 2 + q ^ 2 * β = r q ^ 2 * 2 - a ^ 2 -/ linarith [rs q]),
      fun q => (((dr q).const_mul 2).fun_sub ((hasDerivAt_const q (a ^ 2)).fun_div (dr q) (r0 q).ne')).congr_deriv (by ring),
      by simp, fun q h => ⟨by nlinarith [ra q], by rw [le_sub_comm, div_le_iff₀ (r0 q)]; /-> q : ℝ;  h : q ≥ 0  ⊢ a ^ 2 ≤ (2 * r q - a) * r q -/ nlinarith [ra q]⟩,
      ⟨1 + a ^ 2 + β, by positivity, fun q => by nlinarith [rs q, sq_nonneg (q - r q), sq_nonneg q, sq_nonneg (r q), sq_nonneg (a * q)]⟩,
      fun i t q h => ?_⟩
    --> i : ZMod L;  t q : ZMod L → ℝ;  h : 0 ≤ q i
    --> ⊢ q i * r (q i) * (2 * r (q i) - a ^ 2 / r (q i)) - β * q i * (2 / r (q i) + a ^ 2 / r (q i) ^ 3) / 2 - 2 * a * ∑ j, c i j * |q j| + ∑ j, c i j * ∑ k, c j k * |q k| ≤ (((D i) (ringV m l L)) (t + q) - ((D i) (ringV m l L)) (t - q)) / 2
    have e := root (fun j => |q j|) i
    --> e : 2 * a * ∑ j, c i j * |q j| = ∑ j, c i j * ∑ k, c j k * |q k| + (|q (i + 1)| + |q (i - 1)|)
    have s0 := r0 (q i); have ss := rs (q i)
    --> s0 : 0 < r (q i);  ss : r (q i) ^ 2 = a ^ 2 + β * q i ^ 2
    generalize r (q i) = s at s0 ss
    --> s : ℝ;  s0 : 0 < s;  ss : s ^ 2 = a ^ 2 + β * q i ^ 2
    --> ⊢ q i * s * (2 * s - a ^ 2 / s) - β * q i * (2 / s + a ^ 2 / s ^ 3) / 2 - 2 * a * ∑ j, c i j * |q j| + ∑ j, c i j * ∑ k, c j k * |q k| ≤ …
    have tan : 3 / (2 * a) - 5 / (4 * a ^ 3) * (s ^ 2 - a ^ 2) ≤ (2 / s + a ^ 2 / s ^ 3) / 2 := by
      rw [← sub_nonneg]
      --> ⊢ 0 ≤ (2 / s + a ^ 2 / s ^ 3) / 2 - (3 / (2 * a) - 5 / (4 * a ^ 3) * (s ^ 2 - a ^ 2))
      exact le_of_le_of_eq (b := (s - a) ^ 2 * (5 * s ^ 3 + 10 * a * s ^ 2 + 4 * a ^ 2 * s + 2 * a ^ 3) / (4 * a ^ 3 * s ^ 3))
        (by positivity) (by field_simp; /-> ⊢ (s - a) ^ 2 * 2 * (s * (s * (s * 5 + a * 10) + a ^ 2 * 4) + a ^ 3 * 2) = a ^ 3 * 4 * (s ^ 2 * 2 + a ^ 2) - s ^ 3 * (a ^ 2 * 4 * 3 - 5 * 2 * (s ^ 2 - a ^ 2)) -/ ring)
    have key : s * (2 * s - a ^ 2 / s) - β * (2 / s + a ^ 2 / s ^ 3) / 2 ≤ m + 2 + l * q i ^ 2 := by
      rw [mul_sub, mul_div_cancel₀ _ s0.ne']
      --> ⊢ s * (2 * s) - a ^ 2 - β * (2 / s + a ^ 2 / s ^ 3) / 2 ≤ m + 2 + l * q i ^ 2
      rw [ss, add_sub_cancel_left] at tan
      --> tan : 3 / (2 * a) - 5 / (4 * a ^ 3) * (β * q i ^ 2) ≤ (2 / s + a ^ 2 / s ^ 3) / 2
      rw [mul_div_right_comm] at h1 h2
      --> h1 : κ ^ 2 ≤ m + 3 / (2 * a) * β;  h2 : β * (2 + 5 / (4 * a ^ 3) * β) ≤ l
      linarith [mul_le_mul_of_nonneg_left tan β0.le, mul_le_mul_of_nonneg_left h2 (sq_nonneg (q i))]
    simp only [D_ringV, SF.sub_ap, SF.add_ap, SF.smul_ap, SF.pow_ap, co_ap, Pi.add_apply, Pi.sub_apply]
    --> ⊢ … ≤ ((m + 2) * (t i + q i) + l * (t i + q i) ^ 3 - (t (i + 1) + q (i + 1)) - (t (i - 1) + q (i - 1)) - ((m + 2) * (t i - q i) + l * (t i - q i) ^ 3 - (t (i + 1) - q (i + 1)) - (t (i - 1) - q (i - 1)))) / 2
    linarith [mul_le_mul_of_nonneg_left key h, le_abs_self (q (i + 1)), le_abs_self (q (i - 1)), (by positivity : 0 ≤ l * q i * t i ^ 2)]
  refine ⟨H.ferro G (ring_confines l0) ring_pol fun x i j h => ?_, fun k w w0 hw x i => ?_⟩
  --> x : ZMod L → ℝ;  i j : ZMod L;  h : i ≠ j  ⊢ ((D i) ((D j) (ringV m l L))) x ≤ 0
  · simp [D_ringV, D_pow, h.symm]; /-> ⊢ (-if j + 1 = i then 1 else 0) ≤ if j - 1 = i then 1 else 0 -/ split_ifs <;> norm_num
  --> k : ℝ;  w : ZMod L → ℝ;  w0 : ∀ (i : ZMod L), 0 < w i
  --> hw : ∀ (i : ZMod L), w (i + 1) + w (i - 1) ≤ (κ ^ 2 + 2 - k ^ 2) * w i;  x : ZMod L → ℝ;  i : ZMod L
  have := H.hessian G (ring_confines l0) ring_pol x i (w0 i).le
  --> this : a * w i - ∑ j, c i j * |w j| ≤ ∑ j, ((D i) ((D j) U)) x * w j
  simp only [abs_of_pos (w0 _)] at this
  --> this : a * w i - ∑ x, c i x * w x ≤ ∑ j, ((D i) ((D j) U)) x * w j
  linarith [sup k w w0 hw i]

end Gap
end

/-! The diffusion generator of the ground state: resolvents, comparison, Poincaré and Bochner. -/
noncomputable section
namespace Gap
open MeasureTheory Filter Topology
open scoped ContDiff
variable {ι : Type} [Fintype ι] [DecidableEq ι]

attribute [local irreducible] Lop Lap
set_option maxHeartbeats 400000

structure Model (ι : Type) [Fintype ι] [DecidableEq ι] where
  V : SF ι
  U : SF ι
  E : ℝ
  κ : ℝ
  G : Ground V U E
  κ0 : 0 < κ
  pol : V ∈ Pol ι
  off : ∀ x i j, i ≠ j → D i (D j U) x ≤ 0
  row : ∀ x i, κ ≤ ∑ j, D i (D j U) x

lemma sym_sum_le {a b : ι → ι → ℝ} (h : ∀ i j, a i j + a j i ≤ b i j + b j i) :
    ∑ i, ∑ j, a i j ≤ ∑ i, ∑ j, b i j := by
  have := Finset.sum_le_sum (s := .univ) fun i _ => Finset.sum_le_sum (s := .univ) fun j _ => h i j
  --> this : ∑ i, ∑ i_1, (a i i_1 + a i_1 i) ≤ ∑ i, ∑ i_1, (b i i_1 + b i_1 i)
  simp only [Finset.sum_add_distrib] at this
  --> this : ∑ x, ∑ x_1, a x x_1 + ∑ x, ∑ x_1, a x_1 x ≤ ∑ x, ∑ x_1, b x x_1 + ∑ x, ∑ x_1, b x_1 x
  rw [Finset.sum_comm (f := fun i j => a j i), Finset.sum_comm (f := fun i j => b j i)] at this
  --> this : ∑ x, ∑ x_1, a x x_1 + ∑ y, ∑ x, a y x ≤ ∑ x, ∑ x_1, b x x_1 + ∑ y, ∑ x, b y x
  linarith

lemma log_convex {a : ℕ → ℝ} {C : ℝ} (a0 : ∀ n, 0 ≤ a n) (h : ∀ n, a (n + 1) ^ 2 ≤ a n * a (n + 2))
    (hC : ∀ n, a (n + 1) ≤ C) : a 1 ≤ a 0 := by
  by_contra! k
  --> k : a 0 < a 1  ⊢ False
  have : ∀ n : ℕ, a 1 - a 0 ≤ a (n + 1) - a n ∧ n * (a 1 - a 0) ≤ a n := fun n => by
    --> n : ℕ  ⊢ a 1 - a 0 ≤ a (n + 1) - a n ∧ ↑n * (a 1 - a 0) ≤ a n
    induction n with
    --> ⊢ a 1 - a 0 ≤ a (0 + 1) - a 0 ∧ ↑0 * (a 1 - a 0) ≤ a 0
    | zero => simpa using a0 0
    | succ n ih =>
      --> ih : a 1 - a 0 ≤ a (n + 1) - a n ∧ ↑n * (a 1 - a 0) ≤ a n
      --> ⊢ a 1 - a 0 ≤ a (n + 1 + 1) - a (n + 1) ∧ ↑(n + 1) * (a 1 - a 0) ≤ a (n + 1)
      have : 2 * a (n + 1) ≤ a n + a (n + 2) :=
        le_of_sq_le_sq (by nlinarith [h n, sq_nonneg (a n - a (n + 2))]) (add_nonneg (a0 _) (a0 _))
      push_cast; /-> ⊢ a 1 - a 0 ≤ a (n + 1 + 1) - a (n + 1) ∧ (↑n + 1) * (a 1 - a 0) ≤ a (n + 1) -/ constructor <;> linarith [ih.1, ih.2]
  obtain ⟨n, hn⟩ := exists_nat_gt (C / (a 1 - a 0))
  --> n : ℕ;  hn : C / (a 1 - a 0) < ↑n
  rw [div_lt_iff₀ (by linarith)] at hn
  --> hn : C < ↑n * (a 1 - a 0)
  linarith [(this n).1, (this n).2, hC n]

namespace Model
variable (M : Model ι) {f g : SF ι} {z Δ : ℝ}
def μ := meas M.U
def ψ : SF ι := (-M.U).exp
lemma ψ_inv (f : SF ι) : M.ψ * (M.U.exp * f) = f := by ext x; /-> x : ι → ℝ  ⊢ (M.ψ * (M.U.exp * f)) x = f x -/ simp [ψ, Real.exp_neg]
lemma int_eq (f : (ι → ℝ) → ℝ) : ∫ x, f x ∂M.μ = ∫ x, M.ψ x ^ 2 * f x := meas_int _ _
lemma L2_flat : f ∈ L2 M.μ ↔ M.ψ * f ∈ L2 volume := by
  simp [L2_iff, μ, meas_integrable, ψ, mul_pow]
instance : IsProbabilityMeasure M.μ := isProbabilityMeasure_iff_real.2 (by
  --> ⊢ M.μ.real Set.univ = 1
  simpa [ψ, M.G.norm] using M.int_eq fun _ => 1)
lemma W : Weight M.U M.μ := by
  refine ⟨inferInstance, (withDensity_absolutelyContinuous' (μ := volume)
    (by have := M.U.cont.measurable; fun_prop) (by simp)).isOpenPosMeasure, fun X h => ?_⟩
  --> X : ι → SF ι;  h : ∀ (i : ι), CS (X i)  ⊢ ∫ (x : ι → ℝ), (dvg M.U X) x ∂M.μ = 0
  rw [int_eq, ← flat_weight.ibp (fun i => M.ψ * M.ψ * X i) fun i => (h i).mull _]
  --> ⊢ ∫ (x : ι → ℝ), M.ψ x ^ 2 * (dvg M.U X) x = ∫ (x : ι → ℝ), (dvg 0 fun i => M.ψ * M.ψ * X i) x ∂volume
  congr with x
  --> x : ι → ℝ  ⊢ M.ψ x ^ 2 * (dvg M.U X) x = (dvg 0 fun i => M.ψ * M.ψ * X i) x
  simp only [dvg_ap, Finset.mul_sum]
  --> ⊢ ∑ i, M.ψ x ^ 2 * (((D i) (X i)) x - 2 * (((D i) M.U) x * (X i) x)) = ∑ i, (((D i) (M.ψ * M.ψ * X i)) x - 2 * (((D i) 0) x * (M.ψ * M.ψ * X i) x))
  exact Finset.sum_congr rfl fun i _ => by simp [ψ]; /-> i : ι;  x✝ : i ∈ Finset.univ  ⊢ Real.exp (-M.U x) ^ 2 * … = (-(Real.exp (-M.U x) * ((D i) M.U) x * Real.exp (-M.U x)) + -(Real.exp (-M.U x) * (Real.exp (-M.U x) * ((D i) M.U) x))) * (X i) x + Real.exp (-M.U x) * Real.exp (-M.U x) * ((D i) (X i)) x -/ ring
lemma transform (f : SF ι) (x) : Hop M.V (M.ψ * f) x = M.ψ x * (Lop M.U f x + M.E * f x) := by
  rw [Hop_ap, Lap_mul, Lop_lap, ψ, Lap_exp]
  --> ⊢ M.V x * ((-M.U).exp * f) x - 1 / 2 * (Real.exp ((-M.U) x) * (∑ i, ((D i) (-M.U)) x ^ 2 + (Lap (-M.U)) x) * f x + 2 * ∑ i, ((D i) (-M.U).exp) x * ((D i) f) x + (-M.U).exp x * (Lap f) x) = (-M.U).exp x * (∑ i, ((D i) M.U) x * ((D i) f) x - 1 / 2 * (Lap f) x + M.E * f x)
  simp [M.G.ric, mul_assoc, ← Finset.mul_sum]; /-> ⊢ M.V x * (Real.exp (-M.U x) * f x) - 2⁻¹ * (Real.exp (-M.U x) * (2 * ((M.V x - M.E) * f x)) + -(2 * (Real.exp (-M.U x) * ∑ i, ((D i) M.U) x * ((D i) f) x)) + Real.exp (-M.U x) * (Lap f) x) = Real.exp (-M.U x) * (∑ i, ((D i) M.U) x * ((D i) f) x - 2⁻¹ * (Lap f) x + M.E * f x) -/ ring

lemma pol_int (h : f ∈ Pol ι) : Integrable (fun x => f x) M.μ := by
  obtain ⟨a, a0, C, hC⟩ := M.G.grow
  --> a : ℝ;  a0 : a > 0;  C : ℝ;  hC : ∀ (x : ι → ℝ), a * r2 x - C ≤ M.U x
  obtain ⟨B, hB⟩ := pol_le h a a0
  --> B : ℝ;  hB : ∀ (x : ι → ℝ), |f x| ≤ B * Real.exp (a * r2 x)
  refine (meas_integrable _ _).2 (((gauss_int a0).const_mul (B * Real.exp (2 * C))).mono'
    (by fun_prop) (ae_of_all _ fun x => ?_))
  --> x : ι → ℝ  ⊢ ‖Real.exp (-M.U x) ^ 2 * f x‖ ≤ B * Real.exp (2 * C) * Real.exp (-a * r2 x)
  rw [norm_mul, Real.norm_of_nonneg (sq_nonneg _)]
  --> ⊢ Real.exp (-M.U x) ^ 2 * ‖f x‖ ≤ B * Real.exp (2 * C) * Real.exp (-a * r2 x)
  calc _ ≤ Real.exp (-(a * r2 x - C)) ^ 2 * (B * Real.exp (a * r2 x)) := by gcongr; /-> ⊢ a * r2 x - C ≤ M.U x -/ exacts [hC x, hB x]
    _ = _ := by rw [mul_left_comm, mul_assoc]; simp only [sq, ← Real.exp_add]; /-> ⊢ B * Real.exp (-(a * r2 x - C) + -(a * r2 x - C) + a * r2 x) = B * Real.exp (2 * C + -a * r2 x) -/ ring_nf
lemma pol_L2 (h : f ∈ Pol ι) : f ∈ L2 M.μ := L2_iff.2 (by simpa only [SF.pow_ap] using M.pol_int (pow_mem h 2))
lemma one_L2 : (1 : SF ι) ∈ L2 M.μ := M.pol_L2 (one_mem _)
lemma cst_L2 (c : ℝ) : (c • 1 : SF ι) ∈ L2 M.μ := Submodule.smul_mem _ _ M.one_L2
lemma L2_int (h : f ∈ L2 M.μ) : Integrable (fun x => f x) M.μ := by simpa using L2_mul h M.one_L2

lemma exists_Ex : ∃ e : SF ι →ₗ[ℝ] ℝ, ∀ f : SF ι, Integrable (fun x => f x) M.μ → e f = ∫ x, f x ∂M.μ := by
  let S : Submodule ℝ (SF ι) := ⟨⟨⟨{f | Integrable (fun x => f x) M.μ}, fun a b => Integrable.fun_add a b⟩,
    integrable_const (0 : ℝ)⟩, fun c f h => Integrable.const_mul (f := fun x => f x) h c⟩
  obtain ⟨e, he⟩ := LinearMap.exists_extend (p := S) (V' := ℝ)
    ⟨⟨fun w => ∫ x, w.1 x ∂M.μ, fun a b => integral_add a.2 b.2⟩, fun c a => integral_const_mul c _⟩
  --> e : SF ι →ₗ[ℝ] ℝ
  --> he : e ∘ₗ S.subtype = { toFun := fun w => ∫ (x : ι → ℝ), ↑w x ∂M.μ, map_add' := ⋯, map_smul' := ⋯ }
  exact ⟨e, fun f h => LinearMap.congr_fun he ⟨f, h⟩⟩
/-- The mean in the ground state, extended linearly to all smooth functions. -/
def Ex : SF ι →ₗ[ℝ] ℝ := M.exists_Ex.choose
lemma Ex_eq (h : Integrable (fun x => f x) M.μ) : M.Ex f = ∫ x, f x ∂M.μ := M.exists_Ex.choose_spec f h
attribute [irreducible] Ex
lemma Ex_mul (hf : f ∈ L2 M.μ) (hg : g ∈ L2 M.μ) : M.Ex (f * g) = ∫ x, f x * g x ∂M.μ :=
  M.Ex_eq (f := f * g) (L2_mul hf hg)
@[simp] lemma Ex_one : M.Ex 1 = 1 := by simp [M.Ex_eq (M.L2_int M.one_L2)]
lemma Ex_mono (hf : Integrable (fun x => f x) M.μ) (hg : Integrable (fun x => g x) M.μ) (h : ∀ x, f x ≤ g x) :
    M.Ex f ≤ M.Ex g := by rw [M.Ex_eq hf, M.Ex_eq hg]; /-> ⊢ ∫ (x : ι → ℝ), f x ∂M.μ ≤ ∫ (x : ι → ℝ), g x ∂M.μ -/ exact integral_mono hf hg h
lemma Ex_sq (hf : f ∈ L2 M.μ) : 0 ≤ M.Ex (f * f) := by
  rw [M.Ex_mul hf hf]; /-> ⊢ 0 ≤ ∫ (x : ι → ℝ), f x * f x ∂M.μ -/ exact integral_nonneg fun x => mul_self_nonneg _
lemma Ex_sq_le (hg : Integrable (fun x => g x) M.μ) (h : ∀ x, f x ^ 2 ≤ g x) : M.Ex (f * f) ≤ M.Ex g :=
  M.Ex_mono (f := f * f) (L2_mul (L2_le hg h) (L2_le hg h)) hg fun x => by simpa [sq] using h x

def cv : SF ι →ₗ[ℝ] SF ι →ₗ[ℝ] ℝ :=
  (LinearMap.mul ℝ (SF ι)).compr₂ M.Ex - (LinearMap.mul ℝ ℝ).compl₁₂ M.Ex M.Ex
lemma cv_eq (f g : SF ι) : M.cv f g = M.Ex (f * g) - M.Ex f * M.Ex g := rfl
attribute [irreducible] cv
lemma cv_comm (f g : SF ι) : M.cv f g = M.cv g f := by simp [cv_eq, mul_comm]
@[simp] lemma cv_one (f : SF ι) : M.cv f 1 = 0 := by simp [cv_eq]
@[simp] lemma one_cv (f : SF ι) : M.cv 1 f = 0 := by simp [cv_eq]
lemma cv_le (f : SF ι) : M.cv f f ≤ M.Ex (f * f) := by rw [cv_eq]; /-> ⊢ M.Ex (f * f) - M.Ex f * M.Ex f ≤ M.Ex (f * f) -/ nlinarith
lemma cv_nonneg (hf : f ∈ L2 M.μ) : 0 ≤ M.cv f f := by
  have := M.Ex_sq (sub_mem hf (M.cst_L2 (M.Ex f)))
  --> this : 0 ≤ M.Ex ((f - M.Ex f • 1) * (f - M.Ex f • 1))
  simp [mul_sub, sub_mul] at this; rw [cv_eq]; /-> this : M.Ex f * M.Ex f ≤ M.Ex (f * f)  ⊢ 0 ≤ M.Ex (f * f) - M.Ex f * M.Ex f -/ linarith
lemma cv_cs (hf : f ∈ L2 M.μ) (hg : g ∈ L2 M.μ) : M.cv f g ^ 2 ≤ M.cv f f * M.cv g g := by
  have := discrim_le_zero (a := M.cv g g) (b := 2 * M.cv f g) (c := M.cv f f) fun t => by
    --> t : ℝ  ⊢ 0 ≤ (M.cv g) g * (t * t) + 2 * (M.cv f) g * t + (M.cv f) f
    have := M.cv_nonneg (add_mem hf (Submodule.smul_mem _ t hg))
    --> this : 0 ≤ (M.cv (f + t • g)) (f + t • g)
    simp [M.cv_comm g f] at this; /-> this : 0 ≤ (M.cv f) f + t * (M.cv f) g + t * ((M.cv f) g + t * (M.cv g) g) -/ linarith
  --> this : discrim ((M.cv g) g) (2 * (M.cv f) g) ((M.cv f) f) ≤ 0
  rw [discrim] at this; /-> this : (2 * (M.cv f) g) ^ 2 - 4 * (M.cv g) g * (M.cv f) f ≤ 0 -/ linarith

def Dom : Submodule ℝ (SF ι) := L2 M.μ ⊓ (L2 M.μ).comap (Lop M.U)
def H1 (f : SF ι) : Prop := f ∈ L2 M.μ ∧ ∀ i, D i f ∈ L2 M.μ
lemma dom_L2 (h : f ∈ M.Dom) : f ∈ L2 M.μ := h.1
lemma dom_Lop (h : f ∈ M.Dom) : Lop M.U f ∈ L2 M.μ := h.2
lemma dom_H1 (h : f ∈ M.Dom) : M.H1 f := ⟨h.1, M.W.dom h.1 h.2⟩
lemma pol_H1 (h : f ∈ Pol ι) : M.H1 f := ⟨M.pol_L2 h, fun i => M.pol_L2 (D_pol h i)⟩
lemma cs_dom (h : CS f) : f ∈ M.Dom := ⟨h.L2, (h.Lop _).L2⟩
def en (f g : SF ι) : ℝ := (∑ i, M.Ex (D i f * D i g)) / 2
lemma en_nonneg (h : M.H1 f) : 0 ≤ M.en f f :=
  div_nonneg (Finset.sum_nonneg fun i _ => M.Ex_sq (h.2 i)) two_pos.le
lemma green' (hg : M.H1 g) (hf : f ∈ M.Dom) : M.Ex (g * Lop M.U f) = M.en g f := by
  rw [en, M.Ex_mul hg.1 hf.2, Finset.sum_congr rfl fun i _ => M.Ex_mul (hg.2 i) ((M.dom_H1 hf).2 i),
    ← M.W.green hg.1 hg.2 hf.1 hf.2]; /-> ⊢ ∫ (x : ι → ℝ), g x * ((Lop M.U) f) x ∂M.μ = (2 * ∫ (x : ι → ℝ), g x * ((Lop M.U) f) x ∂M.μ) / 2 -/ ring
lemma Ex_Lop (hf : f ∈ M.Dom) : M.Ex (Lop M.U f) = 0 := by
  simpa [en] using M.green' (M.pol_H1 (one_mem _)) hf
lemma green (hg : M.H1 g) (hf : f ∈ M.Dom) : M.cv g (Lop M.U f) = M.en g f := by
  simp [cv_eq, M.green' hg hf, M.Ex_Lop hf]
lemma Lop_symm (hg : g ∈ M.Dom) (hf : f ∈ M.Dom) : M.cv g (Lop M.U f) = M.cv f (Lop M.U g) := by
  rw [M.green (M.dom_H1 hg) hf, M.green (M.dom_H1 hf) hg]; /-> ⊢ M.en g f = M.en f g -/ simp [en, mul_comm]
lemma Lop_nonneg (hf : f ∈ M.Dom) : 0 ≤ M.cv f (Lop M.U f) :=
  M.green (M.dom_H1 hf) hf ▸ M.en_nonneg (M.dom_H1 hf)
lemma green_co (hf : f ∈ M.Dom) (i) : M.cv (co i) (Lop M.U f) = M.Ex (D i f) / 2 := by
  rw [M.green (M.pol_H1 (co_pol i)) hf]; /-> ⊢ M.en (co i) f = M.Ex ((D i) f) / 2 -/ simp [en, apply_ite M.Ex]

lemma force_L2 (i) : D i M.U ∈ L2 M.μ :=
  L2_le (M.W.cacc (fun i => D i (-M.U)) (P := fun x => ∑ i, D i M.U x ^ 2) (by fun_prop) (fun x => by positivity)
    (fun _ => zero_le_one) (((M.pol_int M.pol).sub (integrable_const M.E)).const_mul (-2)) (integrable_const 1)
    (fun x => by rw [dvg_grad, map_neg, SF.neg_ap, Lop_lap, M.G.ric]; simp only [sq, Pi.sub_apply]; /-> ⊢ ∑ x_1, ((D x_1) M.U) x * ((D x_1) M.U) x ≤ -2 * -(∑ i, ((D i) M.U) x * ((D i) M.U) x - 1 / 2 * (∑ x_1, ((D x_1) M.U) x * ((D x_1) M.U) x - 2 * (M.V x - M.E))) + -2 * (M.V x - M.E) -/ linarith)
    (fun i x => by simpa using sum_sq_le (fun i => D i M.U x) i)).1 fun x => sum_sq_le (fun i => D i M.U x) i
lemma Lop_co (i) : Lop M.U (co i) = D i M.U := by
  simp only [Lop_eq, D_co, map_smul, D_one]; /-> ⊢ ∑ x, ((D x) M.U * (if i = x then 1 else 0) • 1 - (1 / 2) • (if i = x then 1 else 0) • 0) = (D i) M.U -/ simp
lemma co_dom (i) : co i ∈ M.Dom :=
  ⟨M.pol_L2 (co_pol i), show Lop M.U (co i) ∈ L2 M.μ from M.Lop_co i ▸ M.force_L2 i⟩
lemma force_dom (i) : D i M.U ∈ M.Dom :=
  ⟨M.force_L2 i, show Lop M.U _ ∈ L2 M.μ from M.G.force i ▸ M.pol_L2 (D_pol M.pol i)⟩

lemma hess_mono (x) {a b : ι → ℝ} (h : ∀ i j, 0 ≤ (a i - a j) * (b i - b j)) (p : ∀ i, 0 ≤ a i * b i) :
    M.κ * ∑ i, a i * b i ≤ ∑ i, a i * ∑ j, D i (D j M.U) x * b j := by
  simp only [Finset.mul_sum]
  --> ⊢ ∑ i, M.κ * (a i * b i) ≤ ∑ x_1, ∑ i, a x_1 * (((D x_1) ((D i) M.U)) x * b i)
  refine le_trans (b := ∑ i, ∑ j, D i (D j M.U) x * (a i * b i)) (Finset.sum_le_sum fun i _ => ?_) (sym_sum_le fun i j => ?_)
  --> i : ι;  x✝ : i ∈ Finset.univ  ⊢ M.κ * (a i * b i) ≤ ∑ j, ((D i) ((D j) M.U)) x * (a i * b i)
  · rw [← Finset.sum_mul]; /-> ⊢ M.κ * (a i * b i) ≤ (∑ i_1, ((D i) ((D i_1) M.U)) x) * (a i * b i) -/ exact mul_le_mul_of_nonneg_right (M.row x i) (p i)
  --> i j : ι
  --> ⊢ ((D i) ((D j) M.U)) x * (a i * b i) + ((D j) ((D i) M.U)) x * (a j * b j) ≤ a i * (((D i) ((D j) M.U)) x * b j) + a j * (((D j) ((D i) M.U)) x * b i)
  · rcases eq_or_ne i j with rfl | k
    --> ⊢ ((D i) ((D i) M.U)) x * (a i * b i) + ((D i) ((D i) M.U)) x * (a i * b i) ≤ a i * (((D i) ((D i) M.U)) x * b i) + a i * (((D i) ((D i) M.U)) x * b i)
    · linarith
    --> k : i ≠ j
    · rw [D_comm j]; /-> ⊢ ((D i) ((D j) M.U)) x * (a i * b i) + ((D i) ((D j) M.U)) x * (a j * b j) ≤ a i * (((D i) ((D j) M.U)) x * b j) + a j * (((D i) ((D j) M.U)) x * b i) -/ linarith [mul_nonpos_of_nonpos_of_nonneg (M.off x i j k) (h i j)]

lemma compare {h : ι → SF ι} (hh : ∀ i, h i ∈ L2 M.μ) (z0 : 0 ≤ z)
    (k : ∀ i x, 0 ≤ Lop M.U (h i) x + ∑ j, D i (D j M.U) x * h j x + z * h i x) (i x) : 0 ≤ h i x := by
  refine M.W.max_principle hh M.κ0 (fun β mono b0 np x => ?_) i x
  --> β : ℝ → ℝ;  mono : Monotone β;  b0 : ∀ (s : ℝ), 0 ≤ s → β s = 0;  np : ∀ (s : ℝ), β s ≤ 0
  --> ⊢ ∑ a, β ((h a) x) * (((Lop M.U) (h a)) x + M.κ * (h a) x) ≤ 0
  have m : ∀ s t, 0 ≤ (β s - β t) * (s - t) := fun s t => by
    --> s t : ℝ  ⊢ 0 ≤ (β s - β t) * (s - t)
    rcases le_total s t with h | h <;> nlinarith [mono h]
  have p : ∀ s, 0 ≤ β s * s := fun s => by simpa [b0] using m s 0
  refine le_trans ?_ (sub_nonpos.2 (M.hess_mono x (a := fun i => β (h i x)) (b := fun i => h i x) (fun _ _ => m _ _) fun _ => p _))
  --> ⊢ … ≤ M.κ * ∑ i, β ((h i) x) * (h i) x - ∑ i, β ((h i) x) * ∑ j, ((D i) ((D j) M.U)) x * (h j) x
  rw [Finset.mul_sum, ← Finset.sum_sub_distrib]
  --> ⊢ … ≤ ∑ x_1, (M.κ * (β ((h x_1) x) * (h x_1) x) - β ((h x_1) x) * ∑ j, ((D x_1) ((D j) M.U)) x * (h j) x)
  exact Finset.sum_le_sum fun i _ => by
    --> x✝ : i ∈ Finset.univ
    --> ⊢ β ((h i) x) * (((Lop M.U) (h i)) x + M.κ * (h i) x) ≤ M.κ * (β ((h i) x) * (h i) x) - β ((h i) x) * ∑ j, ((D i) ((D j) M.U)) x * (h j) x
    linarith [mul_nonpos_of_nonpos_of_nonneg (np (h i x)) (k i x), mul_nonneg z0 (p (h i x))]

/-- `f` is the resolvent of `g`, up to a constant. -/
structure Sol (z : ℝ) (f g : SF ι) : Prop where
  dom : f ∈ M.Dom
  eq : ∃ c : ℝ, Lop M.U f = g - z • f + c • 1

variable {M} in
lemma Sol.src (h : M.Sol z f g) : g ∈ L2 M.μ := by
  obtain ⟨c, e⟩ := h.eq
  --> c : ℝ;  e : (Lop M.U) f = g - z • f + c • 1
  rw [show g = Lop M.U f + z • f - c • 1 by rw [e]; /-> ⊢ g = g - z • f + c • 1 + z • f - c • 1 -/ abel]
  --> ⊢ (Lop M.U) f + z • f - c • 1 ∈ L2 M.μ
  exact sub_mem (add_mem h.dom.2 (Submodule.smul_mem _ _ h.dom.1)) (M.cst_L2 c)
variable {M} in
lemma Sol.grad (h : M.Sol z f g) (i x) :
    Lop M.U (D i f) x + ∑ j, D i (D j M.U) x * D j f x + z * D i f x = D i g x := by
  obtain ⟨c, e⟩ := h.eq
  --> c : ℝ;  e : (Lop M.U) f = g - z • f + c • 1
  rw [← D_Lop, e]; /-> ⊢ ((D i) (g - z • f + c • 1)) x + z * ((D i) f) x = ((D i) g) x -/ simp
variable {M} in
lemma Sol.bound (h : M.Sol z f g) (z0 : 0 ≤ z) {S : ι → SF ι} (hS : ∀ i, S i ∈ L2 M.μ)
    (k : ∀ i x, |D i g x| ≤ Lop M.U (S i) x + ∑ j, D i (D j M.U) x * S j x + z * S i x) (i x) :
    |D i f x| ≤ S i x := by
  have a := M.compare (h := fun i => S i - D i f) (fun i => sub_mem (hS i) ((M.dom_H1 h.dom).2 i)) z0
    (fun i x => by simp [mul_sub]; linarith [(abs_le.1 (k i x)).2, h.grad i x]) i x
  --> a : 0 ≤ (S i - (D i) f) x
  have b := M.compare (h := fun i => S i + D i f) (fun i => add_mem (hS i) ((M.dom_H1 h.dom).2 i)) z0
    (fun i x => by simp [mul_add, Finset.sum_add_distrib]; linarith [(abs_le.1 (k i x)).1, h.grad i x]) i x
  --> b : 0 ≤ (S i + (D i) f) x
  simp at a b; /-> b : 0 ≤ (S i) x + ((D i) f) x;  a : ((D i) f) x ≤ (S i) x -/ exact abs_le.2 ⟨by linarith, a⟩

def Super (k : ℝ) (w : ι → ℝ) : Prop := (∀ i, 0 < w i) ∧ ∀ x i, k * w i ≤ ∑ j, D i (D j M.U) x * w j
lemma super_one : M.Super M.κ fun _ => 1 := ⟨fun _ => one_pos, by simpa using M.row⟩

variable {M} in
lemma Sol.lip (h : M.Sol z f g) (z0 : 0 ≤ z) {k A : ℝ} {w} (hw : M.Super k w) (A0 : 0 ≤ A)
    (b : ∀ i x, |D i g x| ≤ (z + k) * (A * w i)) (i x) : |D i f x| ≤ A * w i := by
  simpa using h.bound z0 (S := fun i => (A * w i) • 1) (fun i => M.cst_L2 _) (fun i x => by
    --> ⊢ |((D i) g) x| ≤ ((Lop M.U) ((A * w i) • 1)) x + ∑ j, ((D i) ((D j) M.U)) x * ((A * w j) • 1) x + z * ((A * w i) • 1) x
    simp [mul_left_comm _ A, ← Finset.mul_sum]
    --> ⊢ |((D i) g) x| ≤ A * ∑ i_1, ((D i) ((D i_1) M.U)) x * w i_1 + A * (z * w i)
    linarith [b i x, mul_le_mul_of_nonneg_left (hw.2 x i) A0]) i x

def Poin (Δ : ℝ) : Prop := ∀ f, M.H1 f → Δ * M.cv f f ≤ M.en f f
variable {M} in
lemma Poin.dom (P : M.Poin Δ) (h : f ∈ M.Dom) : Δ * M.cv f f ≤ M.cv f (Lop M.U f) :=
  M.green (M.dom_H1 h) h ▸ P f (M.dom_H1 h)
variable {M} in
lemma Sol.est (h : M.Sol z f g) (P : Δ * M.cv f f ≤ M.cv f (Lop M.U f)) (z0 : 0 ≤ z + Δ) :
    (z + Δ) ^ 2 * M.cv f f ≤ M.cv g g := by
  obtain ⟨c, e⟩ := h.eq
  --> c : ℝ;  e : (Lop M.U) f = g - z • f + c • 1
  have := M.cv_nonneg (sub_mem h.src (Submodule.smul_mem _ (z + Δ) h.dom.1))
  --> this : 0 ≤ (M.cv (g - (z + Δ) • f)) (g - (z + Δ) • f)
  simp [e, M.cv_comm g f] at P this
  --> P : Δ * (M.cv f) f ≤ (M.cv f) g - z * (M.cv f) f
  --> this : (z + Δ) * ((M.cv f) g - (z + Δ) * (M.cv f) f) ≤ (M.cv g) g - (z + Δ) * (M.cv f) g
  linarith [mul_le_mul_of_nonneg_left P z0]

lemma sol_exists' (P : M.Poin Δ) (z0 : 0 < z + Δ) (hg : g ∈ L2 M.μ) : ∃ f, M.Sol z f g := by
  have cT : ∀ w : Tests ι, CS (Lop M.U w.1 + z • w.1) := fun w => (CS.Lop w.2 _).add (CS.smul w.2 z)
  obtain ⟨T, hT⟩ : ∃ T : Tests ι →ₗ[ℝ] SF ι, ∀ w, T w = Lop M.U w.1 + z • w.1 :=
    ⟨LinearMap.domRestrict (Lop M.U + z • LinearMap.id) (Tests ι), fun _ => rfl⟩
  obtain ⟨ℓ, hℓ⟩ : ∃ ℓ : Tests ι →ₗ[ℝ] ℝ, ∀ w, ℓ w = M.cv g w.1 := ⟨(M.cv g).domRestrict (Tests ι), fun _ => rfl⟩
  have bd : ∀ w, ℓ w ^ 2 ≤ M.cv g g / (z + Δ) ^ 2 * ∫ x, T w x ^ 2 ∂M.μ := fun w => by
      --> w : ↥(Tests ι)  ⊢ ℓ w ^ 2 ≤ (M.cv g) g / (z + Δ) ^ 2 * ∫ (x : ι → ℝ), (T w) x ^ 2 ∂M.μ
      rw [hT, hℓ]
      --> ⊢ (M.cv g) ↑w ^ 2 ≤ (M.cv g) g / (z + Δ) ^ 2 * ∫ (x : ι → ℝ), ((Lop M.U) ↑w + z • ↑w) x ^ 2 ∂M.μ
      have s : M.Sol z w.1 (Lop M.U w.1 + z • w.1) := ⟨M.cs_dom w.2, 0, by simp⟩
      have := (s.est (P.dom s.dom) z0.le).trans (M.cv_le _)
      --> this : (z + Δ) ^ 2 * (M.cv ↑w) ↑w ≤ M.Ex (((Lop M.U) ↑w + z • ↑w) * ((Lop M.U) ↑w + z • ↑w))
      rw [M.Ex_mul s.src s.src, ← le_div_iff₀' (by positivity)] at this
      --> this : (M.cv ↑w) ↑w ≤ (∫ (x : ι → ℝ), ((Lop M.U) ↑w + z • ↑w) x * ((Lop M.U) ↑w + z • ↑w) x ∂M.μ) / (z + Δ) ^ 2
      refine (M.cv_cs hg (M.dom_L2 s.dom)).trans ((mul_le_mul_of_nonneg_left this (M.cv_nonneg hg)).trans_eq ?_)
      --> ⊢ (M.cv g) g * ((∫ (x : ι → ℝ), ((Lop M.U) ↑w + z • ↑w) x * ((Lop M.U) ↑w + z • ↑w) x ∂M.μ) / (z + Δ) ^ 2) = …
      simp [← sq]; /-> ⊢ (M.cv g) g * ((∫ (x : ι → ℝ), (((Lop M.U) ↑w) x + z * ↑w x) ^ 2 ∂M.μ) / (z + Δ) ^ 2) = (M.cv g) g / (z + Δ) ^ 2 * ∫ (x : ι → ℝ), (((Lop M.U) ↑w) x + z * ↑w x) ^ 2 ∂M.μ -/ ring
  obtain ⟨u, hu, eu⟩ := riesz T (fun w => by rw [hT]; exact (cT w).L2) ℓ _ bd
  --> u : (ι → ℝ) → ℝ;  hu : MemLp u 2 M.μ
  --> eu : ∀ (w : ↥(Tests ι)), ℓ w = ∫ (x : ι → ℝ), (T w) x * u x ∂M.μ
  simp only [hT, hℓ, SF.add_ap, SF.smul_ap] at eu
  --> eu : ∀ (w : ↥(Tests ι)), (M.cv g) ↑w = ∫ (x : ι → ℝ), (((Lop M.U) ↑w) x + z * ↑w x) * u x ∂M.μ
  have ac : volume ≪ M.μ := withDensity_absolutelyContinuous' (by have := M.U.cont.measurable; fun_prop) (by simp)
  have l2 : MemLp (fun x => M.ψ x * u x) 2 volume :=
    (memLp_two_iff_integrable_sq (M.ψ.cont.aestronglyMeasurable.mul (hu.1.mono_ac ac))).2
      (by simpa [mul_pow, ψ] using (meas_integrable _ _).1 hu.integrable_sq)
  obtain ⟨v, ae, eq⟩ := regular (l2.locallyIntegrable (by norm_num)) (a := (2 : ℝ) • (M.V + (z - M.E) • 1))
    (b := (-2 : ℝ) • (M.ψ * (g - M.Ex g • 1))) fun χ hχ => by
      --> χ : SF ι;  hχ : CS χ
      --> ⊢ ∫ (x : ι → ℝ), (Lap χ - 2 • (M.V + (z - M.E) • 1) * χ) x * (M.ψ x * u x) = ∫ (x : ι → ℝ), χ x * (-2 • (M.ψ * (g - M.Ex g • 1))) x
      obtain ⟨w, cw, rfl⟩ : ∃ w, CS w ∧ M.ψ * w = χ := ⟨_, hχ.mull _, M.ψ_inv χ⟩
      --> ⊢ ∫ (x : ι → ℝ), (Lap (M.ψ * w) - 2 • (M.V + (z - M.E) • 1) * (M.ψ * w)) x * (M.ψ x * u x) = ∫ (x : ι → ℝ), (M.ψ * w) x * (-2 • (M.ψ * (g - M.Ex g • 1))) x
      have e : M.cv g w = ∫ x, (Lop M.U w x + z * w x) * u x ∂M.μ := eu ⟨w, cw⟩
      rw [show M.cv g w = M.Ex (w * (g - M.Ex g • 1)) by simp [cv_eq, mul_sub, mul_comm]] at e
      --> e : M.Ex (w * (g - M.Ex g • 1)) = ∫ (x : ι → ℝ), (((Lop M.U) w) x + z * w x) * u x ∂M.μ
      rw [M.Ex_mul cw.L2 (sub_mem hg (M.cst_L2 _)), int_eq, int_eq] at e
      --> e : ∫ (x : ι → ℝ), M.ψ x ^ 2 * (w x * (g - M.Ex g • 1) x) = ∫ (x : ι → ℝ), M.ψ x ^ 2 * ((((Lop M.U) w) x + z * w x) * u x)
      have e := congrArg (-2 * ·) e.symm
      --> e : -2 * … = -2 * ∫ (x : ι → ℝ), M.ψ x ^ 2 * (w x * (g - M.Ex g • 1) x)
      simp only [← integral_const_mul] at e
      --> e : ∫ (a : ι → ℝ), -2 * (M.ψ a ^ 2 * ((((Lop M.U) w) a + z * w a) * u a)) = ∫ (a : ι → ℝ), -2 * (M.ψ a ^ 2 * (w a * (g - M.Ex g • 1) a))
      refine Eq.trans ?_ (e.trans ?_) <;> congr with x
      --> x : ι → ℝ  ⊢ … = -2 * (M.ψ x ^ 2 * ((((Lop M.U) w) x + z * w x) * u x))
      · have := M.transform w x
        --> this : ((Hop M.V) (M.ψ * w)) x = M.ψ x * (((Lop M.U) w) x + M.E * w x)
        simp [Hop_ap] at this ⊢; /-> this : M.V x * (M.ψ x * w x) - 2⁻¹ * (Lap (M.ψ * w)) x = M.ψ x * (((Lop M.U) w) x + M.E * w x)  ⊢ ((Lap (M.ψ * w)) x - (2 * M.V x + 2 * (z - M.E)) * (M.ψ x * w x)) * (M.ψ x * u x) = -(2 * …) -/ linear_combination (-2 * M.ψ x * u x) * this
      --> x : ι → ℝ
      --> ⊢ -2 * (M.ψ x ^ 2 * (w x * (g - M.Ex g • 1) x)) = (M.ψ * w) x * (-2 • (M.ψ * (g - M.Ex g • 1))) x
      · simp; /-> ⊢ 2 * (M.ψ x ^ 2 * (w x * (g x - M.Ex g))) = M.ψ x * w x * (2 * (M.ψ x * (g x - M.Ex g))) -/ ring
  --> v : SF ι;  ae : ∀ᵐ (x : ι → ℝ), M.ψ x * u x = v x
  --> eq : Lap v = 2 • (M.V + (z - M.E) • 1) * v + -2 • (M.ψ * (g - M.Ex g • 1))
  obtain ⟨f, rfl⟩ : ∃ f, M.ψ * f = v := ⟨_, M.ψ_inv v⟩
  have fl : f ∈ L2 M.μ := M.L2_flat.2 (MemLp.ae_eq ae l2)
  have e : Lop M.U f = g - z • f + (-M.Ex g) • 1 := by
    ext x
    --> x : ι → ℝ  ⊢ ((Lop M.U) f) x = (g - z • f + -M.Ex g • 1) x
    have := M.transform f x
    --> this : ((Hop M.V) (M.ψ * f)) x = M.ψ x * (((Lop M.U) f) x + M.E * f x)
    rw [Hop_ap, eq] at this
    --> this : M.V x * (M.ψ * f) x - 1 / 2 * (2 • (M.V + (z - M.E) • 1) * (M.ψ * f) + -2 • (M.ψ * (g - M.Ex g • 1))) x = …
    apply mul_left_cancel₀ (show M.ψ x ≠ 0 from Real.exp_ne_zero _)
    --> ⊢ M.ψ x * ((Lop M.U) f) x = M.ψ x * (g - z • f + -M.Ex g • 1) x
    simp only [SF.add_ap, SF.sub_ap, SF.mul_ap, SF.smul_ap, SF.one_ap] at this ⊢; /-> this : M.V x * (M.ψ x * f x) - 1 / 2 * (2 * (M.V x + (z - M.E) * 1) * (M.ψ x * f x) + -2 * (M.ψ x * (g x - M.Ex g * 1))) = …  ⊢ M.ψ x * ((Lop M.U) f) x = M.ψ x * (g x - z * f x + -M.Ex g * 1) -/ linarith
  exact ⟨f, ⟨fl, show Lop M.U f ∈ L2 M.μ from e ▸ add_mem (sub_mem hg (Submodule.smul_mem _ _ fl)) (M.cst_L2 _)⟩, _, e⟩

lemma iterate {p : SF ι → Prop} {r : SF ι → SF ι → Prop} (h : ∀ g, p g → ∃ f, p f ∧ r f g) (hg : p g) :
    ∃ u : ℕ → SF ι, u 0 = g ∧ (∀ n, p (u n)) ∧ ∀ n, r (u (n + 1)) (u n) := by
  choose! R a b using h
  --> R : SF ι → SF ι;  a : ∀ (g : SF ι), p g → p (R g);  b : ∀ (g : SF ι), p g → r (R g) g
  have : ∀ n, p (R^[n] g) := fun n => by
    --> n : ℕ  ⊢ p (R^[n] g)
    induction n with
    --> ⊢ p (R^[0] g)
    | zero => exact hg
    --> ih : p (R^[n] g)  ⊢ p (R^[n + 1] g)
    | succ n ih => rw [Function.iterate_succ_apply']; /-> ⊢ p (R (R^[n] g)) -/ exact a _ ih
  exact ⟨fun n => R^[n] g, rfl, this, fun n => by simpa only [Function.iterate_succ_apply'] using b _ (this n)⟩

lemma approx : ∃ η : ℕ → SF ι, (∀ n, CS (η n)) ∧ (∀ (n : ℕ) x, ‖x‖ ≤ n → η n x = 1) ∧ ∀ f, M.H1 f →
    Tendsto (fun n => M.Ex (η n * f)) atTop (𝓝 (M.Ex f)) ∧
    Tendsto (fun n => M.Ex (η n * f * (η n * f))) atTop (𝓝 (M.Ex (f * f))) ∧
    Tendsto (fun n => M.en (η n * f) (η n * f)) atTop (𝓝 (M.en f f)) := by
  obtain ⟨η, ε, hε, ε0, hc, h1, he, hD⟩ := cutoffs ι
  --> η : ℕ → SF ι;  ε : ℕ → ℝ;  hε : Tendsto ε atTop (𝓝 0);  ε0 : ∀ (n : ℕ), 0 ≤ ε n
  --> hc : ∀ (n : ℕ), CS (η n);  h1 : ∀ (n : ℕ) (x : ι → ℝ), |(η n) x| ≤ 1
  --> he : ∀ (n : ℕ) (x : ι → ℝ), ‖x‖ ≤ ↑n → (η n) x = 1
  --> hD : ∀ (n : ℕ) (i : ι) (x : ι → ℝ), |((D i) (η n)) x| ≤ ε n
  obtain ⟨B, hB⟩ := hε.bddAbove_range
  --> B : ℝ;  hB : B ∈ upperBounds (Set.range ε)
  have dc : ∀ {a : ℕ → SF ι} {b : SF ι} {F}, (∀ n, CS (a n)) → Integrable (fun x => b x) M.μ → Integrable F M.μ →
      (∀ n x, |a n x| ≤ F x) → (∀ x, Tendsto (fun n => a n x) atTop (𝓝 (b x))) →
      Tendsto (fun n => M.Ex (a n)) atTop (𝓝 (M.Ex b)) := fun c ib iF le t => by
    --> b✝ : SF ι;  F✝ : (ι → ℝ) → ℝ;  c : ∀ (n : ℕ), CS (a✝ n);  ib : Integrable (fun x => b✝ x) M.μ
    --> iF : Integrable F✝ M.μ;  le : ∀ (n : ℕ) (x : ι → ℝ), |(a✝ n) x| ≤ F✝ x
    --> t : ∀ (x : ι → ℝ), Tendsto (fun n => (a✝ n) x) atTop (𝓝 (b✝ x))
    --> ⊢ Tendsto (fun n => M.Ex (a✝ n)) atTop (𝓝 (M.Ex b✝))
    simp only [M.Ex_eq ib, fun n => M.Ex_eq (c n).int]
    --> ⊢ Tendsto (fun n => ∫ (x : ι → ℝ), (a✝ n) x ∂M.μ) atTop (𝓝 (∫ (x : ι → ℝ), b✝ x ∂M.μ))
    exact tendsto_integral_of_dominated_convergence _ (fun n => by fun_prop) iF (fun n => ae_of_all _ (le n)) (ae_of_all _ t)
  have le : ∀ n x (y : ℝ), |η n x * y| ≤ |y| := fun n x y => by
    --> n : ℕ;  x : ι → ℝ;  y : ℝ  ⊢ |(η n) x * y| ≤ |y|
    rw [abs_mul]; /-> ⊢ |(η n) x| * |y| ≤ |y| -/ exact mul_le_of_le_one_left (abs_nonneg _) (h1 n x)
  have t : ∀ x (y : ℝ), Tendsto (fun n => η n x * y) atTop (𝓝 y) := fun x y => by
    --> x : ι → ℝ;  y : ℝ  ⊢ Tendsto (fun n => (η n) x * y) atTop (𝓝 y)
    simpa using (cut_eventually he x).mul_const y
  unfold en
  --> ⊢ ∃ η, (∀ (n : ℕ), CS (η n)) ∧ … ∧ ∀ (f : SF ι), M.H1 f → … ∧ … ∧ Tendsto (fun n => (∑ i, M.Ex ((D i) (η n * f) * (D i) (η n * f))) / 2) atTop (𝓝 ((∑ i, M.Ex ((D i) f * (D i) f)) / 2))
  refine ⟨η, hc, he, fun f hf => ⟨dc (a := fun n => η n * f) (b := f) (fun n => (hc n).mulr _) (M.L2_int hf.1)
      (M.L2_int hf.1).abs (fun n x => le n x (f x)) fun x => t x (f x),
    dc (a := fun n => η n * f * (η n * f)) (b := f * f) (fun n => ((hc n).mulr _).mulr _) (L2_mul hf.1 hf.1)
      (L2_iff.1 hf.1) (fun n x => ?_) fun x => (t x (f x)).mul (t x (f x)),
    Tendsto.div_const (tendsto_finsetSum _ fun i _ => dc (a := fun n => D i (η n * f) * D i (η n * f)) (b := D i f * D i f)
      (fun n => (((hc n).mulr _).D i).mulr _) (L2_mul (hf.2 i) (hf.2 i))
      ((((L2_iff.1 hf.1).const_mul (B ^ 2)).fun_add (L2_iff.1 (hf.2 i))).const_mul 2) (fun n x => ?_) fun x => ?_) _⟩⟩
  --> f : SF ι;  hf : M.H1 f;  n : ℕ;  x : ι → ℝ  ⊢ |(η n * f * (η n * f)) x| ≤ f x ^ 2
  · rw [SF.mul_ap, abs_mul_self, ← sq]; /-> ⊢ (η n * f) x ^ 2 ≤ f x ^ 2 -/ exact sq_le_sq.2 (le n x _)
  --> f : SF ι;  hf : M.H1 f;  i : ι;  x✝ : i ∈ Finset.univ;  n : ℕ;  x : ι → ℝ
  --> ⊢ |((D i) (η n * f) * (D i) (η n * f)) x| ≤ 2 * (B ^ 2 * f x ^ 2 + ((D i) f) x ^ 2)
  · rw [SF.mul_ap, abs_mul_self]; simp
    --> ⊢ (((D i) (η n)) x * f x + (η n) x * ((D i) f) x) * (((D i) (η n)) x * f x + (η n) x * ((D i) f) x) ≤ …
    linarith [sq_le_sq.2 (le n x (D i f x)), sq_nonneg (D i (η n) x * f x - η n x * D i f x),
      mul_le_mul_of_nonneg_right (sq_le_sq.2 (((hD n i x).trans (hB ⟨n, rfl⟩)).trans (le_abs_self _))) (sq_nonneg (f x))]
  --> f : SF ι;  hf : M.H1 f;  i : ι;  x✝ : i ∈ Finset.univ;  x : ι → ℝ
  --> ⊢ Tendsto (fun n => ((D i) (η n * f) * (D i) (η n * f)) x) atTop (𝓝 (((D i) f * (D i) f) x))
  · have := ((squeeze_zero_norm (f := fun n => D i (η n) x) (fun n => hD n i x) hε).mul_const (f x)).add (t x (D i f x))
    --> this : Tendsto (fun x_1 => ((D i) (η x_1)) x * f x + (η x_1) x * ((D i) f) x) atTop (𝓝 (0 * f x + ((D i) f) x))
    simpa using this.mul this

lemma poin_of_decay (z0 : 0 ≤ z) (Δ0 : 0 < Δ) (h : ∀ χ : SF ι, CS χ → ∀ A ≥ 0, (∀ i x, |D i χ x| ≤ A) → ∃ u : ℕ → SF ι,
    u 0 = χ ∧ (∀ n, M.Sol z (u (n + 1)) ((z + Δ) • u n)) ∧ ∃ C, ∀ n, M.cv (u (n + 1)) (u (n + 1)) ≤ C) : M.Poin Δ := by
  suffices k : ∀ χ, CS χ → Δ * M.cv χ χ ≤ M.en χ χ by
    --> k : ∀ (χ : SF ι), CS χ → Δ * (M.cv χ) χ ≤ M.en χ χ
    obtain ⟨η, c, -, t⟩ := M.approx
    --> η : ℕ → SF ι;  c : ∀ (n : ℕ), CS (η n)
    --> t : ∀ (f : SF ι), M.H1 f → Tendsto (fun n => M.Ex (η n * f)) atTop (𝓝 (M.Ex f)) ∧ Tendsto (fun n => M.Ex (η n * f * (η n * f))) atTop (𝓝 (M.Ex (f * f))) ∧ Tendsto (fun n => M.en (η n * f) (η n * f)) atTop (𝓝 (M.en f f))
    intro f hf
    --> f : SF ι;  hf : M.H1 f  ⊢ Δ * (M.cv f) f ≤ M.en f f
    obtain ⟨t1, t2, t3⟩ := t f hf
    --> t1 : Tendsto (fun n => M.Ex (η n * f)) atTop (𝓝 (M.Ex f))
    --> t2 : Tendsto (fun n => M.Ex (η n * f * (η n * f))) atTop (𝓝 (M.Ex (f * f)))
    --> t3 : Tendsto (fun n => M.en (η n * f) (η n * f)) atTop (𝓝 (M.en f f))
    simp only [cv_eq] at k ⊢
    --> k : ∀ (χ : SF ι), CS χ → Δ * (M.Ex (χ * χ) - M.Ex χ * M.Ex χ) ≤ M.en χ χ
    --> ⊢ Δ * (M.Ex (f * f) - M.Ex f * M.Ex f) ≤ M.en f f
    exact le_of_tendsto_of_tendsto' ((t2.sub (t1.mul t1)).const_mul Δ) t3 fun n => k _ ((c n).mulr f)
  intro χ c
  --> χ : SF ι;  c : CS χ
  choose A hA using fun i => (D i χ).cont.bounded_above_of_compact_support (c.D i)
  --> A : ι → ℝ;  hA : ∀ (i : ι) (x : ι → ℝ), ‖((D i) χ) x‖ ≤ A i
  obtain ⟨u, rfl, s, C, hC⟩ := h χ c ‖A‖ (norm_nonneg _) fun i x => (hA i x).trans ((le_abs_self _).trans (norm_le_pi_norm A i))
  --> u : ℕ → SF ι;  c : CS (u 0);  hA : ∀ (i : ι) (x : ι → ℝ), ‖((D i) (u 0)) x‖ ≤ A i
  --> s : ∀ (n : ℕ), M.Sol z (u (n + 1)) ((z + Δ) • u n);  C : ℝ
  --> hC : ∀ (n : ℕ), (M.cv (u (n + 1))) (u (n + 1)) ≤ C  ⊢ Δ * (M.cv (u 0)) (u 0) ≤ M.en (u 0) (u 0)
  have d : ∀ n, u n ∈ M.Dom := fun n => n.casesOn (M.cs_dom c) fun n => (s n).dom
  choose k e using fun n => (s n).eq
  --> k : ℕ → ℝ;  e : ∀ (n : ℕ), (Lop M.U) (u (n + 1)) = (z + Δ) • u n - z • u (n + 1) + k n • 1
  have := log_convex (a := fun n => M.cv (u n) (u n)) (fun n => M.cv_nonneg (d n).1) (fun n => by
    --> n : ℕ  ⊢ (M.cv (u (n + 1))) (u (n + 1)) ^ 2 ≤ (M.cv (u n)) (u n) * (M.cv (u (n + 2))) (u (n + 2))
    have := M.Lop_symm (d (n + 1)) (d (n + 1 + 1))
    --> this : (M.cv (u (n + 1))) ((Lop M.U) (u (n + 1 + 1))) = (M.cv (u (n + 1 + 1))) ((Lop M.U) (u (n + 1)))
    simp [e, M.cv_comm (u (n + 1 + 1))] at this
    --> this : (M.cv (u (n + 1))) (u (n + 1)) = (M.cv (u n)) (u (n + 1 + 1)) ∨ z + Δ = 0
    rw [this.resolve_right (by positivity)]; exact M.cv_cs (d _).1 (d _).1) hC
  --> this : (M.cv (u 1)) (u 1) ≤ (M.cv (u 0)) (u 0)
  have p := M.Lop_nonneg (sub_mem (d 0) (d 1))
  --> p : 0 ≤ (M.cv (u 0 - u 1)) ((Lop M.U) (u 0 - u 1))
  have q := mul_nonneg z0 (M.cv_nonneg (sub_mem (d 0) (d 1)).1)
  --> q : 0 ≤ z * (M.cv (u 0 - u 1)) (u 0 - u 1)
  have r := mul_nonneg (add_nonneg z0 Δ0.le) (M.cv_nonneg (sub_mem (d 0) (d 1)).1)
  --> r : 0 ≤ (z + Δ) * (M.cv (u 0 - u 1)) (u 0 - u 1)
  have y := M.Lop_symm (d 1) (d 0)
  --> y : (M.cv (u 1)) ((Lop M.U) (u 0)) = (M.cv (u 0)) ((Lop M.U) (u 1))
  have e := e 0
  --> e : (Lop M.U) (u (0 + 1)) = (z + Δ) • u 0 - z • u (0 + 1) + k 0 • 1
  simp only [zero_add] at e
  --> e : (Lop M.U) (u 1) = (z + Δ) • u 0 - z • u 1 + k 0 • 1
  simp only [map_sub, map_add, map_smul, e, LinearMap.sub_apply, smul_eq_mul, cv_one, M.cv_comm (u 1) (u 0)] at p q r y
  --> p : 0 ≤ (M.cv (u 0)) ((Lop M.U) (u 0)) - (M.cv (u 1)) ((Lop M.U) (u 0)) - ((z + Δ) * ((M.cv (u 0)) (u 0) - (M.cv (u 0)) (u 1)) - z * ((M.cv (u 0)) (u 1) - (M.cv (u 1)) (u 1)) + k 0 * (0 - 0))
  --> q : 0 ≤ z * ((M.cv (u 0)) (u 0) - (M.cv (u 0)) (u 1) - ((M.cv (u 0)) (u 1) - (M.cv (u 1)) (u 1)))
  --> r : 0 ≤ (z + Δ) * ((M.cv (u 0)) (u 0) - (M.cv (u 0)) (u 1) - ((M.cv (u 0)) (u 1) - (M.cv (u 1)) (u 1)))
  --> y : (M.cv (u 1)) ((Lop M.U) (u 0)) = (z + Δ) * (M.cv (u 0)) (u 0) - z * (M.cv (u 0)) (u 1) + k 0 * 0
  rw [← M.green (M.dom_H1 (d 0)) (d 0)]
  --> ⊢ Δ * (M.cv (u 0)) (u 0) ≤ (M.cv (u 0)) ((Lop M.U) (u 0))
  linarith [mul_le_mul_of_nonneg_left this (add_nonneg z0 Δ0.le)]

lemma lip_sq {A : ℝ} (h : ∀ i x, |D i f x| ≤ A) (x) : (f x - f 0) ^ 2 ≤ Fintype.card ι * A ^ 2 * r2 x := by
  refine (sq_le_sq.2 ((lipschitz (A := fun _ => A) h x).trans (le_abs_self _))).trans
    ((Finset.sum_mul_sq_le_sq_mul_sq _ _ _).trans ?_)
  --> ⊢ (∑ i, A ^ 2) * ∑ i, |x i| ^ 2 ≤ ↑(Fintype.card ι) * A ^ 2 * r2 x
  simp [r2_ap]

lemma poin : M.Poin M.κ := by
  refine M.poin_of_decay zero_le_one M.κ0 fun χ c A A0 hA => ?_
  --> χ : SF ι;  c : CS χ;  A : ℝ;  A0 : A ≥ 0;  hA : ∀ (i : ι) (x : ι → ℝ), |((D i) χ) x| ≤ A
  --> ⊢ ∃ u, u 0 = χ ∧ (∀ (n : ℕ), M.Sol 1 (u (n + 1)) ((1 + M.κ) • u n)) ∧ ∃ C, ∀ (n : ℕ), (M.cv (u (n + 1))) (u (n + 1)) ≤ C
  obtain ⟨u, rfl, -, s⟩ := iterate (p := (· ∈ L2 M.μ)) (r := fun f g => M.Sol 1 f ((1 + M.κ) • g)) (fun g hg =>
    (M.sol_exists' (Δ := 0) (z := 1) (fun f h => by simpa using M.en_nonneg h) (by simp) (Submodule.smul_mem _ _ hg)).imp
      fun f h => ⟨h.dom.1, h⟩) c.L2
  --> u : ℕ → SF ι;  c : CS (u 0);  hA : ∀ (i : ι) (x : ι → ℝ), |((D i) (u 0)) x| ≤ A
  --> s : ∀ (n : ℕ), M.Sol 1 (u (n + 1)) ((1 + M.κ) • u n)
  --> ⊢ ∃ u_1, u_1 0 = u 0 ∧ (∀ (n : ℕ), M.Sol 1 (u_1 (n + 1)) ((1 + M.κ) • u_1 n)) ∧ ∃ C, ∀ (n : ℕ), (M.cv (u_1 (n + 1))) (u_1 (n + 1)) ≤ C
  have b : ∀ n i x, |D i (u n) x| ≤ A * 1 := fun n => by
    --> n : ℕ  ⊢ ∀ (i : ι) (x : ι → ℝ), |((D i) (u n)) x| ≤ A * 1
    have := M.κ0
    --> this : 0 < M.κ
    induction n with
    --> ⊢ ∀ (i : ι) (x : ι → ℝ), |((D i) (u 0)) x| ≤ A * 1
    | zero => simpa using hA
    --> ih : ∀ (i : ι) (x : ι → ℝ), |((D i) (u n)) x| ≤ A * 1
    --> ⊢ ∀ (i : ι) (x : ι → ℝ), |((D i) (u (n + 1))) x| ≤ A * 1
    | succ n ih => exact (s n).lip zero_le_one M.super_one A0 fun i x => by
                     --> i : ι;  x : ι → ℝ  ⊢ |((D i) ((1 + M.κ) • u n)) x| ≤ (1 + M.κ) * (A * 1)
                     rw [map_smul, SF.smul_ap, abs_mul, abs_of_pos (by positivity)]; gcongr _ * ?_; /-> ⊢ |((D i) (u n)) x| ≤ A * 1 -/ exact ih i x
  refine ⟨u, rfl, s, M.Ex ((Fintype.card ι * (A * 1) ^ 2) • r2), fun n => ?_⟩
  --> n : ℕ  ⊢ (M.cv (u (n + 1))) (u (n + 1)) ≤ M.Ex ((↑(Fintype.card ι) * (A * 1) ^ 2) • r2)
  refine le_trans (by simp) ((M.cv_le (u (n + 1) - u (n + 1) 0 • 1)).trans
    (M.Ex_sq_le (M.pol_int (Subalgebra.smul_mem _ r2_pol _)) fun x => by simpa using lip_sq (b (n + 1)) x))

lemma sol_exists (z0 : 0 ≤ z) (hg : g ∈ L2 M.μ) : ∃ f, M.Sol z f g :=
  M.sol_exists' M.poin (by linarith [M.κ0]) hg
lemma seq_exists (z0 : 0 ≤ z) (c : ℝ) (hg : g ∈ L2 M.μ) :
    ∃ u : ℕ → SF ι, u 0 = g ∧ (∀ n, u n ∈ L2 M.μ) ∧ ∀ n, M.Sol z (u (n + 1)) (c • u n) :=
  iterate (p := (· ∈ L2 M.μ)) (r := fun f g => M.Sol z f (c • g))
    (fun _ hg => (M.sol_exists z0 (Submodule.smul_mem _ _ hg)).imp fun _ h => ⟨h.dom.1, h⟩) hg

lemma bochner (P : ∀ j, M.H1 (D j f) → Δ * M.cv (D j f) (D j f) ≤ M.en (D j f) (D j f))
    (hf : f ∈ M.Dom) : (Δ + M.κ) * M.cv f (Lop M.U f) ≤
    M.cv (Lop M.U f) (Lop M.U f) + 2 * Δ * ∑ j, M.cv (co j) (Lop M.U f) ^ 2 := by
  have h := (M.dom_H1 hf).2
  --> h : ∀ (i : ι), (D i) f ∈ L2 M.μ
  have ig := L2_iff.1 (M.dom_Lop hf)
  --> ig : Integrable (fun x => ((Lop M.U) f) x ^ 2) M.μ
  obtain ⟨i1, le⟩ := M.W.cacc (fun i => ∑ j, D j f * D i (D j f) + (2 : ℝ) • Lop M.U f * D i f)
    (P := fun x => ∑ j, ∑ i, D i (D j f) x ^ 2 + Lop M.U f x ^ 2) (by fun_prop) (fun x => by positivity)
    (fun x => by positivity) ((ig.const_mul 5).sub' ((L2_sum h).const_mul (2 * M.κ))) ((L2_sum h).const_mul 8)
    (fun x => by
      --> x : ι → ℝ
      --> ⊢ ∑ j, ∑ i, ((D i) ((D j) f)) x ^ 2 + ((Lop M.U) f) x ^ 2 ≤ (dvg M.U fun i => ∑ j, (D j) f * (D i) ((D j) f) + 2 • (Lop M.U) f * (D i) f) x + (5 * ((Lop M.U) f) x ^ 2 - 2 * M.κ * ∑ a, ((D a) f) x ^ 2)
      have := M.hess_mono x (a := fun i => D i f x) (b := fun i => D i f x) (fun _ _ => mul_self_nonneg _) fun _ => mul_self_nonneg _
      --> this : M.κ * ∑ i, ((D i) f) x * ((D i) f) x ≤ ∑ i, ((D i) f) x * ∑ j, ((D i) ((D j) M.U)) x * ((D j) f) x
      simp only [dvg_add, dvg_sum, dvg_mul, dvg_grad, Finset.sum_add_distrib, sq, mul_left_comm _ (-2 : ℝ), ← Finset.mul_sum]
      --> ⊢ ∑ x_1, ∑ x_2, ((D x_2) ((D x_1) f)) x * ((D x_2) ((D x_1) f)) x + ((Lop M.U) f) x * ((Lop M.U) f) x ≤ -2 * ∑ i, ((D i) f) x * ((Lop M.U) ((D i) f)) x + ∑ x_1, ∑ i, ((D i) ((D x_1) f)) x * ((D i) ((D x_1) f)) x + (-2 * ((2 • (Lop M.U) f) x * ((Lop M.U) f) x) + ∑ i, ((D i) (2 • (Lop M.U) f)) x * ((D i) f) x) + (5 * (((Lop M.U) f) x * ((Lop M.U) f) x) - 2 * M.κ * ∑ x_1, ((D x_1) f) x * ((D x_1) f) x)
      have e : ∑ i, D i ((2 : ℝ) • Lop M.U f) x * D i f x =
          2 * (∑ i, D i f x * Lop M.U (D i f) x + ∑ i, D i f x * ∑ j, D i (D j M.U) x * D j f x) := by
        rw [← Finset.sum_add_distrib, Finset.mul_sum]
        --> ⊢ … = ∑ i, 2 * (… + …)
        exact Finset.sum_congr rfl fun i _ => by simp [D_Lop]; /-> i : ι;  x✝ : i ∈ Finset.univ  ⊢ 2 * (((Lop M.U) ((D i) f)) x + …) * ((D i) f) x = 2 * (((D i) f) x * ((Lop M.U) ((D i) f)) x + ((D i) f) x * ∑ j, ((D i) ((D j) M.U)) x * ((D j) f) x) -/ ring
      rw [e, SF.smul_ap]; /-> ⊢ … ≤ … + (-2 * (2 * ((Lop M.U) f) x * ((Lop M.U) f) x) + 2 * (∑ i, ((D i) f) x * ((Lop M.U) ((D i) f)) x + ∑ i, ((D i) f) x * ∑ j, ((D i) ((D j) M.U)) x * ((D j) f) x)) + … -/ linarith)
    (fun i x => by
      --> i : ι;  x : ι → ℝ
      --> ⊢ (∑ j, (D j) f * (D i) ((D j) f) + 2 • (Lop M.U) f * (D i) f) x ^ 2 ≤ (∑ j, ∑ i, ((D i) ((D j) f)) x ^ 2 + ((Lop M.U) f) x ^ 2) * (8 * ∑ a, ((D a) f) x ^ 2)
      simp only [SF.add_ap, SF.sum_ap, SF.mul_ap, SF.smul_ap]
      --> ⊢ (∑ a, ((D a) f) x * ((D i) ((D a) f)) x + 2 * ((Lop M.U) f) x * ((D i) f) x) ^ 2 ≤ …
      have a : (∑ j, D j f x * D i (D j f) x) ^ 2 ≤ (∑ j, D j f x ^ 2) * ∑ j, ∑ i, D i (D j f) x ^ 2 :=
        (Finset.sum_mul_sq_le_sq_mul_sq _ _ _).trans (by gcongr with j; /-> j : ι;  a✝ : j ∈ Finset.univ  ⊢ ((D i) ((D j) f)) x ^ 2 ≤ ∑ i, ((D i) ((D j) f)) x ^ 2 -/ exact sum_sq_le (fun i => D i (D j f) x) i)
      linarith [mul_le_mul_of_nonneg_left (sum_sq_le (fun i => D i f x) i) (sq_nonneg (Lop M.U f x)),
        sq_nonneg (∑ j, D j f x * D i (D j f) x - 2 * Lop M.U f x * D i f x), sq_nonneg (∑ j, D j f x * D i (D j f) x)])
  --> i1 : Integrable (fun x => ∑ j, ∑ i, ((D i) ((D j) f)) x ^ 2 + ((Lop M.U) f) x ^ 2) M.μ
  --> le : ∫ (x : ι → ℝ), ∑ j, ∑ i, ((D i) ((D j) f)) x ^ 2 + ((Lop M.U) f) x ^ 2 ∂M.μ ≤ ∫ (x : ι → ℝ), 5 * ((Lop M.U) f) x ^ 2 - 2 * M.κ * ∑ a, ((D a) f) x ^ 2 ∂M.μ
  have h2 : ∀ j i, D i (D j f) ∈ L2 M.μ := fun j i => L2_le i1 fun x => le_add_of_le_of_nonneg
    ((sum_sq_le (fun i => D i (D j f) x) i).trans (Finset.single_le_sum (f := fun j => ∑ i, D i (D j f) x ^ 2)
      (fun _ _ => by positivity) (by simp))) (sq_nonneg _)
  rw [integral_add (integrable_finsetSum _ fun j _ => L2_sum (h2 j)) ig, integral_sub (ig.const_mul 5) ((L2_sum h).const_mul _),
    integral_const_mul, integral_const_mul, integral_finsetSum _ fun j _ => L2_sum (h2 j),
    integral_finsetSum _ fun j _ => L2_iff.1 (h j)] at le
  --> le : ∑ i, ∫ (a : ι → ℝ), ∑ a_1, ((D a_1) ((D i) f)) a ^ 2 ∂M.μ + ∫ (a : ι → ℝ), ((Lop M.U) f) a ^ 2 ∂M.μ ≤ 5 * ∫ (a : ι → ℝ), ((Lop M.U) f) a ^ 2 ∂M.μ - 2 * M.κ * ∑ i, ∫ (a : ι → ℝ), ((D i) f) a ^ 2 ∂M.μ
  have p : ∑ j, 2 * Δ * (M.Ex (D j f * D j f) - 4 * M.cv (co j) (Lop M.U f) ^ 2) ≤ ∑ j, ∫ x, ∑ i, D i (D j f) x ^ 2 ∂M.μ :=
    Finset.sum_le_sum fun j _ => by
      --> j : ι;  x✝ : j ∈ Finset.univ
      --> ⊢ 2 * Δ * (M.Ex ((D j) f * (D j) f) - 4 * (M.cv (co j)) ((Lop M.U) f) ^ 2) ≤ ∫ (x : ι → ℝ), ∑ i, ((D i) ((D j) f)) x ^ 2 ∂M.μ
      have := P j ⟨h j, h2 j⟩
      --> this : Δ * (M.cv ((D j) f)) ((D j) f) ≤ M.en ((D j) f) ((D j) f)
      rw [integral_finsetSum _ fun i _ => L2_iff.1 (h2 j i), M.green_co hf]
      --> ⊢ 2 * Δ * (M.Ex ((D j) f * (D j) f) - 4 * (M.Ex ((D j) f) / 2) ^ 2) ≤ ∑ i, ∫ (a : ι → ℝ), ((D i) ((D j) f)) a ^ 2 ∂M.μ
      simp only [en, cv_eq, fun i => M.Ex_mul (h2 j i) (h2 j i), sq] at this ⊢; /-> this : Δ * (M.Ex ((D j) f * (D j) f) - M.Ex ((D j) f) * M.Ex ((D j) f)) ≤ (∑ x, ∫ (x_1 : ι → ℝ), ((D x) ((D j) f)) x_1 * ((D x) ((D j) f)) x_1 ∂M.μ) / 2  ⊢ 2 * Δ * (M.Ex ((D j) f * (D j) f) - 4 * (M.Ex ((D j) f) / 2 * (M.Ex ((D j) f) / 2))) ≤ ∑ x, ∫ (a : ι → ℝ), ((D x) ((D j) f)) a * ((D x) ((D j) f)) a ∂M.μ -/ linarith
  simp only [← Finset.mul_sum, Finset.sum_sub_distrib] at p
  --> p : 2 * Δ * (∑ x, M.Ex ((D x) f * (D x) f) - 4 * ∑ i, (M.cv (co i)) ((Lop M.U) f) ^ 2) ≤ …
  rw [M.green (M.dom_H1 hf) hf, M.cv_eq (Lop M.U f), M.Ex_Lop hf, M.Ex_mul hf.2 hf.2, en]
  --> ⊢ (Δ + M.κ) * ((∑ i, M.Ex ((D i) f * (D i) f)) / 2) ≤ ∫ (x : ι → ℝ), ((Lop M.U) f) x * ((Lop M.U) f) x ∂M.μ - 0 * 0 + …
  simp only [fun i => M.Ex_mul (h i) (h i), sq] at le p ⊢; linarith

lemma unique {U' : SF ι} (ric : ∀ x, Lap U' x = ∑ i, D i U' x ^ 2 - 2 * (M.V x - M.E))
    (n : ∫ x, Real.exp (-U' x) ^ 2 = 1) (h0 : U' 0 = M.U 0) : U' = M.U := by
  let f := M.U.exp * (-U').exp
  have l2 : f ∈ L2 M.μ := M.L2_flat.2 (by rw [ψ_inv]; /-> ⊢ (-U').exp ∈ L2 volume -/ exact L2_iff.2 (integrable_of_integral_eq_one n))
  have e : Lop M.U f = 0 := by
    ext x
    --> x : ι → ℝ  ⊢ ((Lop M.U) f) x = 0 x
    have := M.transform f x
    --> this : ((Hop M.V) (M.ψ * f)) x = M.ψ x * (((Lop M.U) f) x + M.E * f x)
    have k : M.ψ x * f x = Real.exp (-U' x) := congrArg (· x) (M.ψ_inv (-U').exp)
    rw [ψ_inv, Hop_ap, Lap_exp, mul_add _ _ (M.E * _), mul_left_comm _ M.E, k] at this
    --> this : M.V x * (-U').exp x - 1 / 2 * (Real.exp ((-U') x) * (∑ i, ((D i) (-U')) x ^ 2 + (Lap (-U')) x)) = M.ψ x * ((Lop M.U) f) x + M.E * Real.exp (-U' x)
    apply mul_left_cancel₀ (show M.ψ x ≠ 0 from Real.exp_ne_zero _)
    --> ⊢ M.ψ x * ((Lop M.U) f) x = M.ψ x * 0 x
    simp only [map_neg, SF.neg_ap, ric, SF.exp_ap, neg_sq, SF.zero_ap] at this ⊢; /-> this : M.V x * Real.exp (-U' x) - 1 / 2 * (Real.exp (-U' x) * (∑ x_1, ((D x_1) U') x ^ 2 + -(∑ x_1, ((D x_1) U') x ^ 2 - 2 * (M.V x - M.E)))) = …  ⊢ M.ψ x * ((Lop M.U) f) x = M.ψ x * 0 -/ linarith
  have s : M.Sol 0 f 0 := ⟨⟨l2, show Lop M.U f ∈ L2 M.μ from e ▸ zero_mem _⟩, 0, by simp [e]⟩
  ext x
  --> x : ι → ℝ  ⊢ U' x = M.U x
  have := lipschitz (s.lip le_rfl M.super_one le_rfl (by simp)) x
  --> this : |f x - f 0| ≤ ∑ i, 0 * 1 * |x i|
  simp [f, ← Real.exp_add, h0, sub_eq_zero] at this; /-> this : M.U x + -U' x = 0 -/ linarith

lemma even (hV : ∀ x, M.V (-x) = M.V x) (x) : M.U (-x) = M.U x := by
  let F : SF ι → SF ι := fun f => SF.mk (fun x => f (-x)) (by fun_prop)
  have a : ∀ f x, F f x = f (-x) := fun _ _ => rfl
  have d : ∀ i f, D i (F f) = -F (D i f) := fun i f => by
    --> i : ι;  f : SF ι  ⊢ (D i) (F f) = -F ((D i) f)
    ext x; rw [D_lin (f := f) (-LinearMap.id) (a f)]; /-> ⊢ ∑ i_1, (-LinearMap.id) (Pi.single i 1) i_1 * ((D i_1) f) ((-LinearMap.id) x) = (-F ((D i) f)) x -/ simp [a, Pi.single_apply]
  exact congrArg (· x) (M.unique (U' := F M.U) (fun x => by simpa [Lap_ap, d, a, hV] using M.G.ric (-x))
    ((integral_neg_eq_self (fun x => Real.exp (-M.U x) ^ 2) _).trans M.G.norm) (by simp [a]))

end Model
end Gap
end

/-! On every ring the gap belongs to an isolated zero-momentum level with a finite spectral weight. -/
noncomputable section
namespace Gap
open MeasureTheory Filter Topology
variable {L : ℕ} [NeZero L] {m l z Δ : ℝ} {M : Model (ZMod L)} {f g : SF (ZMod L)}

attribute [local irreducible] Lop Lap
set_option maxHeartbeats 500000

structure IsRing (M : Model (ZMod L)) (m l : ℝ) : Prop where
  V : M.V = ringV m l L
  l0 : 0 ≤ l
  super : ∀ {k : ℝ} {w : ZMod L → ℝ}, (∀ i, 0 < w i) → (∀ i, w (i + 1) + w (i - 1) ≤ (M.κ ^ 2 + 2 - k ^ 2) * w i) → M.Super k w

lemma exists_ring {κ β : ℝ} (S : Stiff m l κ β) (hL : 2 ≤ L) : ∃ M : Model (ZMod L), IsRing M m l ∧ M.κ = κ := by
  obtain ⟨U, E, G⟩ := (ring_confines (m := m) (L := L) S.2.2.1).ground (by simpa)
  --> U : SF (ZMod L);  E : ℝ;  G : Ground (ringV m l L) U E
  obtain ⟨off, row⟩ := S.hessian G
  --> off : ∀ (x : ZMod L → ℝ) (i j : ZMod L), i ≠ j → ((D i) ((D j) U)) x ≤ 0
  --> row : ∀ (k : ℝ) (w : ZMod L → ℝ), (∀ (i : ZMod L), 0 < w i) → (∀ (i : ZMod L), w (i + 1) + w (i - 1) ≤ (κ ^ 2 + 2 - k ^ 2) * w i) → ∀ (x : ZMod L → ℝ) (i : ZMod L), k * w i ≤ ∑ j, ((D i) ((D j) U)) x * w j
  exact ⟨⟨_, U, E, κ, G, S.1, ring_pol, off, by simpa using row κ (fun _ => 1) (by simp) fun _ => by linarith⟩,
    ⟨rfl, S.2.2.1.le, fun a b => ⟨a, row _ _ a b⟩⟩, rfl⟩

/-- Changes the sign of the field. -/
def flp : SF (ZMod L) →ₐ[ℝ] SF (ZMod L) where
  toFun f := SF.mk (fun x => f (-x)) (by fun_prop)
  map_one' := rfl
  map_mul' _ _ := rfl
  map_zero' := rfl
  map_add' _ _ := rfl
  commutes' _ := rfl
lemma flp_ap (f : SF (ZMod L)) (x) : flp f x = f (-x) := rfl
lemma flp_co (i : ZMod L) : flp (co i) = -co i := rfl
lemma flp_D (i) (f : SF (ZMod L)) : flp (D i f) = -D i (flp f) := by
  ext x; rw [SF.neg_ap, D_lin (f := f) (-LinearMap.id) (flp_ap f)]; /-> x : ZMod L → ℝ  ⊢ (flp ((D i) f)) x = -∑ i_1, (-LinearMap.id) (Pi.single i 1) i_1 * ((D i_1) f) ((-LinearMap.id) x) -/ simp [flp_ap, Pi.single_apply]

def τ (a : ZMod L) : SF (ZMod L) →ₐ[ℝ] SF (ZMod L) := pull (· + a)
lemma τ_ap (a) (f : SF (ZMod L)) (x) : τ a f x = f fun i => x (i + a) := rfl
@[simp] lemma τ_co (a i : ZMod L) : τ a (co i) = co (i + a) := rfl
lemma τ_τ (a b) (f : SF (ZMod L)) : τ a (τ b f) = τ (b + a) f := by ext x; /-> x : ZMod L → ℝ  ⊢ ((τ a) ((τ b) f)) x = ((τ (b + a)) f) x -/ simp [τ_ap, add_assoc]
lemma τ_D (a i) (f : SF (ZMod L)) : τ a (D i f) = D (i + a) (τ a f) := (D_pull (add_left_injective a) f i).symm
lemma sum_add {α} [AddCommMonoid α] (a : ZMod L) (f : ZMod L → α) : ∑ i, f (i + a) = ∑ i, f i :=
  Equiv.sum_comp (Equiv.addRight a) f
lemma τ_Lap (a) (f : SF (ZMod L)) : τ a (Lap f) = Lap (τ a f) := by
  simp only [Lap_eq, map_sum, τ_D]; /-> ⊢ ∑ x, (D (x + a)) ((D (x + a)) ((τ a) f)) = ∑ i, (D i) ((D i) ((τ a) f)) -/ exact sum_add a fun i => D i (D i (τ a f))
lemma τ_V (a) : τ a (ringV m l L) = ringV m l L := by
  conv_rhs => rw [ringV, ← sum_add a]
  --> ⊢ (τ a) (ringV m l L) = ∑ i, ((m / 2 + 1) • co (i + a) ^ 2 + (l / 4) • co (i + a) ^ 4 - co (i + a) * co (i + a + 1))
  simp only [ringV, map_sum, map_sub, map_add, map_smul, map_pow, map_mul, τ_co, add_right_comm _ (1 : ZMod L)]
lemma τ_flat (a : ZMod L) (F : (ZMod L → ℝ) → ℝ) : (Integrable F → Integrable fun x : ZMod L → ℝ => F fun i => x (i + a)) ∧
    ∫ x : ZMod L → ℝ, F (fun i => x (i + a)) = ∫ x, F x := by
  have := volume_preserving_arrowCongr' (Equiv.addRight a).symm (MeasurableEquiv.refl ℝ) (MeasurePreserving.id _)
  --> this : MeasurePreserving (⇑(MeasurableEquiv.arrowCongr' (Equiv.symm (Equiv.addRight a)) (MeasurableEquiv.refl ℝ))) volume volume
  exact ⟨this.integrable_comp_of_integrable, this.integral_comp' F⟩

def Invt (L : ℕ) [NeZero L] : Submodule ℝ (SF (ZMod L)) where
  carrier := {f | ∀ a, τ a f = f}
  add_mem' h k a := by rw [map_add, h a, k a]
  zero_mem' a := map_zero _
  smul_mem' c f h a := by rw [map_smul, h a]
def Φ : SF (ZMod L) := ∑ i, co i
lemma Φ_inv : Φ ∈ Invt L := fun a => by simp only [Φ, map_sum, τ_co]; /-> ⊢ ∑ x, co (x + a) = ∑ i, co i -/ exact sum_add a co
/-- The odd functions of zero momentum. -/
def Sect (L : ℕ) [NeZero L] : Submodule ℝ (SF (ZMod L)) where
  carrier := {f | f ∈ Invt L ∧ flp f = -f}
  add_mem' h k := ⟨add_mem h.1 k.1, by rw [map_add, h.2, k.2, neg_add]⟩
  zero_mem' := ⟨zero_mem _, by simp⟩
  smul_mem' c f h := ⟨Submodule.smul_mem _ c h.1, by rw [map_smul, h.2, smul_neg]⟩
lemma Φ_sect : Φ ∈ Sect L := ⟨Φ_inv, by simp [Φ, flp_co]⟩
@[simp] lemma D_Φ (i : ZMod L) : D i Φ = 1 := by simp [Φ]
lemma Φ_dom (M : Model (ZMod L)) : Φ ∈ M.Dom := sum_mem fun i _ => M.co_dom i
lemma Φ_en (M : Model (ZMod L)) : M.cv Φ (Lop M.U Φ) = L / 2 := by
  rw [M.green (M.dom_H1 (Φ_dom M)) (Φ_dom M)]; /-> ⊢ M.en Φ Φ = ↑L / 2 -/ simp [Model.en]

namespace IsRing
variable (R : IsRing M m l)
include R

lemma even (x) : M.U (-x) = M.U x := M.even (fun x => by
  --> ⊢ M.V (-x) = M.V x
  simp only [R.V, ringV_ap]; exact Finset.sum_congr rfl fun i _ => by simp only [Pi.neg_apply]; ring) x
lemma U_inv (a) : τ a M.U = M.U := M.unique (fun x => by
  --> ⊢ (Lap ((τ a) M.U)) x = ∑ i, ((D i) ((τ a) M.U)) x ^ 2 - 2 * (M.V x - M.E)
  have v : M.V (fun i => x (i + a)) = M.V x := by rw [← τ_ap, R.V, τ_V]
  rw [← τ_Lap, τ_ap, M.G.ric, v, ← sum_add a fun i => D i (τ a M.U) x ^ 2]
  --> ⊢ ∑ i, (((D i) M.U) fun i => x (i + a)) ^ 2 - 2 * (M.V x - M.E) = ∑ i, ((D (i + a)) ((τ a) M.U)) x ^ 2 - 2 * (M.V x - M.E)
  simp only [← τ_D, τ_ap]) ((τ_flat a fun x => Real.exp (-M.U x) ^ 2).2.trans M.G.norm) rfl
lemma τ_Lop (a) (f) : τ a (Lop M.U f) = Lop M.U (τ a f) := by
  conv_rhs => rw [Lop_eq, ← sum_add a]
  --> ⊢ (τ a) ((Lop M.U) f) = ∑ i, ((D (i + a)) M.U * (D (i + a)) ((τ a) f) - (1 / 2) • (D (i + a)) ((D (i + a)) ((τ a) f)))
  simp only [Lop_eq, map_sum, map_sub, map_smul, map_mul, τ_D, R.U_inv]
lemma τ_Ex (a) (h : Integrable (fun x => f x) M.μ) : Integrable (fun x => τ a f x) M.μ ∧ M.Ex (τ a f) = M.Ex f := by
  have := τ_flat a fun x => Real.exp (-M.U x) ^ 2 * f x
  --> this : (Integrable (fun x => Real.exp (-M.U x) ^ 2 * f x) volume → Integrable (fun x => Real.exp (-M.U fun i => x (i + a)) ^ 2 * f fun i => x (i + a)) volume) ∧ (∫ (x : ZMod L → ℝ), Real.exp (-M.U fun i => x (i + a)) ^ 2 * f fun i => x (i + a)) = ∫ (x : ZMod L → ℝ), Real.exp (-M.U x) ^ 2 * f x
  simp only [← τ_ap, R.U_inv, ← meas_integrable, ← meas_int] at this
  --> this : (Integrable (⇑f) (meas M.U) → Integrable (⇑((τ a) f)) (meas M.U)) ∧ ∫ (x : ZMod L → ℝ), ((τ a) f) x ∂meas M.U = ∫ (x : ZMod L → ℝ), f x ∂meas M.U
  exact ⟨this.1 h, by rw [M.Ex_eq h, M.Ex_eq (this.1 h)]; /-> ⊢ ∫ (x : ZMod L → ℝ), ((τ a) f) x ∂M.μ = ∫ (x : ZMod L → ℝ), f x ∂M.μ -/ exact this.2⟩
lemma τ_L2 (a) (h : f ∈ L2 M.μ) : τ a f ∈ L2 M.μ := L2_iff.2 (by
  --> ⊢ Integrable (fun x => ((τ a) f) x ^ 2) M.μ
  simpa only [map_mul, SF.mul_ap, sq] using (R.τ_Ex a (f := f * f) (L2_mul h h)).1)

lemma sol_avg (z0 : 0 ≤ z) (h : g ∈ L2 M.μ) (hg : g ∈ Invt L) : ∃ f ∈ Invt L, M.Sol z f g := by
  obtain ⟨f, d, c, e⟩ := M.sol_exists z0 h
  --> f : SF (ZMod L);  d : f ∈ M.Dom;  c : ℝ;  e : (Lop M.U) f = g - z • f + c • 1
  refine ⟨(L : ℝ)⁻¹ • ∑ a, τ a f, Submodule.smul_mem _ _ fun a => ?_, Submodule.smul_mem _ _ (sum_mem fun a _ =>
    ⟨R.τ_L2 a d.1, show Lop M.U _ ∈ L2 M.μ from R.τ_Lop a f ▸ R.τ_L2 a d.2⟩), c, ?_⟩
  --> a : ZMod L  ⊢ (τ a) (∑ a, (τ a) f) = ∑ a, (τ a) f
  · simp only [map_sum, τ_τ]; /-> ⊢ ∑ x, (τ (x + a)) f = ∑ a, (τ a) f -/ exact sum_add a (τ · f)
  --> ⊢ (Lop M.U) ((↑L)⁻¹ • ∑ a, (τ a) f) = g - z • (↑L)⁻¹ • ∑ a, (τ a) f + c • 1
  · have := NeZero.ne (L : ℝ)
    --> this : ↑L ≠ 0
    ext x
    --> x : ZMod L → ℝ  ⊢ ((Lop M.U) ((↑L)⁻¹ • ∑ a, (τ a) f)) x = (g - z • (↑L)⁻¹ • ∑ a, (τ a) f + c • 1) x
    simp only [map_smul, map_sum, ← R.τ_Lop, e, map_add, map_sub, map_one, hg _, SF.smul_ap, SF.sum_ap, SF.add_ap, SF.sub_ap]
    --> ⊢ (↑L)⁻¹ * ∑ a, (g x - z * ((τ a) f) x + c * 1 x) = g x - z * ((↑L)⁻¹ * ∑ a, ((τ a) f) x) + c * 1 x
    simp [Finset.sum_add_distrib, ← Finset.mul_sum]; /-> ⊢ (↑L)⁻¹ * (↑L * g x - z * ∑ i, ((τ i) f) x + ↑L * c) = g x - z * ((↑L)⁻¹ * ∑ i, ((τ i) f) x) + c -/ field_simp

lemma flp_Lop (f) : flp (Lop M.U f) = Lop M.U (flp f) := by
  simp only [Lop_eq, map_sum, map_sub, map_smul, map_mul, flp_D, show flp M.U = M.U from SF.ext R.even, map_neg, neg_neg, neg_mul_neg]
lemma flp_Ex (h : Integrable (fun x => f x) M.μ) : Integrable (fun x => flp f x) M.μ ∧ M.Ex (flp f) = M.Ex f := by
  have i : Integrable (fun x => flp f x) M.μ :=
    (meas_integrable _ _).2 (by simpa only [R.even, flp_ap] using ((meas_integrable _ _).1 h).comp_neg)
  refine ⟨i, ?_⟩
  --> ⊢ M.Ex (flp f) = M.Ex f
  rw [M.Ex_eq h, M.Ex_eq i, M.int_eq, M.int_eq, ← integral_neg_eq_self]
  --> ⊢ ∫ (x : ZMod L → ℝ), M.ψ (-x) ^ 2 * (flp f) (-x) = ∫ (x : ZMod L → ℝ), M.ψ x ^ 2 * f x
  simp only [Model.ψ, SF.exp_ap, SF.neg_ap, R.even, flp_ap, neg_neg]
lemma flp_L2 (h : f ∈ L2 M.μ) : flp f ∈ L2 M.μ := L2_iff.2 (by
  --> ⊢ Integrable (fun x => (flp f) x ^ 2) M.μ
  simpa only [map_mul, SF.mul_ap, sq] using (R.flp_Ex (f := f * f) (L2_mul h h)).1)
lemma Ex_co (i) : M.Ex (co i) = 0 := by
  have := (R.flp_Ex (M.pol_int (co_pol i))).2
  --> this : M.Ex (flp (co i)) = M.Ex (co i)
  rw [flp_co, map_neg] at this; /-> this : -M.Ex (co i) = M.Ex (co i) -/ linarith

lemma bochner_even (d : f ∈ M.Dom) (h : flp (Lop M.U f) = Lop M.U f) (P : M.Poin Δ) :
    (Δ + M.κ) * M.cv f (Lop M.U f) ≤ M.cv (Lop M.U f) (Lop M.U f) := by
  have z : ∀ g ∈ L2 M.μ, flp g = g → ∀ j, M.cv (co j) g = 0 := fun g l e j => by
    --> R : IsRing M m l✝;  g : SF (ZMod L);  l : g ∈ L2 M.μ;  e : flp g = g;  j : ZMod L
    --> ⊢ (M.cv (co j)) g = 0
    have := (R.flp_Ex (f := co j * g) (by simpa only [SF.mul_ap] using L2_mul (M.pol_L2 (co_pol j)) l)).2
    --> this : M.Ex (flp (co j * g)) = M.Ex (co j * g)
    rw [map_mul, flp_co, e, neg_mul, map_neg] at this
    --> this : -M.Ex (co j * g) = M.Ex (co j * g)
    rw [M.cv_eq, R.Ex_co]; /-> ⊢ M.Ex (co j * g) - 0 * M.Ex g = 0 -/ linarith
  simpa [z _ (M.dom_Lop d) h] using M.bochner (fun j => P _) d
lemma poin_even (P : M.Poin Δ) (Δ0 : 0 < Δ) (h : M.H1 g) (e : flp g = g) : (Δ + M.κ) * M.cv g g ≤ M.en g g := by
  obtain ⟨k, d, c, eq⟩ := M.sol_exists le_rfl h.1
  --> k : SF (ZMod L);  d : k ∈ M.Dom;  c : ℝ;  eq : (Lop M.U) k = g - 0 • k + c • 1
  have b := R.bochner_even d (by simp [eq, e]) P
  --> b : (Δ + M.κ) * (M.cv k) ((Lop M.U) k) ≤ (M.cv ((Lop M.U) k)) ((Lop M.U) k)
  have H := M.dom_H1 d
  --> H : M.H1 k
  have p := M.en_nonneg (f := g - (Δ + M.κ) • k) ⟨sub_mem h.1 (Submodule.smul_mem _ _ H.1), fun i => by
    --> i : ZMod L  ⊢ (D i) (g - (Δ + M.κ) • k) ∈ L2 M.μ
    rw [map_sub, map_smul]; /-> ⊢ (D i) g - (Δ + M.κ) • (D i) k ∈ L2 M.μ -/ exact sub_mem (h.2 i) (Submodule.smul_mem _ _ (H.2 i))⟩
  --> p : 0 ≤ M.en (g - (Δ + M.κ) • k) (g - (Δ + M.κ) • k)
  have x : ∀ t : ℝ, M.en (g - t • k) (g - t • k) = M.en g g - 2 * t * M.en g k + t ^ 2 * M.en k k := fun t => by
    --> t : ℝ  ⊢ M.en (g - t • k) (g - t • k) = M.en g g - 2 * t * M.en g k + t ^ 2 * M.en k k
    simp [Model.en, mul_sub, sub_mul, ← Finset.mul_sum, mul_comm (D _ k) (D _ g)]; /-> ⊢ (∑ x, M.Ex ((D x) g * (D x) g) - t * ∑ i, M.Ex ((D i) g * (D i) k) - (t * ∑ i, M.Ex ((D i) g * (D i) k) - t * (t * ∑ i, M.Ex ((D i) k * (D i) k)))) / 2 = (∑ i, M.Ex ((D i) g * (D i) g)) / 2 - 2 * t * ((∑ i, M.Ex ((D i) g * (D i) k)) / 2) + t ^ 2 * ((∑ i, M.Ex ((D i) k * (D i) k)) / 2) -/ ring
  rw [x, ← M.green h d, ← M.green H d] at p
  --> p : 0 ≤ M.en g g - 2 * (Δ + M.κ) * (M.cv g) ((Lop M.U) k) + (Δ + M.κ) ^ 2 * (M.cv k) ((Lop M.U) k)
  simp [eq] at p b
  --> p : 0 ≤ M.en g g - 2 * (Δ + M.κ) * (M.cv g) g + (Δ + M.κ) ^ 2 * (M.cv k) g
  --> b : (Δ + M.κ) * (M.cv k) g ≤ (M.cv g) g
  linarith [mul_le_mul_of_nonneg_left b (add_pos Δ0 M.κ0).le]

lemma sol_inv (z0 : 0 ≤ z) (h : g ∈ L2 M.μ) (hg : g ∈ Sect L) : ∃ f ∈ Sect L, M.Sol z f g := by
  obtain ⟨f, i, d, c, e⟩ := R.sol_avg z0 h hg.1
  --> f : SF (ZMod L);  i : f ∈ Invt L;  d : f ∈ M.Dom;  c : ℝ;  e : (Lop M.U) f = g - z • f + c • 1
  refine ⟨(1 / 2 : ℝ) • (f - flp f), Submodule.smul_mem _ _ ⟨sub_mem i fun a => congrArg flp (i a), by ext x; /-> x : ZMod L → ℝ  ⊢ (flp (f - flp f)) x = (-(f - flp f)) x -/ simp [flp_ap]⟩,
    Submodule.smul_mem _ _ (sub_mem d ⟨R.flp_L2 d.1, show Lop M.U _ ∈ L2 M.μ from R.flp_Lop f ▸ R.flp_L2 d.2⟩), 0, ?_⟩
  --> ⊢ (Lop M.U) ((1 / 2) • (f - flp f)) = g - z • (1 / 2) • (f - flp f) + 0 • 1
  simp only [map_smul, map_sub, ← R.flp_Lop, e, map_add, map_one, hg.2]; /-> ⊢ (1 / 2) • (g - z • f + c • 1 - (-g - z • flp f + c • 1)) = g - z • (1 / 2) • (f - flp f) + 0 • 1 -/ module

lemma seq_inv (z0 : 0 ≤ z) (c : ℝ) : ∃ u : ℕ → SF (ZMod L), u 0 = Φ ∧ (∀ n, u n ∈ M.Dom ∧ u n ∈ Sect L) ∧
    ∀ n, M.Sol z (u (n + 1)) (c • u n) :=
  Model.iterate (p := fun f => f ∈ M.Dom ∧ f ∈ Sect L) (r := fun f g => M.Sol z f (c • g)) (fun _ h =>
    (R.sol_inv z0 (Submodule.smul_mem _ c h.1.1) (Submodule.smul_mem _ c h.2)).imp fun _ h => ⟨⟨h.2.dom, h.1⟩, h.2⟩)
    ⟨Φ_dom M, Φ_sect⟩

lemma cv_co (h : g ∈ L2 M.μ) (hg : g ∈ Invt L) (j) : M.cv (co j) g = M.cv Φ g / L := by
  have : ∀ j, M.cv (co j) g = M.cv (co 0) g := fun j => by
    --> ⊢ (M.cv (co j)) g = (M.cv (co 0)) g
    have i : Integrable (fun x => (co 0 * g : SF (ZMod L)) x) M.μ := by
      simpa only [SF.mul_ap] using L2_mul (M.pol_L2 (co_pol 0)) h
    rw [M.cv_eq, M.cv_eq, ← (R.τ_Ex j i).2, ← (R.τ_Ex j (M.pol_int (co_pol 0))).2]
    --> ⊢ M.Ex (co j * g) - M.Ex (co j) * M.Ex g = M.Ex ((τ j) (co 0 * g)) - M.Ex ((τ j) (co 0)) * M.Ex g
    simp [hg j]
  generalize M.cv (co 0) g = c at this
  --> c : ℝ;  this : ∀ (j : ZMod L), (M.cv (co j)) g = c
  simp [Φ, this, NeZero.ne (L : ℝ)]

/-- Perron and Frobenius: the gap is attained at zero momentum. -/
lemma poin (Δ0 : 0 < Δ) (P : ∀ f ∈ M.Dom, f ∈ Sect L → Δ * M.cv f f ≤ M.cv f (Lop M.U f)) : M.Poin Δ := by
  refine M.poin_of_decay le_rfl Δ0 fun χ c A A0 hA => ?_
  --> χ : SF (ZMod L);  c : CS χ;  A : ℝ;  A0 : A ≥ 0
  --> hA : ∀ (i : ZMod L) (x : ZMod L → ℝ), |((D i) χ) x| ≤ A
  --> ⊢ ∃ u, u 0 = χ ∧ (∀ (n : ℕ), M.Sol 0 (u (n + 1)) ((0 + Δ) • u n)) ∧ ∃ C, ∀ (n : ℕ), (M.cv (u (n + 1))) (u (n + 1)) ≤ C
  rw [zero_add]
  --> ⊢ ∃ u, u 0 = χ ∧ (∀ (n : ℕ), M.Sol 0 (u (n + 1)) (Δ • u n)) ∧ ∃ C, ∀ (n : ℕ), (M.cv (u (n + 1))) (u (n + 1)) ≤ C
  obtain ⟨u, rfl, -, s⟩ := M.seq_exists le_rfl Δ c.L2
  --> u : ℕ → SF (ZMod L);  c : CS (u 0);  hA : ∀ (i : ZMod L) (x : ZMod L → ℝ), |((D i) (u 0)) x| ≤ A
  --> s : ∀ (n : ℕ), M.Sol 0 (u (n + 1)) (Δ • u n)
  --> ⊢ ∃ u_1, u_1 0 = u 0 ∧ (∀ (n : ℕ), M.Sol 0 (u_1 (n + 1)) (Δ • u_1 n)) ∧ ∃ C, ∀ (n : ℕ), (M.cv (u_1 (n + 1))) (u_1 (n + 1)) ≤ C
  obtain ⟨v, v0, hv, t⟩ := R.seq_inv le_rfl Δ
  --> v : ℕ → SF (ZMod L);  v0 : v 0 = Φ;  hv : ∀ (n : ℕ), v n ∈ M.Dom ∧ v n ∈ Sect L
  --> t : ∀ (n : ℕ), M.Sol 0 (v (n + 1)) (Δ • v n)
  have b : ∀ n i x, |D i (u n) x| ≤ (A • D i (v n)) x := fun n => by
    --> n : ℕ  ⊢ ∀ (i : ZMod L) (x : ZMod L → ℝ), |((D i) (u n)) x| ≤ (A • (D i) (v n)) x
    induction n with
    --> ⊢ ∀ (i : ZMod L) (x : ZMod L → ℝ), |((D i) (u 0)) x| ≤ (A • (D i) (v 0)) x
    | zero => simpa [v0] using hA
    | succ n ih =>
      --> ih : ∀ (i : ZMod L) (x : ZMod L → ℝ), |((D i) (u n)) x| ≤ (A • (D i) (v n)) x
      --> ⊢ ∀ (i : ZMod L) (x : ZMod L → ℝ), |((D i) (u (n + 1))) x| ≤ (A • (D i) (v (n + 1))) x
      refine (s n).bound le_rfl (fun i => Submodule.smul_mem _ _ ((M.dom_H1 (hv _).1).2 i)) fun i x => ?_
      --> i : ZMod L;  x : ZMod L → ℝ
      --> ⊢ |((D i) (Δ • u n)) x| ≤ ((Lop M.U) (A • (D i) (v (n + 1)))) x + ∑ j, ((D i) ((D j) M.U)) x * (A • (D j) (v (n + 1))) x + 0 * (A • (D i) (v (n + 1))) x
      have := (t n).grad i x
      --> this : ((Lop M.U) ((D i) (v (n + 1)))) x + ∑ j, ((D i) ((D j) M.U)) x * ((D j) (v (n + 1))) x + 0 * ((D i) (v (n + 1))) x = ((D i) (Δ • v n)) x
      have k := ih i x
      --> k : |((D i) (u n)) x| ≤ (A • (D i) (v n)) x
      simp [mul_left_comm _ A, ← Finset.mul_sum, abs_of_pos Δ0, ← mul_add] at this k ⊢
      --> k : |((D i) (u n)) x| ≤ A * ((D i) (v n)) x
      --> this : ((Lop M.U) ((D i) (v (n + 1)))) x + ∑ j, ((D i) ((D j) M.U)) x * ((D j) (v (n + 1))) x = Δ * ((D i) (v n)) x
      --> ⊢ Δ * |((D i) (u n)) x| ≤ A * (((Lop M.U) ((D i) (v (n + 1)))) x + ∑ i_1, ((D i) ((D i_1) M.U)) x * ((D i_1) (v (n + 1))) x)
      rw [this]; /-> ⊢ Δ * |((D i) (u n)) x| ≤ A * (Δ * ((D i) (v n)) x) -/ nlinarith
  have d : ∀ n, M.cv (v n) (v n) ≤ M.cv Φ Φ := fun n => by
    --> n : ℕ  ⊢ (M.cv (v n)) (v n) ≤ (M.cv Φ) Φ
    induction n with
    --> ⊢ (M.cv (v 0)) (v 0) ≤ (M.cv Φ) Φ
    | zero => rw [v0]
    | succ n ih =>
      --> ih : (M.cv (v n)) (v n) ≤ (M.cv Φ) Φ  ⊢ (M.cv (v (n + 1))) (v (n + 1)) ≤ (M.cv Φ) Φ
      have := (t n).est (P _ (hv _).1 (hv _).2) (by linarith)
      --> this : (0 + Δ) ^ 2 * (M.cv (v (n + 1))) (v (n + 1)) ≤ (M.cv (Δ • v n)) (Δ • v n)
      simp at this
      --> this : Δ ^ 2 * (M.cv (v (n + 1))) (v (n + 1)) ≤ Δ * (Δ * (M.cv (v n)) (v n))
      exact le_trans (le_of_mul_le_mul_left (by linarith) (pow_pos Δ0 2)) ih
  refine ⟨u, rfl, s, A ^ 2 * (Δ * M.cv Φ Φ) / M.κ, fun n => (le_div_iff₀' M.κ0).2 ((M.poin _ (M.dom_H1 (s n).dom)).trans ?_)⟩
  --> n : ℕ  ⊢ M.en (u (n + 1)) (u (n + 1)) ≤ A ^ 2 * (Δ * (M.cv Φ) Φ)
  have h := M.dom_H1 (t n).dom
  --> h : M.H1 (v (n + 1))
  refine le_trans (b := A ^ 2 * M.en (v (n + 1)) (v (n + 1))) ?_ ?_
  --> ⊢ M.en (u (n + 1)) (u (n + 1)) ≤ A ^ 2 * M.en (v (n + 1)) (v (n + 1))
  · simp only [Model.en, ← mul_div_assoc, Finset.mul_sum]
    --> ⊢ (∑ i, M.Ex ((D i) (u (n + 1)) * (D i) (u (n + 1)))) / 2 ≤ (∑ i, A ^ 2 * M.Ex ((D i) (v (n + 1)) * (D i) (v (n + 1)))) / 2
    gcongr with i
    --> i : ZMod L;  a✝ : i ∈ Finset.univ
    --> ⊢ M.Ex ((D i) (u (n + 1)) * (D i) (u (n + 1))) ≤ A ^ 2 * M.Ex ((D i) (v (n + 1)) * (D i) (v (n + 1)))
    rw [← smul_eq_mul (A ^ 2), ← map_smul]
    --> ⊢ M.Ex ((D i) (u (n + 1)) * (D i) (u (n + 1))) ≤ M.Ex (A ^ 2 • ((D i) (v (n + 1)) * (D i) (v (n + 1))))
    refine M.Ex_sq_le (g := A ^ 2 • (_ * _)) ((L2_mul (h.2 i) (h.2 i)).const_mul _) fun x => ?_
    --> x : ZMod L → ℝ  ⊢ ((D i) (u (n + 1))) x ^ 2 ≤ (A ^ 2 • ((D i) (v (n + 1)) * (D i) (v (n + 1)))) x
    have := sq_le_sq.2 ((b (n + 1) i x).trans (le_abs_self _))
    --> this : ((D i) (u (n + 1))) x ^ 2 ≤ (A • (D i) (v (n + 1))) x ^ 2
    simp at this ⊢; /-> this : ((D i) (u (n + 1))) x ^ 2 ≤ (A * ((D i) (v (n + 1))) x) ^ 2  ⊢ ((D i) (u (n + 1))) x ^ 2 ≤ A ^ 2 * (((D i) (v (n + 1))) x * ((D i) (v (n + 1))) x) -/ linarith
  --> ⊢ A ^ 2 * M.en (v (n + 1)) (v (n + 1)) ≤ A ^ 2 * (Δ * (M.cv Φ) Φ)
  · gcongr
    --> ⊢ M.en (v (n + 1)) (v (n + 1)) ≤ Δ * (M.cv Φ) Φ
    obtain ⟨c, e⟩ := (t n).eq
    --> c : ℝ;  e : (Lop M.U) (v (n + 1)) = Δ • v n - 0 • v (n + 1) + c • 1
    have := M.cv_nonneg (sub_mem (hv (n + 1)).1 (hv n).1).1
    --> this : 0 ≤ (M.cv (v (n + 1) - v n)) (v (n + 1) - v n)
    rw [← M.green h (t n).dom, e]
    --> ⊢ (M.cv (v (n + 1))) (Δ • v n - 0 • v (n + 1) + c • 1) ≤ Δ * (M.cv Φ) Φ
    simp [M.cv_comm (v n) (v (n + 1))] at this ⊢
    --> this : (M.cv (v (n + 1))) (v n) ≤ (M.cv (v (n + 1))) (v (n + 1)) - (M.cv (v (n + 1))) (v n) + (M.cv (v n)) (v n)
    --> ⊢ Δ * (M.cv (v (n + 1))) (v n) ≤ Δ * (M.cv Φ) Φ
    gcongr _ * ?_; /-> ⊢ (M.cv (v (n + 1))) (v n) ≤ (M.cv Φ) Φ -/ linarith [d n, d (n + 1)]

end IsRing

/-- `ℓ` is the overlap with the first excited state. -/
structure Spec (M : Model (ZMod L)) (Δ : ℝ) (ℓ : SF (ZMod L) →ₗ[ℝ] ℝ) : Prop where
  ge : M.κ ≤ Δ
  poin : M.Poin Δ
  sharp : ∀ b > Δ, ∃ f, M.H1 f ∧ M.en f f < b * M.cv f f
  bessel : ∀ g ∈ L2 M.μ, ℓ g ^ 2 ≤ M.cv g g
  eigen : ∀ f ∈ M.Dom, ℓ (Lop M.U f) = Δ * ℓ f
  upper : ∀ f ∈ M.Dom, f ∈ Sect L → (Δ + 2 * M.κ) * M.cv f f - 2 * M.κ * ℓ f ^ 2 ≤ M.cv f (Lop M.U f)
  weight : M.κ * L ≤ 2 * Δ ^ 2 * ℓ Φ ^ 2

theorem IsRing.spec (R : IsRing M m l) : ∃ Δ ℓ, Spec M Δ ℓ := by
  have L0 : (0 : ℝ) < L := by exact_mod_cast NeZero.pos L
  let S := (fun f => M.cv f (Lop M.U f) / M.cv f f) '' {f | f ∈ M.Dom ∧ f ∈ Sect L ∧ 0 < M.cv f f}
  have ne : S.Nonempty := ⟨_, Φ, ⟨Φ_dom M, Φ_sect, (M.cv_nonneg (Φ_dom M).1).lt_of_ne' fun h => by
    --> h : (M.cv Φ) Φ = 0  ⊢ False
    have := M.cv_cs (Φ_dom M).1 (M.dom_Lop (Φ_dom M))
    --> this : (M.cv Φ) ((Lop M.U) Φ) ^ 2 ≤ (M.cv Φ) Φ * (M.cv ((Lop M.U) Φ)) ((Lop M.U) Φ)
    rw [h, Φ_en] at this; nlinarith⟩, rfl⟩
  have lb : M.κ ∈ lowerBounds S := by rintro _ ⟨f, h, rfl⟩; /-> f : SF (ZMod L);  h : f ∈ {f | f ∈ M.Dom ∧ f ∈ Sect L ∧ 0 < (M.cv f) f}  ⊢ M.κ ≤ (fun f => (M.cv f) ((Lop M.U) f) / (M.cv f) f) f -/ exact (le_div_iff₀ h.2.2).2 (M.poin.dom h.1)
  set Δ := sInf S
  have ge : M.κ ≤ Δ := le_csInf ne lb
  have Δ0 := M.κ0.trans_le ge
  --> Δ0 : 0 < Δ
  have P : M.Poin Δ := R.poin Δ0 fun f d i => by
    --> f : SF (ZMod L);  d : f ∈ M.Dom;  i : f ∈ Sect L  ⊢ Δ * (M.cv f) f ≤ (M.cv f) ((Lop M.U) f)
    rcases (M.cv_nonneg d.1).eq_or_lt with e | e
    --> e : 0 = (M.cv f) f
    · rw [← e, mul_zero]; /-> ⊢ 0 ≤ (M.cv f) ((Lop M.U) f) -/ exact M.Lop_nonneg d
    --> e : 0 < (M.cv f) f
    · exact (le_div_iff₀ e).1 (csInf_le ⟨_, lb⟩ ⟨f, ⟨d, i, e⟩, rfl⟩)
  have sh : ∀ b > Δ, ∃ f, f ∈ M.Dom ∧ f ∈ Sect L ∧ M.cv f f = 1 ∧ M.cv f (Lop M.U f) < b := fun b hb => by
    --> b : ℝ;  hb : b > Δ  ⊢ ∃ f ∈ M.Dom, f ∈ Sect L ∧ (M.cv f) f = 1 ∧ (M.cv f) ((Lop M.U) f) < b
    obtain ⟨_, ⟨f, ⟨d, i, p⟩, rfl⟩, h⟩ := exists_lt_of_csInf_lt ne hb
    --> f : SF (ZMod L);  d : f ∈ M.Dom;  i : f ∈ Sect L;  p : 0 < (M.cv f) f
    --> h : (fun f => (M.cv f) ((Lop M.U) f) / (M.cv f) f) f < b
    refine ⟨(√(M.cv f f))⁻¹ • f, Submodule.smul_mem _ _ d, Submodule.smul_mem _ _ i, ?_⟩
    --> ⊢ (M.cv ((√((M.cv f) f))⁻¹ • f)) ((√((M.cv f) f))⁻¹ • f) = 1 ∧ (M.cv ((√((M.cv f) f))⁻¹ • f)) ((Lop M.U) ((√((M.cv f) f))⁻¹ • f)) < b
    simp only [map_smul, LinearMap.smul_apply, smul_eq_mul, ← mul_assoc, ← mul_inv, Real.mul_self_sqrt p.le]
    --> ⊢ ((M.cv f) f)⁻¹ * (M.cv f) f = 1 ∧ ((M.cv f) f)⁻¹ * (M.cv f) ((Lop M.U) f) < b
    exact ⟨inv_mul_cancel₀ p.ne', by rwa [inv_mul_eq_div]⟩
  clear_value Δ
  obtain ⟨δ, -, δ0, tδ⟩ := exists_seq_strictAnti_tendsto (0 : ℝ)
  --> δ : ℕ → ℝ;  δ0 : ∀ (n : ℕ), 0 < δ n;  tδ : Tendsto δ atTop (𝓝 0)
  choose u d i n1 n2 using fun n => sh (Δ + δ n) (by linarith [δ0 n])
  --> u : ℕ → SF (ZMod L);  d : ∀ (n : ℕ), u n ∈ M.Dom;  i : ∀ (n : ℕ), u n ∈ Sect L
  --> n1 : ∀ (n : ℕ), (M.cv (u n)) (u n) = 1;  n2 : ∀ (n : ℕ), (M.cv (u n)) ((Lop M.U) (u n)) < Δ + δ n
  have cs : ∀ n, ∀ g ∈ L2 M.μ, M.cv (u n) g ^ 2 ≤ M.cv g g := fun n g h => by simpa [n1] using M.cv_cs (d n).1 h
  obtain ⟨F, ℓ', _, hF, hℓ⟩ := weak_limit (W := L2 M.μ) (fun n => M.cv (u n) ∘ₗ (L2 M.μ).subtype)
    fun w => ⟨_, fun n => cs n w.1 w.2⟩
  --> F : Filter ℕ;  ℓ' : ↥(L2 M.μ) →ₗ[ℝ] ℝ;  left✝ : F.NeBot;  hF : F ≤ atTop
  --> hℓ : ∀ (w : ↥(L2 M.μ)), Tendsto (fun n => (M.cv (u n) ∘ₗ (L2 M.μ).subtype) w) F (𝓝 (ℓ' w))
  obtain ⟨ℓ, rfl⟩ := ℓ'.exists_extend
  --> ℓ : SF (ZMod L) →ₗ[ℝ] ℝ
  --> hℓ : ∀ (w : ↥(L2 M.μ)), Tendsto (fun n => (M.cv (u n) ∘ₗ (L2 M.μ).subtype) w) F (𝓝 ((ℓ ∘ₗ (L2 M.μ).subtype) w))
  have lim : ∀ {g}, g ∈ L2 M.μ → Tendsto (fun n => M.cv (u n) g) F (𝓝 (ℓ g)) := fun h => hℓ ⟨_, h⟩
  replace tδ := tδ.mono_left hF
  --> tδ : Tendsto δ F (𝓝 0)
  have bessel : ∀ g ∈ L2 M.μ, ℓ g ^ 2 ≤ M.cv g g := fun g h => le_of_tendsto' ((lim h).pow 2) fun n => cs n g h
  have l1 : ℓ 1 = 0 := by simpa using bessel 1 M.one_L2
  have eigen : ∀ f ∈ M.Dom, ℓ (Lop M.U f) = Δ * ℓ f := fun f h => by
    --> f : SF (ZMod L);  h : f ∈ M.Dom  ⊢ ℓ ((Lop M.U) f) = Δ * ℓ f
    have := discrim_le_zero (a := M.cv f (Lop M.U f) - Δ * M.cv f f) (b := 2 * (ℓ (Lop M.U f) - Δ * ℓ f)) (c := 0) fun t =>
      ge_of_tendsto' ((((((lim (M.dom_Lop h)).sub ((lim h.1).const_mul Δ)).const_mul 2).mul_const t).const_add _).add tδ) fun n => by
        --> t : ℝ;  n : ℕ
        --> ⊢ 0 ≤ ((M.cv f) ((Lop M.U) f) - Δ * (M.cv f) f) * (t * t) + 2 * ((M.cv (u n)) ((Lop M.U) f) - Δ * (M.cv (u n)) f) * t + δ n
        have := P.dom (add_mem (d n) (Submodule.smul_mem _ t h))
        --> this : Δ * (M.cv (u n + t • f)) (u n + t • f) ≤ (M.cv (u n + t • f)) ((Lop M.U) (u n + t • f))
        simp [M.Lop_symm h (d n), M.cv_comm f (u n), n1] at this; /-> this : Δ * (1 + t * (M.cv (u n)) f + t * ((M.cv (u n)) f + t * (M.cv f) f)) ≤ (M.cv (u n)) ((Lop M.U) (u n)) + t * (M.cv (u n)) ((Lop M.U) f) + t * ((M.cv (u n)) ((Lop M.U) f) + t * (M.cv f) ((Lop M.U) f)) -/ linarith [n2 n]
    --> this : discrim ((M.cv f) ((Lop M.U) f) - Δ * (M.cv f) f) (2 * (ℓ ((Lop M.U) f) - Δ * ℓ f)) 0 ≤ 0
    simpa [discrim, sub_eq_zero] using this
  have key : ∀ f ∈ M.Dom, f ∈ Sect L → ∀ t : ℝ, (Δ + 2 * M.κ) * M.cv f (Lop M.U f) - M.cv (Lop M.U f) (Lop M.U f) +
      2 * t * Δ * ((Δ + 2 * M.κ) * ℓ f - ℓ (Lop M.U f)) + t ^ 2 * (2 * M.κ * Δ - (Δ + 2 * M.κ) * 0) ≤
      2 * (Δ + M.κ) / L * (M.cv Φ (Lop M.U f) + t * Δ * ℓ Φ) ^ 2 := fun f h hi t => by
    --> f : SF (ZMod L);  h : f ∈ M.Dom;  hi : f ∈ Sect L;  t : ℝ
    --> ⊢ (Δ + 2 * M.κ) * (M.cv f) ((Lop M.U) f) - (M.cv ((Lop M.U) f)) ((Lop M.U) f) + 2 * t * Δ * ((Δ + 2 * M.κ) * ℓ f - ℓ ((Lop M.U) f)) + t ^ 2 * (2 * M.κ * Δ - (Δ + 2 * M.κ) * 0) ≤ 2 * (Δ + M.κ) / ↑L * ((M.cv Φ) ((Lop M.U) f) + t * Δ * ℓ Φ) ^ 2
    refine le_of_tendsto_of_tendsto' ((((((lim h.1).const_mul _).sub (lim (M.dom_Lop h))).const_mul _).const_add _).add
      (((tδ.const_mul _).const_sub _).const_mul _)) (((((lim (Φ_dom M).1).const_mul _).const_add _).pow 2).const_mul _) fun n => ?_
    --> n : ℕ
    --> ⊢ … + 2 * t * Δ * ((Δ + 2 * M.κ) * (M.cv (u n)) f - (M.cv (u n)) ((Lop M.U) f)) + t ^ 2 * (2 * M.κ * Δ - (Δ + 2 * M.κ) * δ n) ≤ 2 * (Δ + M.κ) / ↑L * ((M.cv Φ) ((Lop M.U) f) + t * Δ * (M.cv (u n)) Φ) ^ 2
    obtain ⟨k, ki, kd, c, e⟩ := R.sol_inv le_rfl (Submodule.smul_mem _ Δ (d n).1) (Submodule.smul_mem _ Δ (i n))
    --> k : SF (ZMod L);  ki : k ∈ Sect L;  kd : k ∈ M.Dom;  c : ℝ;  e : (Lop M.U) k = Δ • u n - 0 • k + c • 1
    have fd := add_mem h (Submodule.smul_mem _ t kd)
    --> fd : f + t • k ∈ M.Dom
    have fs := add_mem hi (Submodule.smul_mem _ t ki)
    --> fs : f + t • k ∈ Sect L
    have b := M.bochner (fun j h => R.poin_even P Δ0 h (by rw [flp_D, fs.2, map_neg, neg_neg])) fd
    --> b : (Δ + M.κ + M.κ) * (M.cv (f + t • k)) ((Lop M.U) (f + t • k)) ≤ (M.cv ((Lop M.U) (f + t • k))) ((Lop M.U) (f + t • k)) + 2 * (Δ + M.κ) * ∑ j, (M.cv (co j)) ((Lop M.U) (f + t • k)) ^ 2
    simp only [R.cv_co (M.dom_Lop fd) fun a => by rw [R.τ_Lop, fs.1 a]] at b
    --> b : … ≤ … + 2 * (Δ + M.κ) * ∑ x, ((M.cv Φ) ((Lop M.U) (f + t • k)) / ↑L) ^ 2
    rw [show ∀ y : ℝ, 2 * (Δ + M.κ) * ∑ _j : ZMod L, (y / L) ^ 2 = 2 * (Δ + M.κ) / L * y ^ 2 from fun y => by simp; field_simp] at b
    --> b : … ≤ … + 2 * (Δ + M.κ) / ↑L * (M.cv Φ) ((Lop M.U) (f + t • k)) ^ 2
    have p := M.Lop_nonneg (sub_mem kd (d n))
    --> p : 0 ≤ (M.cv (k - u n)) ((Lop M.U) (k - u n))
    simp only [map_add, map_sub, map_smul, LinearMap.add_apply, LinearMap.sub_apply, LinearMap.smul_apply,
      M.Lop_symm kd h, M.Lop_symm kd (d n)] at b p
    --> b : (Δ + M.κ + M.κ) * ((M.cv f) ((Lop M.U) f) + t • (M.cv f) ((Lop M.U) k) + t • ((M.cv f) ((Lop M.U) k) + t • (M.cv k) ((Lop M.U) k))) ≤ (M.cv ((Lop M.U) f)) ((Lop M.U) f) + t • (M.cv ((Lop M.U) k)) ((Lop M.U) f) + t • ((M.cv ((Lop M.U) f)) ((Lop M.U) k) + t • (M.cv ((Lop M.U) k)) ((Lop M.U) k)) + 2 * (Δ + M.κ) / ↑L * ((M.cv Φ) ((Lop M.U) f) + t • (M.cv Φ) ((Lop M.U) k)) ^ 2
    --> p : 0 ≤ (M.cv k) ((Lop M.U) k) - (M.cv (u n)) ((Lop M.U) k) - ((M.cv (u n)) ((Lop M.U) k) - (M.cv (u n)) ((Lop M.U) (u n)))
    simp [e, n1, M.cv_comm f (u n), M.cv_comm Φ (u n), M.cv_comm (Lop M.U f) (u n)] at b p
    --> b : (Δ + M.κ + M.κ) * ((M.cv f) ((Lop M.U) f) + t * (Δ * (M.cv (u n)) f) + t * (Δ * (M.cv (u n)) f + t * (Δ * (M.cv k) (u n)))) ≤ (M.cv ((Lop M.U) f)) ((Lop M.U) f) + t * (Δ * (M.cv (u n)) ((Lop M.U) f)) + t * (Δ * (M.cv (u n)) ((Lop M.U) f) + t * (Δ * Δ)) + 2 * (Δ + M.κ) / ↑L * ((M.cv Φ) ((Lop M.U) f) + t * (Δ * (M.cv (u n)) Φ)) ^ 2
    --> p : Δ ≤ Δ * (M.cv k) (u n) - Δ + (M.cv (u n)) ((Lop M.U) (u n))
    have : 0 ≤ t ^ 2 * (Δ + 2 * M.κ) * (Δ * M.cv k (u n) - Δ + δ n) :=
      mul_nonneg (by have := M.κ0; positivity) (by linarith [n2 n])
    linarith
  have weight : M.κ * L ≤ 2 * Δ ^ 2 * ℓ Φ ^ 2 := by
    have := key 0 (zero_mem _) (zero_mem _) 1
    --> this : (Δ + 2 * M.κ) * (M.cv 0) ((Lop M.U) 0) - (M.cv ((Lop M.U) 0)) ((Lop M.U) 0) + 2 * 1 * Δ * ((Δ + 2 * M.κ) * ℓ 0 - ℓ ((Lop M.U) 0)) + 1 ^ 2 * (2 * M.κ * Δ - (Δ + 2 * M.κ) * 0) ≤ 2 * (Δ + M.κ) / ↑L * ((M.cv Φ) ((Lop M.U) 0) + 1 * Δ * ℓ Φ) ^ 2
    rw [div_mul_eq_mul_div, le_div_iff₀ L0] at this
    --> this : (… + …) * ↑L ≤ 2 * (Δ + M.κ) * …
    simp at this
    --> this : 2 * M.κ * Δ * ↑L ≤ 2 * (Δ + M.κ) * (Δ * ℓ Φ) ^ 2
    exact le_of_mul_le_mul_left (by linarith [mul_le_mul_of_nonneg_right ge (sq_nonneg (Δ * ℓ Φ))]) Δ0
  have p0 : ℓ Φ ≠ 0 := fun h => by rw [h] at weight; /-> weight : M.κ * ↑L ≤ 2 * Δ ^ 2 * 0 ^ 2;  h : ℓ Φ = 0  ⊢ False -/ nlinarith [M.κ0]
  refine ⟨Δ, ℓ, ge, P, fun b hb => ?_, bessel, eigen, fun f h hi => ?_, weight⟩
  --> b : ℝ;  hb : b > Δ  ⊢ ∃ f, M.H1 f ∧ M.en f f < b * (M.cv f) f
  · obtain ⟨f, d, -, a, b⟩ := sh b hb
    --> hb : b✝ > Δ;  f : SF (ZMod L);  d : f ∈ M.Dom;  a : (M.cv f) f = 1;  b : (M.cv f) ((Lop M.U) f) < b✝
    --> ⊢ ∃ f, M.H1 f ∧ M.en f f < b✝ * (M.cv f) f
    exact ⟨f, M.dom_H1 d, by rwa [a, mul_one, ← M.green (M.dom_H1 d) d]⟩
  --> f : SF (ZMod L);  h : f ∈ M.Dom;  hi : f ∈ Sect L
  --> ⊢ (Δ + 2 * M.κ) * (M.cv f) f - 2 * M.κ * ℓ f ^ 2 ≤ (M.cv f) ((Lop M.U) f)
  obtain ⟨k, ki, kd, c, e⟩ := R.sol_inv le_rfl h.1 hi
  --> k : SF (ZMod L);  ki : k ∈ Sect L;  kd : k ∈ M.Dom;  c : ℝ;  e : (Lop M.U) k = f - 0 • k + c • 1
  obtain ⟨t, ht⟩ : ∃ t, M.cv Φ (Lop M.U k) + t * Δ * ℓ Φ = 0 := ⟨-M.cv Φ (Lop M.U k) / (Δ * ℓ Φ), by field_simp; /-> ⊢ (M.cv Φ) ((Lop M.U) k) * (1 + -1) = 0 -/ ring⟩
  have a := key k kd ki t
  --> a : (Δ + 2 * M.κ) * (M.cv k) ((Lop M.U) k) - (M.cv ((Lop M.U) k)) ((Lop M.U) k) + 2 * t * Δ * ((Δ + 2 * M.κ) * ℓ k - ℓ ((Lop M.U) k)) + t ^ 2 * (2 * M.κ * Δ - (Δ + 2 * M.κ) * 0) ≤ 2 * (Δ + M.κ) / ↑L * ((M.cv Φ) ((Lop M.U) k) + t * Δ * ℓ Φ) ^ 2
  rw [ht] at a
  --> a : … ≤ 2 * (Δ + M.κ) / ↑L * 0 ^ 2
  have wd := sub_mem h (Submodule.smul_mem _ (Δ + 2 * M.κ) kd)
  --> wd : f - (Δ + 2 * M.κ) • k ∈ M.Dom
  have b := (mul_le_mul_of_nonneg_left (bessel _ wd.1) Δ0.le).trans (P.dom wd)
  --> b : Δ * ℓ (f - (Δ + 2 * M.κ) • k) ^ 2 ≤ (M.cv (f - (Δ + 2 * M.κ) • k)) ((Lop M.U) (f - (Δ + 2 * M.κ) • k))
  have lk := eigen k kd
  --> lk : ℓ ((Lop M.U) k) = Δ * ℓ k
  simp only [map_sub, map_smul, LinearMap.sub_apply, LinearMap.smul_apply, M.Lop_symm kd h] at b
  --> b : Δ * (ℓ f - (Δ + 2 * M.κ) • ℓ k) ^ 2 ≤ (M.cv f) ((Lop M.U) f) - (Δ + 2 * M.κ) • (M.cv f) ((Lop M.U) k) - (Δ + 2 * M.κ) • ((M.cv f) ((Lop M.U) k) - (Δ + 2 * M.κ) • (M.cv k) ((Lop M.U) k))
  simp only [e, map_add, map_smul, zero_smul, sub_zero, l1, smul_eq_mul, mul_zero, add_zero, M.cv_one, M.one_cv,
    LinearMap.add_apply, LinearMap.smul_apply] at a b lk
  --> a : (Δ + 2 * M.κ) * (M.cv k) f - (M.cv f) f + 2 * t * Δ * ((Δ + 2 * M.κ) * ℓ k - ℓ f) + t ^ 2 * (2 * M.κ * Δ) ≤ 2 * (Δ + M.κ) / ↑L * 0 ^ 2
  --> b : Δ * (ℓ f - (Δ + 2 * M.κ) * ℓ k) ^ 2 ≤ (M.cv f) ((Lop M.U) f) - (Δ + 2 * M.κ) * (M.cv f) f - (Δ + 2 * M.κ) * ((M.cv f) f - (Δ + 2 * M.κ) * (M.cv k) f)
  --> lk : ℓ f = Δ * ℓ k
  rw [lk] at a b ⊢
  --> a : … + 2 * t * Δ * ((Δ + 2 * M.κ) * ℓ k - Δ * ℓ k) + t ^ 2 * (2 * M.κ * Δ) ≤ 2 * (Δ + M.κ) / ↑L * 0 ^ 2
  --> b : Δ * (Δ * ℓ k - (Δ + 2 * M.κ) * ℓ k) ^ 2 ≤ …
  --> ⊢ (Δ + 2 * M.κ) * (M.cv f) f - 2 * M.κ * (Δ * ℓ k) ^ 2 ≤ (M.cv f) ((Lop M.U) f)
  have κ0 := M.κ0
  --> κ0 : 0 < M.κ
  have : 0 ≤ (Δ + 2 * M.κ) * (2 * M.κ * Δ * ℓ k ^ 2 + M.cv f f - (Δ + 2 * M.κ) * M.cv k f) :=
    mul_nonneg (by positivity) (by linarith [(by positivity : 0 ≤ M.κ * Δ * (t + ℓ k) ^ 2)])
  linarith

variable {ℓ : SF (ZMod L) →ₗ[ℝ] ℝ}

/-- High powers of the resolvent see only the first excited state. -/
theorem Spec.moments (S : Spec M Δ ℓ) (R : IsRing M m l) (z0 : 0 ≤ z) {c : ℝ} (c0 : 0 ≤ c) :
    ∃ (u : ℕ → SF (ZMod L)) (w : ℝ), u 0 = Φ ∧ (∀ n, M.Sol z (u (n + 1)) (c • u n)) ∧ M.κ ≤ 2 * Δ ^ 2 * w ∧
      ∀ n j, |M.cv (co j) (u n) - w * (c / (z + Δ)) ^ n| ≤ (c / (z + Δ + 2 * M.κ)) ^ n / (2 * M.κ) := by
  have L0 : (0 : ℝ) < L := by exact_mod_cast NeZero.pos L
  have κ0 := M.κ0
  --> κ0 : 0 < M.κ
  have Δ0 := κ0.trans_le S.ge
  --> Δ0 : 0 < Δ
  obtain ⟨u, u0, hu, s⟩ := R.seq_inv z0 c
  --> u : ℕ → SF (ZMod L);  u0 : u 0 = Φ;  hu : ∀ (n : ℕ), u n ∈ M.Dom ∧ u n ∈ Sect L
  --> s : ∀ (n : ℕ), M.Sol z (u (n + 1)) (c • u n)
  have l1 : ℓ 1 = 0 := by simpa using S.bessel 1 M.one_L2
  refine ⟨u, ℓ Φ ^ 2 / L, u0, s, by rw [← mul_div_assoc, le_div_iff₀ L0]; exact S.weight, fun n j => ?_⟩
  --> n : ℕ;  j : ZMod L
  --> ⊢ |(M.cv (co j)) (u n) - ℓ Φ ^ 2 / ↑L * (c / (z + Δ)) ^ n| ≤ (c / (z + Δ + 2 * M.κ)) ^ n / (2 * M.κ)
  have q0 : M.cv Φ Φ - ℓ Φ ^ 2 ≤ L / (2 * M.κ) := by
    have := M.poin.dom (Φ_dom M)
    --> this : M.κ * (M.cv Φ) Φ ≤ (M.cv Φ) ((Lop M.U) Φ)
    rw [Φ_en] at this; rw [le_div_iff₀ (by positivity)]; /-> this : M.κ * (M.cv Φ) Φ ≤ ↑L / 2  ⊢ ((M.cv Φ) Φ - ℓ Φ ^ 2) * (2 * M.κ) ≤ ↑L -/ nlinarith [sq_nonneg (ℓ Φ)]
  have : ℓ (u n) = ℓ Φ * (c / (z + Δ)) ^ n ∧
      M.cv (u n) (u n) - ℓ (u n) ^ 2 ≤ ((c / (z + Δ + 2 * M.κ)) ^ n) ^ 2 * (L / (2 * M.κ)) := by
    induction n with
    --> ⊢ ℓ (u 0) = ℓ Φ * (c / (z + Δ)) ^ 0 ∧ (M.cv (u 0)) (u 0) - ℓ (u 0) ^ 2 ≤ ((c / (z + Δ + 2 * M.κ)) ^ 0) ^ 2 * (↑L / (2 * M.κ))
    | zero => simpa [u0] using q0
    | succ n ih =>
      --> ih : ℓ (u n) = ℓ Φ * (c / (z + Δ)) ^ n ∧ (M.cv (u n)) (u n) - ℓ (u n) ^ 2 ≤ ((c / (z + Δ + 2 * M.κ)) ^ n) ^ 2 * (↑L / (2 * M.κ))
      --> ⊢ ℓ (u (n + 1)) = ℓ Φ * (c / (z + Δ)) ^ (n + 1) ∧ (M.cv (u (n + 1))) (u (n + 1)) - ℓ (u (n + 1)) ^ 2 ≤ ((c / (z + Δ + 2 * M.κ)) ^ (n + 1)) ^ 2 * (↑L / (2 * M.κ))
      obtain ⟨d, k, e⟩ := s n
      --> d : u (n + 1) ∈ M.Dom;  k : ℝ;  e : (Lop M.U) (u (n + 1)) = c • u n - z • u (n + 1) + k • 1
      have a := S.eigen _ d
      --> a : ℓ ((Lop M.U) (u (n + 1))) = Δ * ℓ (u (n + 1))
      have b := S.upper _ d (hu _).2
      --> b : (Δ + 2 * M.κ) * (M.cv (u (n + 1))) (u (n + 1)) - 2 * M.κ * ℓ (u (n + 1)) ^ 2 ≤ (M.cv (u (n + 1))) ((Lop M.U) (u (n + 1)))
      have p := S.bessel _ (sub_mem (s n).src (Submodule.smul_mem _ (z + Δ + 2 * M.κ) d.1))
      --> p : ℓ (c • u n - (z + Δ + 2 * M.κ) • u (n + 1)) ^ 2 ≤ (M.cv (c • u n - (z + Δ + 2 * M.κ) • u (n + 1))) (c • u n - (z + Δ + 2 * M.κ) • u (n + 1))
      simp only [e, map_add, map_sub, map_smul, l1, smul_eq_mul, M.cv_one, LinearMap.sub_apply, LinearMap.smul_apply,
        M.cv_comm (u n) (u (n + 1))] at a b p
      --> a : c * ℓ (u n) - z * ℓ (u (n + 1)) + k * 0 = Δ * ℓ (u (n + 1))
      --> b : … ≤ c * (M.cv (u (n + 1))) (u n) - z * (M.cv (u (n + 1))) (u (n + 1)) + k * 0
      --> p : (c * ℓ (u n) - (z + Δ + 2 * M.κ) * ℓ (u (n + 1))) ^ 2 ≤ c * (c * (M.cv (u n)) (u n) - (z + Δ + 2 * M.κ) * (M.cv (u (n + 1))) (u n)) - (z + Δ + 2 * M.κ) * (c * (M.cv (u (n + 1))) (u n) - (z + Δ + 2 * M.κ) * (M.cv (u (n + 1))) (u (n + 1)))
      have a : c * ℓ (u n) = (z + Δ) * ℓ (u (n + 1)) := by linarith
      refine ⟨by rw [pow_succ, ← mul_assoc, ← ih.1]; field_simp; linarith, ?_⟩
      --> ⊢ (M.cv (u (n + 1))) (u (n + 1)) - ℓ (u (n + 1)) ^ 2 ≤ ((c / (z + Δ + 2 * M.κ)) ^ (n + 1)) ^ 2 * (↑L / (2 * M.κ))
      rw [pow_succ' _ n, mul_pow, mul_assoc]
      --> ⊢ … ≤ (c / (z + Δ + 2 * M.κ)) ^ 2 * (((c / (z + Δ + 2 * M.κ)) ^ n) ^ 2 * (↑L / (2 * M.κ)))
      refine le_trans ?_ (mul_le_mul_of_nonneg_left ih.2 (sq_nonneg _))
      --> ⊢ … ≤ (c / (z + Δ + 2 * M.κ)) ^ 2 * ((M.cv (u n)) (u n) - ℓ (u n) ^ 2)
      rw [div_pow, div_mul_eq_mul_div, le_div_iff₀ (by positivity), mul_sub, ← mul_pow, a]
      --> ⊢ ((M.cv (u (n + 1))) (u (n + 1)) - ℓ (u (n + 1)) ^ 2) * (z + Δ + 2 * M.κ) ^ 2 ≤ c ^ 2 * (M.cv (u n)) (u n) - ((z + Δ) * ℓ (u (n + 1))) ^ 2
      rw [a] at p
      --> p : ((z + Δ) * ℓ (u (n + 1)) - (z + Δ + 2 * M.κ) * ℓ (u (n + 1))) ^ 2 ≤ …
      linarith [mul_le_mul_of_nonneg_left b (by positivity : 0 ≤ z + Δ + 2 * M.κ)]
  have cs := discrim_le_zero (a := M.cv Φ Φ - ℓ Φ ^ 2) (b := 2 * (M.cv Φ (u n) - ℓ Φ * ℓ (u n)))
    (c := M.cv (u n) (u n) - ℓ (u n) ^ 2) fun t => by
      --> t : ℝ
      --> ⊢ 0 ≤ ((M.cv Φ) Φ - ℓ Φ ^ 2) * (t * t) + 2 * ((M.cv Φ) (u n) - ℓ Φ * ℓ (u n)) * t + ((M.cv (u n)) (u n) - ℓ (u n) ^ 2)
      have := S.bessel _ (add_mem (hu n).1 (Submodule.smul_mem _ t (Φ_dom M))).1
      --> this : ℓ (u n + t • Φ) ^ 2 ≤ (M.cv (u n + t • Φ)) (u n + t • Φ)
      simp [M.cv_comm (u n) Φ] at this; /-> this : (ℓ (u n) + t * ℓ Φ) ^ 2 ≤ (M.cv (u n)) (u n) + t * (M.cv Φ) (u n) + t * ((M.cv Φ) (u n) + t * (M.cv Φ) Φ) -/ linarith
  --> cs : discrim ((M.cv Φ) Φ - ℓ Φ ^ 2) (2 * ((M.cv Φ) (u n) - ℓ Φ * ℓ (u n))) ((M.cv (u n)) (u n) - ℓ (u n) ^ 2) ≤ 0
  have pr := mul_le_mul q0 this.2 (sub_nonneg.2 (S.bessel _ (hu n).1.1)) (by positivity)
  --> pr : ((M.cv Φ) Φ - ℓ Φ ^ 2) * ((M.cv (u n)) (u n) - ℓ (u n) ^ 2) ≤ ↑L / (2 * M.κ) * (((c / (z + Δ + 2 * M.κ)) ^ n) ^ 2 * (↑L / (2 * M.κ)))
  have fin : |M.cv Φ (u n) - ℓ Φ * ℓ (u n)| ≤ (c / (z + Δ + 2 * M.κ)) ^ n * (L / (2 * M.κ)) :=
    abs_le_of_sq_le_sq (by rw [discrim] at cs; linarith) (by positivity)
  rw [R.cv_co (hu n).1.1 (hu n).2.1, div_mul_eq_mul_div, ← sub_div, abs_div, abs_of_pos L0, div_le_iff₀ L0, sq, mul_assoc, ← this.1]
  --> ⊢ |(M.cv Φ) (u n) - ℓ Φ * ℓ (u n)| ≤ (c / (z + Δ + 2 * M.κ)) ^ n / (2 * M.κ) * ↑L
  exact fin.trans_eq (by ring)

/-- A normalised approximate eigenfunction. -/
structure Trial (V Ψ : SF (ZMod L)) (E a v : ℝ) : Prop where
  l2 : Ψ ∈ L2 volume
  res : Hop V Ψ - E • Ψ ∈ L2 volume
  norm : ∫ x, Ψ x * Ψ x = 1
  mean : |∫ x, Ψ x * (Hop V Ψ - E • Ψ) x| ≤ a
  var : ∫ x, (Hop V Ψ - E • Ψ) x * (Hop V Ψ - E • Ψ) x ≤ v

lemma Ex_flat {ι : Type} [Fintype ι] [DecidableEq ι] (M : Model ι) {f g : SF ι} (hf : f ∈ L2 M.μ) (hg : g ∈ L2 M.μ) :
    ∫ x, (M.ψ * f) x * (M.ψ * g) x = M.Ex (f * g) := by
  rw [M.Ex_mul hf hg, M.int_eq]; congr with x; simp; /-> x : ι → ℝ  ⊢ M.ψ x * f x * (M.ψ x * g x) = M.ψ x ^ 2 * (f x * g x) -/ ring

lemma Trial.unpack {E a v : ℝ} (T : Trial M.V (M.ψ * f) E a v) : ∃ r ∈ L2 M.μ, f ∈ M.Dom ∧
    Lop M.U f = (E - M.E) • f + r ∧ M.Ex (f * f) = 1 ∧ M.Ex (r * r) ≤ v ∧ ∃ b, |b| ≤ a ∧
    M.cv f (Lop M.U f) = E - M.E + b ∧ M.cv (Lop M.U f) (Lop M.U f) ≤ (E - M.E) ^ 2 + 2 * (E - M.E) * b + v := by
  obtain ⟨r, e⟩ : ∃ r, Lop M.U f = (E - M.E) • f + r := ⟨_, (add_sub_cancel _ _).symm⟩
  obtain ⟨a1, a2, a3, a4, a5⟩ := T
  --> a1 : M.ψ * f ∈ L2 volume;  a2 : (Hop M.V) (M.ψ * f) - E • (M.ψ * f) ∈ L2 volume
  --> a3 : ∫ (x : ZMod L → ℝ), (M.ψ * f) x * (M.ψ * f) x = 1
  --> a4 : |∫ (x : ZMod L → ℝ), (M.ψ * f) x * ((Hop M.V) (M.ψ * f) - E • (M.ψ * f)) x| ≤ a
  --> a5 : ∫ (x : ZMod L → ℝ), ((Hop M.V) (M.ψ * f) - E • (M.ψ * f)) x * ((Hop M.V) (M.ψ * f) - E • (M.ψ * f)) x ≤ v
  rw [show Hop M.V (M.ψ * f) - E • (M.ψ * f) = M.ψ * r by ext x; simp [M.transform, e]; ring] at a2 a4 a5
  --> a2 : M.ψ * r ∈ L2 volume;  a4 : |∫ (x : ZMod L → ℝ), (M.ψ * f) x * (M.ψ * r) x| ≤ a
  --> a5 : ∫ (x : ZMod L → ℝ), (M.ψ * r) x * (M.ψ * r) x ≤ v
  rw [← M.L2_flat] at a1 a2
  --> a1 : f ∈ L2 M.μ;  a2 : r ∈ L2 M.μ
  rw [Ex_flat M ‹_› ‹_›] at a3 a4 a5
  --> a3 : M.Ex (f * f) = 1;  a4 : |M.Ex (f * r)| ≤ a;  a5 : M.Ex (r * r) ≤ v
  have d : f ∈ M.Dom := ⟨a1, show Lop M.U f ∈ L2 M.μ from e ▸ add_mem (Submodule.smul_mem _ _ a1) a2⟩
  refine ⟨r, a2, d, e, a3, a5, _, a4, ?_, ?_⟩ <;> rw [M.cv_eq, M.Ex_Lop d, e] <;> simp [mul_add, add_mul, a3, mul_comm r f]
  --> ⊢ (E - M.E) * (E - M.E) + (E - M.E) * M.Ex (f * r) + ((E - M.E) * M.Ex (f * r) + M.Ex (r * r)) ≤ (E - M.E) ^ 2 + 2 * (E - M.E) * M.Ex (f * r) + v
  linarith

lemma temple_real {κ X x a b v ε : ℝ} (hx : x ≤ X) (hX : X < κ) (hb : |b| ≤ a) (ε0 : 0 ≤ ε)
    (hε : κ * a + v ≤ (κ - X) * ε) (h : κ * (x + b) ≤ x ^ 2 + 2 * x * b + v) : x ≤ ε := by
  rcases le_total x 0 with k | k
  --> k : x ≤ 0
  · linarith
  --> k : 0 ≤ x
  obtain ⟨b1, b2⟩ := abs_le.1 hb
  --> b1 : -a ≤ b;  b2 : b ≤ a
  refine le_of_mul_le_mul_left ?_ (sub_pos.2 hX)
  --> ⊢ (κ - X) * x ≤ (κ - X) * ε
  linarith [mul_nonneg k (sub_nonneg.2 hx), mul_nonneg k (sub_nonneg.2 b2),
    mul_nonneg (by linarith : 0 ≤ κ - x) (sub_nonneg.2 b1)]

/-- The inequalities between numbers that Temple's bounds need. -/
def TempleOK (L : ℕ) (κ g a v0 v1 X Y ε0 ε1 P T s c : ℝ) : Prop :=
  X < 2 * κ ∧ 0 < Y ∧ Y < 2 * κ ∧ 0 ≤ ε0 ∧ 0 ≤ ε1 ∧ 0 ≤ T ∧ 2 * a < g ∧
  2 * κ * a + v0 ≤ (2 * κ - X) * ε0 ∧ 2 * κ * a + v1 ≤ (2 * κ - Y) * ε1 ∧
  (g + ε0 - κ ≤ Y ∨ 0 ≤ s ∧ s ≤ T ∧ 0 ≤ c ∧ (ε0 + a) / κ * P ≤ s ^ 2 ∧ 1 / (2 * κ) * v1 ≤ s ^ 2 ∧ c ≤ (g - a) * (T - s) - s ∧
  1 / 2 - κ / (4 * (g + ε0)) < L * c ^ 2 / (g + ε0 + a + (g + ε0) * (v1 / Y ^ 2)))

lemma var_co {ι : Type} [Fintype ι] [DecidableEq ι] (M : Model ι) (i) : M.cv (co i) (co i) ≤ 1 / (2 * M.κ) := by
  have := M.poin.dom (M.co_dom i)
  --> this : M.κ * (M.cv (co i)) (co i) ≤ (M.cv (co i)) ((Lop M.U) (co i))
  rw [M.green_co (M.co_dom i)] at this
  --> this : M.κ * (M.cv (co i)) (co i) ≤ M.Ex ((D i) (co i)) / 2
  rw [le_div_iff₀ (by linarith [M.κ0])]; simp at this; /-> this : M.κ * (M.cv (co i)) (co i) ≤ 2⁻¹  ⊢ (M.cv (co i)) (co i) * (2 * M.κ) ≤ 1 -/ linarith

theorem Spec.temple (S : Spec M Δ ℓ) (R : IsRing M m l) {Ψ0 Ψ1 : SF (ZMod L)} {E g a v0 v1 X Y ε0 ε1 P T s c : ℝ}
    (T0 : Trial M.V Ψ0 E a v0) (T1 : Trial M.V Ψ1 (E + g) a v1) (ev : flp Ψ0 = Ψ0) (inv : Ψ1 ∈ Sect L)
    (l2 : co 0 * Ψ1 ∈ L2 volume) (hP : ∫ x, (co 0 * Ψ1 : SF (ZMod L)) x * (co 0 * Ψ1 : SF (ZMod L)) x ≤ P)
    (hT : T ≤ ∫ x, Ψ0 x * (co 0 * Ψ1 : SF (ZMod L)) x) (hE : E - M.E ≤ X)
    (ok : TempleOK L M.κ g a v0 v1 X Y ε0 ε1 P T s c) : g - a - ε1 ≤ Δ ∧ Δ ≤ g + ε0 + a := by
  obtain ⟨hX, Y0, hY, e0, e1, -, ag, k0, k1, ok⟩ := ok
  --> hX : X < 2 * M.κ;  Y0 : 0 < Y;  hY : Y < 2 * M.κ;  e0 : 0 ≤ ε0;  e1 : 0 ≤ ε1;  ag : 2 * a < g
  --> k0 : 2 * M.κ * a + v0 ≤ (2 * M.κ - X) * ε0;  k1 : 2 * M.κ * a + v1 ≤ (2 * M.κ - Y) * ε1
  --> ok : g + ε0 - M.κ ≤ Y ∨ 0 ≤ s ∧ s ≤ T ∧ 0 ≤ c ∧ (ε0 + a) / M.κ * P ≤ s ^ 2 ∧ 1 / (2 * M.κ) * v1 ≤ s ^ 2 ∧ c ≤ (g - a) * (T - s) - s ∧ 1 / 2 - M.κ / (4 * (g + ε0)) < ↑L * c ^ 2 / (g + ε0 + a + (g + ε0) * (v1 / Y ^ 2))
  have L0 : (0 : ℝ) < L := by exact_mod_cast NeZero.pos L
  have κ0 := M.κ0
  --> κ0 : 0 < M.κ
  have Δ0 := κ0.trans_le S.ge
  --> Δ0 : 0 < Δ
  have fU : flp M.U.exp = M.U.exp := SF.ext fun x => congrArg Real.exp (R.even x)
  obtain ⟨f0, fe, rfl⟩ : ∃ f, flp f = f ∧ M.ψ * f = Ψ0 := ⟨M.U.exp * Ψ0, by rw [map_mul, fU, ev], M.ψ_inv _⟩
  obtain ⟨f, fi, rfl⟩ : ∃ f ∈ Sect L, M.ψ * f = Ψ1 := ⟨M.U.exp * Ψ1, ⟨fun a => by
    --> T1 : Trial M.V Ψ1 (E + g) a✝ v1;  ag : 2 * a✝ < g;  k0 : 2 * M.κ * a✝ + v0 ≤ (2 * M.κ - X) * ε0
    --> k1 : 2 * M.κ * a✝ + v1 ≤ (2 * M.κ - Y) * ε1
    --> ok : g + ε0 - M.κ ≤ Y ∨ 0 ≤ s ∧ s ≤ T ∧ 0 ≤ c ∧ (ε0 + a✝) / M.κ * P ≤ s ^ 2 ∧ 1 / (2 * M.κ) * v1 ≤ s ^ 2 ∧ c ≤ (g - a✝) * (T - s) - s ∧ 1 / 2 - M.κ / (4 * (g + ε0)) < ↑L * c ^ 2 / (g + ε0 + a✝ + (g + ε0) * (v1 / Y ^ 2))
    --> T0 : Trial M.V (M.ψ * f0) E a✝ v0;  a : ZMod L  ⊢ (τ a) (M.U.exp * Ψ1) = M.U.exp * Ψ1
    rw [map_mul, inv.1 a, show τ a M.U.exp = (τ a M.U).exp from rfl, R.U_inv], by rw [map_mul, fU, inv.2, mul_neg]⟩, M.ψ_inv _⟩
  obtain ⟨-, -, d0, -, n0, -, b0, hb0, p0, q0⟩ := T0.unpack
  --> d0 : f0 ∈ M.Dom;  n0 : M.Ex (f0 * f0) = 1;  b0 : ℝ;  hb0 : |b0| ≤ a
  --> p0 : (M.cv f0) ((Lop M.U) f0) = E - M.E + b0
  --> q0 : (M.cv ((Lop M.U) f0)) ((Lop M.U) f0) ≤ (E - M.E) ^ 2 + 2 * (E - M.E) * b0 + v0
  obtain ⟨r, rl, d, e, n, rv, b, hb, p, q⟩ := T1.unpack
  --> r : SF (ZMod L);  rl : r ∈ L2 M.μ;  d : f ∈ M.Dom;  e : (Lop M.U) f = (E + g - M.E) • f + r
  --> n : M.Ex (f * f) = 1;  rv : M.Ex (r * r) ≤ v1;  b : ℝ;  hb : |b| ≤ a
  --> p : (M.cv f) ((Lop M.U) f) = E + g - M.E + b
  --> q : (M.cv ((Lop M.U) f)) ((Lop M.U) f) ≤ (E + g - M.E) ^ 2 + 2 * (E + g - M.E) * b + v1
  rw [mul_left_comm] at l2 hP hT
  --> l2 : M.ψ * (co 0 * f) ∈ L2 volume
  --> hP : ∫ (x : ZMod L → ℝ), (M.ψ * (co 0 * f)) x * (M.ψ * (co 0 * f)) x ≤ P
  --> hT : T ≤ ∫ (x : ZMod L → ℝ), (M.ψ * f0) x * (M.ψ * (co 0 * f)) x
  rw [← M.L2_flat] at l2
  --> l2 : co 0 * f ∈ L2 M.μ
  rw [Ex_flat M l2 l2] at hP
  --> hP : M.Ex (co 0 * f * (co 0 * f)) ≤ P
  rw [Ex_flat M d0.1 l2] at hT
  --> hT : T ≤ M.Ex (f0 * (co 0 * f))
  clear T0 T1 inv ev
  have x0 : E - M.E ≤ ε0 := temple_real hE hX hb0 e0 k0 (by
    --> ⊢ 2 * M.κ * (E - M.E + b0) ≤ (E - M.E) ^ 2 + 2 * (E - M.E) * b0 + v0
    rw [← p0, two_mul M.κ]; /-> ⊢ (M.κ + M.κ) * (M.cv f0) ((Lop M.U) f0) ≤ (E - M.E) ^ 2 + 2 * (E - M.E) * b0 + v0 -/ exact (R.bochner_even d0 (by rw [R.flp_Lop, fe]) M.poin).trans q0)
  obtain ⟨b1, b2⟩ := abs_le.1 hb
  --> b1 : -a ≤ b;  b2 : b ≤ a
  have xl : g - a ≤ E + g - M.E := by linarith [M.Lop_nonneg d0, (abs_le.1 hb0).2]
  have xh : E + g - M.E ≤ g + ε0 := by linarith
  generalize E + g - M.E = x at *
  --> x : ℝ;  e : (Lop M.U) f = x • f + r;  p : (M.cv f) ((Lop M.U) f) = x + b
  --> q : (M.cv ((Lop M.U) f)) ((Lop M.U) f) ≤ x ^ 2 + 2 * x * b + v1;  xl : g - a ≤ x;  xh : x ≤ g + ε0
  constructor
  swap
  --> ⊢ Δ ≤ g + ε0 + a
  · have z := (R.flp_Ex (M.L2_int (M.dom_L2 d))).2
    --> z : M.Ex (flp f) = M.Ex f
    rw [fi.2, map_neg] at z
    --> z : -M.Ex f = M.Ex f
    have := S.poin.dom d
    --> this : Δ * (M.cv f) f ≤ (M.cv f) ((Lop M.U) f)
    rw [p, M.cv_eq, n, show M.Ex f = 0 by linarith] at this; /-> this : Δ * (1 - 0 * 0) ≤ x + b -/ linarith
  --> ⊢ g - a - ε1 ≤ Δ
  suffices h : x - Δ ≤ Y by
    --> h : x - Δ ≤ Y
    have := temple_real h hY hb e1 k1 (by
      --> ⊢ 2 * M.κ * (x - Δ + b) ≤ (x - Δ) ^ 2 + 2 * (x - Δ) * b + v1
      have t := S.bessel _ (sub_mem (M.dom_Lop d) (Submodule.smul_mem _ (Δ + 2 * M.κ) d.1))
      --> t : ℓ ((Lop M.U) f - (Δ + 2 * M.κ) • f) ^ 2 ≤ (M.cv ((Lop M.U) f - (Δ + 2 * M.κ) • f)) ((Lop M.U) f - (Δ + 2 * M.κ) • f)
      have u := mul_le_mul_of_nonneg_left (S.upper f d fi) (mul_pos two_pos κ0).le
      --> u : 2 * M.κ * ((Δ + 2 * M.κ) * (M.cv f) f - 2 * M.κ * ℓ f ^ 2) ≤ 2 * M.κ * (M.cv f) ((Lop M.U) f)
      simp only [map_sub, map_smul, LinearMap.sub_apply, LinearMap.smul_apply, smul_eq_mul,
        M.cv_comm (Lop M.U f) f, S.eigen f d, p] at t u
      --> t : (Δ * ℓ f - (Δ + 2 * M.κ) * ℓ f) ^ 2 ≤ (M.cv ((Lop M.U) f)) ((Lop M.U) f) - (Δ + 2 * M.κ) * (x + b) - (Δ + 2 * M.κ) * (x + b - (Δ + 2 * M.κ) * (M.cv f) f)
      --> u : 2 * M.κ * ((Δ + 2 * M.κ) * (M.cv f) f - 2 * M.κ * ℓ f ^ 2) ≤ 2 * M.κ * (x + b)
      linarith [mul_le_mul_of_nonneg_left (n ▸ M.cv_le f) (mul_pos Δ0 (add_pos Δ0 (mul_pos two_pos κ0))).le])
    --> this : x - Δ ≤ ε1
    linarith
  by_contra! h
  --> h : Y < x - Δ  ⊢ False
  obtain ⟨s0, sT, c0, s1, s2, hc, fin⟩ := ok.resolve_left fun k => by linarith [S.ge]
  --> s0 : 0 ≤ s;  sT : s ≤ T;  c0 : 0 ≤ c;  s1 : (ε0 + a) / M.κ * P ≤ s ^ 2
  --> s2 : 1 / (2 * M.κ) * v1 ≤ s ^ 2;  hc : c ≤ (g - a) * (T - s) - s
  --> fin : 1 / 2 - M.κ / (4 * (g + ε0)) < ↑L * c ^ 2 / (g + ε0 + a + (g + ε0) * (v1 / Y ^ 2))
  have Δh : Δ ≤ g + ε0 := by linarith
  have lf : ℓ f ^ 2 ≤ v1 / Y ^ 2 := by
    have := S.eigen f d
    --> this : ℓ ((Lop M.U) f) = Δ * ℓ f
    simp only [e, map_add, map_smul, smul_eq_mul] at this
    --> this : x * ℓ f + ℓ r = Δ * ℓ f
    rw [le_div_iff₀ (by positivity)]
    --> ⊢ ℓ f ^ 2 * Y ^ 2 ≤ v1
    calc _ ≤ ℓ f ^ 2 * (x - Δ) ^ 2 := by gcongr
      _ = ℓ r ^ 2 := by rw [show ℓ r = (Δ - x) * ℓ f by linarith]; /-> ⊢ ℓ f ^ 2 * (x - Δ) ^ 2 = ((Δ - x) * ℓ f) ^ 2 -/ ring
      _ ≤ v1 := (S.bessel r rl).trans ((M.cv_le r).trans rv)
  have c1 : |M.cv f0 (co 0 * f)| ≤ s := abs_le_of_sq_le_sq ((M.cv_cs d0.1 l2).trans (le_trans (mul_le_mul_of_nonneg
    ((le_div_iff₀' κ0).2 (by linarith [M.poin.dom d0, (abs_le.1 hb0).2])) ((M.cv_le _).trans hP) (M.cv_nonneg d0.1)
    ((M.Ex_sq l2).trans hP)) s1)) s0
  have c2 : |M.cv (co 0) r| ≤ s := abs_le_of_sq_le_sq ((M.cv_cs (M.co_dom 0).1 rl).trans (le_trans (mul_le_mul
    (var_co M 0) ((M.cv_le _).trans rv) (M.cv_nonneg rl) (by positivity)) s2)) s0
  have c3 : T - s ≤ |M.cv (co 0) f| := by
    have : |M.Ex f0| ≤ 1 := abs_le_one_iff_mul_self_le_one.2 (by linarith [M.cv_eq f0 f0, M.cv_nonneg d0.1])
    have := (le_abs_self _).trans ((abs_mul _ (M.Ex (co 0 * f))).trans_le (mul_le_of_le_one_left (abs_nonneg _) this))
    --> this : M.Ex f0 * M.Ex (co 0 * f) ≤ |M.Ex (co 0 * f)|
    rw [M.cv_eq, R.Ex_co, zero_mul, sub_zero]; /-> ⊢ T - s ≤ |M.Ex (co 0 * f)| -/ linarith [M.cv_eq f0 (co 0 * f), (abs_le.1 c1).2]
  have c4 : c ^ 2 ≤ M.cv (co 0) (Lop M.U f) ^ 2 := by
    rw [sq_le_sq, abs_of_nonneg c0, e, map_add, map_smul, smul_eq_mul]
    --> ⊢ c ≤ |x * (M.cv (co 0)) f + (M.cv (co 0)) r|
    have := abs_sub (x * M.cv (co 0) f + M.cv (co 0) r) (M.cv (co 0) r)
    --> this : |x * (M.cv (co 0)) f + (M.cv (co 0)) r - (M.cv (co 0)) r| ≤ |x * (M.cv (co 0)) f + (M.cv (co 0)) r| + |(M.cv (co 0)) r|
    rw [add_sub_cancel_right, abs_mul, abs_of_nonneg (by linarith : 0 ≤ x)] at this
    --> this : x * |(M.cv (co 0)) f| ≤ |x * (M.cv (co 0)) f + (M.cv (co 0)) r| + |(M.cv (co 0)) r|
    linarith [mul_le_mul xl c3 (by linarith) (by linarith)]
  have c5 := (eq_div_iff L0.ne').1 (R.cv_co (M.dom_Lop d) (fun a => by rw [R.τ_Lop, fi.1 a]) 0)
  --> c5 : (M.cv (co 0)) ((Lop M.U) f) * ↑L = (M.cv Φ) ((Lop M.U) f)
  generalize M.cv (co 0) (Lop M.U f) = y at c4 c5
  --> y : ℝ;  c4 : c ^ 2 ≤ y ^ 2;  c5 : y * ↑L = (M.cv Φ) ((Lop M.U) f)
  have W1 : x + b + Δ * ℓ f ^ 2 ≤ g + ε0 + a + (g + ε0) * (v1 / Y ^ 2) := by gcongr; /-> ⊢ 0 ≤ g + ε0 -/ linarith
  generalize g + ε0 + a + (g + ε0) * (v1 / Y ^ 2) = W at W1 fin
  --> W : ℝ;  W1 : x + b + Δ * ℓ f ^ 2 ≤ W;  fin : 1 / 2 - M.κ / (4 * (g + ε0)) < ↑L * c ^ 2 / W
  have W0 : 0 < W := by linarith [(by positivity : 0 ≤ Δ * ℓ f ^ 2)]
  have wd := sub_mem (Φ_dom M) (Submodule.smul_mem _ (y * L / W) d)
  --> wd : Φ - (y * ↑L / W) • f ∈ M.Dom
  have t := (mul_le_mul_of_nonneg_left (S.bessel _ wd.1) Δ0.le).trans (S.poin.dom wd)
  --> t : Δ * ℓ (Φ - (y * ↑L / W) • f) ^ 2 ≤ (M.cv (Φ - (y * ↑L / W) • f)) ((Lop M.U) (Φ - (y * ↑L / W) • f))
  simp only [map_sub, map_smul, LinearMap.sub_apply, LinearMap.smul_apply, smul_eq_mul,
    M.Lop_symm d (Φ_dom M), Φ_en, ← c5, p] at t
  --> t : Δ * (ℓ Φ - y * ↑L / W * ℓ f) ^ 2 ≤ ↑L / 2 - y * ↑L / W * (y * ↑L) - y * ↑L / W * (y * ↑L - y * ↑L / W * (x + b))
  have w : L * (M.κ / (4 * (g + ε0))) ≤ Δ * ℓ Φ ^ 2 / 2 := by
    rw [← mul_div_assoc, div_le_iff₀ (by linarith)]
    --> ⊢ ↑L * M.κ ≤ Δ * ℓ Φ ^ 2 / 2 * (4 * (g + ε0))
    linarith [S.weight, mul_le_mul_of_nonneg_left Δh (by positivity : 0 ≤ Δ * ℓ Φ ^ 2)]
  have fin := mul_lt_mul_of_pos_left (fin.trans_le (by gcongr _ * ?_ / _ : L * c ^ 2 / W ≤ L * y ^ 2 / W)) L0
  --> fin : ↑L * (1 / 2 - M.κ / (4 * (g + ε0))) < ↑L * (↑L * y ^ 2 / W)
  have W2 := mul_le_mul_of_nonneg_left W1 (sq_nonneg (y * L / W))
  --> W2 : (y * ↑L / W) ^ 2 * (x + b + Δ * ℓ f ^ 2) ≤ (y * ↑L / W) ^ 2 * W
  rw [show (y * L / W) ^ 2 * W = L * (L * y ^ 2 / W) by field_simp] at W2
  --> W2 : (y * ↑L / W) ^ 2 * (x + b + Δ * ℓ f ^ 2) ≤ ↑L * (↑L * y ^ 2 / W)
  have := (by positivity : 0 ≤ Δ * (ℓ Φ - 2 * (y * L / W) * ℓ f) ^ 2)
  --> this : 0 ≤ Δ * (ℓ Φ - 2 * (y * ↑L / W) * ℓ f) ^ 2
  simp only [div_eq_mul_inv _ W] at t fin W2 this
  --> t : Δ * (ℓ Φ - y * ↑L * W⁻¹ * ℓ f) ^ 2 ≤ ↑L / 2 - y * ↑L * W⁻¹ * (y * ↑L) - y * ↑L * W⁻¹ * (y * ↑L - y * ↑L * W⁻¹ * (x + b))
  --> fin : ↑L * (1 / 2 - M.κ / (4 * (g + ε0))) < ↑L * (↑L * y ^ 2 * W⁻¹)
  --> W2 : (y * ↑L * W⁻¹) ^ 2 * (x + b + Δ * ℓ f ^ 2) ≤ ↑L * (↑L * y ^ 2 * W⁻¹)
  --> this : 0 ≤ Δ * (ℓ Φ - 2 * (y * ↑L * W⁻¹) * ℓ f) ^ 2
  linarith

end Gap
end

/-! From the Poincaré constant to the statement in `Problem.lean`. -/
noncomputable section
namespace Gap
open MeasureTheory Filter Topology
attribute [local irreducible] Lop Lap
variable {L : ℕ} [NeZero L] {M : Model (ZMod L)} {Δ b : ℝ} {ℓ : SF (ZMod L) →ₗ[ℝ] ℝ}

def ClaimAt (L : ℕ) [NeZero L] (b : ℝ) : Prop :=
  ∃ ψ, IsState L ψ ∧ ∀ χ, IsState L χ → ∫ φ, ψ φ * χ φ = 0 → energy ψ + b ≤ energy χ

lemma state_eq (R : IsRing M massSquared quartic) {f} (h : CS f) :
    (IsState L (M.ψ * f : SF (ZMod L)) ↔ M.Ex (f * f) = 1) ∧ energy (M.ψ * f : SF (ZMod L)) = M.E * M.Ex (f * f) + M.en f f := by
  constructor
  --> ⊢ IsState L ⇑(M.ψ * f) ↔ M.Ex (f * f) = 1
  · simp only [IsState, sq, Ex_flat M h.L2 h.L2]
    --> ⊢ ContDiff ℝ ↑⊤ ⇑(M.ψ * f) ∧ HasCompactSupport ⇑(M.ψ * f) ∧ M.Ex (f * f) = 1 ↔ M.Ex (f * f) = 1
    exact ⟨fun k => k.2.2, fun k => ⟨SF.sm _, h.mull _, k⟩⟩
  --> ⊢ energy ⇑(M.ψ * f) = M.E * M.Ex (f * f) + M.en f f
  have : energy (M.ψ * f : SF (ZMod L)) = Qf M.V (M.ψ * f) := by simp only [energy, Qf, D_def, R.V, ringV_ap, potential]
  rw [this, Qf_eq _ (h.mull _), show Hop M.V (M.ψ * f) = M.ψ * (Lop M.U f + M.E • f) from SF.ext (M.transform f),
    Ex_flat M h.L2 ((h.Lop _).add (h.smul _)).L2, mul_add, map_add, M.green' (M.dom_H1 (M.cs_dom h)) (M.cs_dom h)]
  --> ⊢ M.en f f + M.Ex (f * M.E • f) = M.E * M.Ex (f * f) + M.en f f
  simp [add_comm]

lemma state_cases (R : IsRing M massSquared quartic) {χ} (h : IsState L χ) :
    ∃ f, CS f ∧ M.Ex (f * f) = 1 ∧ energy χ = M.E + M.en f f ∧ χ = (M.ψ * f : SF (ZMod L)) := by
  obtain ⟨f, c, rfl⟩ : ∃ f, CS f ∧ χ = (M.ψ * f : SF (ZMod L)) :=
    ⟨M.U.exp * SF.mk χ h.1, CS.mull (f := SF.mk χ h.1) h.2.1 _, by rw [M.ψ_inv]; /-> ⊢ χ = ⇑(SF.mk χ ⋯) -/ rfl⟩
  --> ⊢ ∃ f_1, CS f_1 ∧ M.Ex (f_1 * f_1) = 1 ∧ energy ⇑(M.ψ * f) = M.E + M.en f_1 f_1 ∧ ⇑(M.ψ * f) = ⇑(M.ψ * f_1)
  have n := (state_eq R c).1.1 h
  --> n : M.Ex (f * f) = 1
  exact ⟨f, c, n, by rw [(state_eq R c).2, n, mul_one], rfl⟩

lemma state_of (R : IsRing M massSquared quartic) {f} (h : CS f) (p : 0 < M.Ex (f * f)) : ∃ t : ℝ,
    IsState L (M.ψ * t • f : SF (ZMod L)) ∧ energy (M.ψ * t • f : SF (ZMod L)) = M.E + M.en f f / M.Ex (f * f) := by
  obtain ⟨t, ht⟩ : ∃ t, t * t = (M.Ex (f * f))⁻¹ := ⟨_, Real.mul_self_sqrt (by positivity)⟩
  have n : M.Ex (t • f * t • f) = 1 := by rw [smul_mul_smul_comm, map_smul, ht]; /-> ⊢ (M.Ex (f * f))⁻¹ • M.Ex (f * f) = 1 -/ exact inv_mul_cancel₀ p.ne'
  refine ⟨t, (state_eq R (h.smul t)).1.2 n, ?_⟩
  --> ⊢ energy ⇑(M.ψ * t • f) = M.E + M.en f f / M.Ex (f * f)
  rw [(state_eq R (h.smul t)).2, n]
  --> ⊢ M.E * 1 + M.en (t • f) (t • f) = M.E + M.en f f / M.Ex (f * f)
  simp only [Model.en, map_smul, smul_mul_smul_comm, ht, smul_eq_mul, ← Finset.mul_sum]; /-> ⊢ M.E * 1 + ((M.Ex (f * f))⁻¹ * ∑ i, M.Ex ((D i) f * (D i) f)) / 2 = M.E + (∑ i, M.Ex ((D i) f * (D i) f)) / 2 / M.Ex (f * f) -/ ring

theorem Spec.claim (S : Spec M Δ ℓ) (R : IsRing M massSquared quartic) (hb : b < Δ) : ClaimAt L b := by
  obtain ⟨η, c, -, t⟩ := M.approx
  --> η : ℕ → SF (ZMod L);  c : ∀ (n : ℕ), CS (η n)
  --> t : ∀ (f : SF (ZMod L)), M.H1 f → Tendsto (fun n => M.Ex (η n * f)) atTop (𝓝 (M.Ex f)) ∧ Tendsto (fun n => M.Ex (η n * f * (η n * f))) atTop (𝓝 (M.Ex (f * f))) ∧ Tendsto (fun n => M.en (η n * f) (η n * f)) atTop (𝓝 (M.en f f))
  obtain ⟨-, t1, t2⟩ := t 1 (M.pol_H1 (one_mem _))
  --> t1 : Tendsto (fun n => M.Ex (η n * 1 * (η n * 1))) atTop (𝓝 (M.Ex (1 * 1)))
  --> t2 : Tendsto (fun n => M.en (η n * 1) (η n * 1)) atTop (𝓝 (M.en 1 1))
  simp only [mul_one, M.Ex_one, show M.en 1 1 = 0 by simp [Model.en]] at t1 t2
  --> t1 : Tendsto (fun n => M.Ex (η n * η n)) atTop (𝓝 1)
  --> t2 : Tendsto (fun n => M.en (η n) (η n)) atTop (𝓝 0)
  obtain ⟨n, p, q⟩ := ((t1.eventually_const_lt one_pos).and
    ((t2.div t1 one_ne_zero).eventually_lt_const (by linarith : 0 / 1 < (Δ - b) / 2))).exists
  --> n : ℕ;  p : 0 < M.Ex (η n * η n)
  --> q : ((fun n => M.en (η n) (η n)) / fun n => M.Ex (η n * η n)) n < (Δ - b) / 2
  obtain ⟨t, s, e⟩ := state_of R (c n) p
  --> t : ℝ;  s : IsState L ⇑(M.ψ * t • η n)
  --> e : energy ⇑(M.ψ * t • η n) = M.E + M.en (η n) (η n) / M.Ex (η n * η n)
  generalize ⇑(M.ψ * t • η n) = ψ at s e
  --> ψ : (ZMod L → ℝ) → ℝ;  s : IsState L ψ;  e : energy ψ = M.E + M.en (η n) (η n) / M.Ex (η n * η n)
  refine ⟨ψ, s, fun χ s' o => ?_⟩
  --> χ : (ZMod L → ℝ) → ℝ;  s' : IsState L χ;  o : ∫ (φ : ZMod L → ℝ), ψ φ * χ φ = 0
  --> ⊢ energy ψ + b ≤ energy χ
  obtain ⟨f, cf, nf, ef, rfl⟩ := state_cases R s
  --> f : SF (ZMod L);  cf : CS f;  nf : M.Ex (f * f) = 1;  s : IsState L ⇑(M.ψ * f)
  --> e : energy ⇑(M.ψ * f) = M.E + M.en (η n) (η n) / M.Ex (η n * η n)
  --> o : ∫ (φ : ZMod L → ℝ), (M.ψ * f) φ * χ φ = 0;  ef : energy ⇑(M.ψ * f) = M.E + M.en f f
  --> ⊢ energy ⇑(M.ψ * f) + b ≤ energy χ
  obtain ⟨g, cg, ng, eg, rfl⟩ := state_cases R s'
  --> g : SF (ZMod L);  cg : CS g;  ng : M.Ex (g * g) = 1;  s' : IsState L ⇑(M.ψ * g)
  --> o : ∫ (φ : ZMod L → ℝ), (M.ψ * f) φ * (M.ψ * g) φ = 0;  eg : energy ⇑(M.ψ * g) = M.E + M.en g g
  --> ⊢ energy ⇑(M.ψ * f) + b ≤ energy ⇑(M.ψ * g)
  rw [Ex_flat M cf.L2 cg.L2] at o
  --> o : M.Ex (f * g) = 0
  have pf := S.poin f (M.dom_H1 (M.cs_dom cf))
  --> pf : Δ * (M.cv f) f ≤ M.en f f
  have pg := S.poin g (M.dom_H1 (M.cs_dom cg))
  --> pg : Δ * (M.cv g) g ≤ M.en g g
  have cs := M.cv_cs (f := f) (g := g) cf.L2 cg.L2
  --> cs : (M.cv f) g ^ 2 ≤ (M.cv f) f * (M.cv g) g
  simp only [M.cv_eq, nf, ng, o, Pi.div_apply] at pf pg cs q
  --> q : M.en (η n) (η n) / M.Ex (η n * η n) < (Δ - b) / 2;  pf : Δ * (1 - M.Ex f * M.Ex f) ≤ M.en f f
  --> pg : Δ * (1 - M.Ex g * M.Ex g) ≤ M.en g g
  --> cs : (0 - M.Ex f * M.Ex g) ^ 2 ≤ (1 - M.Ex f * M.Ex f) * (1 - M.Ex g * M.Ex g)
  linarith [mul_le_mul_of_nonneg_left cs (M.κ0.le.trans S.ge)]

theorem Spec.not_claim (S : Spec M Δ ℓ) (R : IsRing M massSquared quartic) (hb : Δ < b) : ¬ClaimAt L b := by
  rintro ⟨ψ, s, h⟩
  --> ψ : (ZMod L → ℝ) → ℝ;  s : IsState L ψ
  --> h : ∀ (χ : (ZMod L → ℝ) → ℝ), IsState L χ → ∫ (φ : ZMod L → ℝ), ψ φ * χ φ = 0 → energy ψ + b ≤ energy χ
  --> ⊢ False
  have b0 : 0 < b := by linarith [M.κ0, S.ge]
  obtain ⟨f, cf, -, ef, rfl⟩ := state_cases R s
  --> f : SF (ZMod L);  cf : CS f;  s : IsState L ⇑(M.ψ * f)
  --> h : ∀ (χ : (ZMod L → ℝ) → ℝ), IsState L χ → ∫ (φ : ZMod L → ℝ), (M.ψ * f) φ * χ φ = 0 → energy ⇑(M.ψ * f) + b ≤ energy χ
  --> ef : energy ⇑(M.ψ * f) = M.E + M.en f f
  have key : ∀ g, M.H1 g → M.Ex (f * g) = 0 → b * M.Ex (g * g) ≤ M.en g g := fun g hg o => by
    --> g : SF (ZMod L);  hg : M.H1 g;  o : M.Ex (f * g) = 0  ⊢ b * M.Ex (g * g) ≤ M.en g g
    obtain ⟨η, c, one, t⟩ := M.approx
    --> η : ℕ → SF (ZMod L);  c : ∀ (n : ℕ), CS (η n)
    --> one : ∀ (n : ℕ) (x : ZMod L → ℝ), ‖x‖ ≤ ↑n → (η n) x = 1
    --> t : ∀ (f : SF (ZMod L)), M.H1 f → Tendsto (fun n => M.Ex (η n * f)) atTop (𝓝 (M.Ex f)) ∧ Tendsto (fun n => M.Ex (η n * f * (η n * f))) atTop (𝓝 (M.Ex (f * f))) ∧ Tendsto (fun n => M.en (η n * f) (η n * f)) atTop (𝓝 (M.en f f))
    obtain ⟨-, t1, t2⟩ := t g hg
    --> t1 : Tendsto (fun n => M.Ex (η n * g * (η n * g))) atTop (𝓝 (M.Ex (g * g)))
    --> t2 : Tendsto (fun n => M.en (η n * g) (η n * g)) atTop (𝓝 (M.en g g))
    obtain ⟨r, -, hr⟩ := HasCompactSupport.exists_pos_le_norm cf
    --> r : ℝ;  hr : ∀ (x : ZMod L → ℝ), r ≤ ‖x‖ → f x = 0
    refine le_of_tendsto_of_tendsto (t1.const_mul b) t2 ((tendsto_natCast_atTop_atTop.eventually_ge_atTop r).mono fun n hn => ?_)
    --> n : ℕ;  hn : r ≤ ↑n
    --> ⊢ (fun x => b * M.Ex (η x * g * (η x * g))) n ≤ (fun n => M.en (η n * g) (η n * g)) n
    have c := (c n).mulr g
    --> c : CS (η n * g)
    have e : f * (η n * g) = f * g := by
      ext x; rcases le_total r ‖x‖ with k | k
      --> x : ZMod L → ℝ;  k : r ≤ ‖x‖  ⊢ (f * (η n * g)) x = (f * g) x
      · simp [hr x k]
      --> x : ZMod L → ℝ;  k : ‖x‖ ≤ r  ⊢ (f * (η n * g)) x = (f * g) x
      · simp [one n x (k.trans hn)]
    dsimp only
    --> ⊢ b * M.Ex (η n * g * (η n * g)) ≤ M.en (η n * g) (η n * g)
    generalize η n * g = u at c e
    --> u : SF (ZMod L);  c : CS u;  e : f * u = f * g  ⊢ b * M.Ex (u * u) ≤ M.en u u
    rcases (M.Ex_sq c.L2).eq_or_lt with p | p
    --> p : 0 = M.Ex (u * u)
    · rw [← p, mul_zero]; /-> ⊢ 0 ≤ M.en u u -/ exact M.en_nonneg (M.dom_H1 (M.cs_dom c))
    --> p : 0 < M.Ex (u * u)
    obtain ⟨t, s', eu⟩ := state_of R c p
    --> t : ℝ;  s' : IsState L ⇑(M.ψ * t • u);  eu : energy ⇑(M.ψ * t • u) = M.E + M.en u u / M.Ex (u * u)
    have := h _ s' (by rw [Ex_flat M cf.L2 (c.smul t).L2]; /-> ⊢ M.Ex (f * t • u) = 0 -/ simp [e, o])
    --> this : energy ⇑(M.ψ * f) + b ≤ energy ⇑(M.ψ * t • u)
    exact (le_div_iff₀ p).1 (by linarith [M.en_nonneg (M.dom_H1 (M.cs_dom cf))])
  have f0 : M.Ex f ≠ 0 := fun k => by
    --> k : M.Ex f = 0
    have := key 1 (M.pol_H1 (one_mem _)) (by simpa)
    --> this : b * M.Ex (1 * 1) ≤ M.en 1 1
    simp [Model.en] at this; /-> this : b ≤ 0 -/ linarith
  obtain ⟨g, hg, lt⟩ := S.sharp b hb
  --> g : SF (ZMod L);  hg : M.H1 g;  lt : M.en g g < b * (M.cv g) g
  have := (mul_le_mul_of_nonneg_left (M.cv_le _) b0.le).trans (key (g - (M.Ex (f * g) / M.Ex f) • 1)
    ⟨sub_mem hg.1 (M.cst_L2 _), by simpa using hg.2⟩ (by simp [mul_sub, f0]))
  --> this : b * (M.cv (g - (M.Ex (f * g) / M.Ex f) • 1)) (g - (M.Ex (f * g) / M.Ex f) • 1) ≤ M.en (g - (M.Ex (f * g) / M.Ex f) • 1) (g - (M.Ex (f * g) / M.Ex f) • 1)
  simp [Model.en] at this lt; /-> lt : (∑ i, M.Ex ((D i) g * (D i) g)) / 2 < b * (M.cv g) g;  this : b * (M.cv g) g ≤ (∑ x, M.Ex ((D x) g * (D x) g)) / 2 -/ linarith

end Gap
end

/-! The gaps of a long ring and of any longer ring are exponentially close. -/
noncomputable section
namespace Gap
open MeasureTheory Filter Topology
attribute [local irreducible] Lop Lap
set_option maxHeartbeats 400000

section
variable {ι ι' : Type} [Fintype ι] [DecidableEq ι] [Fintype ι'] [DecidableEq ι']
  {M : Model ι} {M' : Model ι'} {f g : SF ι} {k z A : ℝ} {w : ι → ℝ} {e : ι → ι'}

lemma outward (ev : ∀ x, M.U (-x) = M.U x) (x : ι → ℝ) : 0 ≤ ∑ i, x i * D i M.U x := by
  obtain ⟨c, hc, h⟩ := exists_hasDerivAt_eq_slope _ _ (by norm_num : (-1 : ℝ) < 1)
    (fun t _ => (line' M.U 0 x t).continuousAt.continuousWithinAt) (fun t _ => line' M.U 0 x t)
  --> c : ℝ;  hc : c ∈ Set.Ioo (-1) 1
  --> h : ∑ i, x i * ((D i) M.U) (0 + c • x) = (M.U (0 + 1 • x) - M.U (0 + -1 • x)) / (1 - -1)
  have := monotone_of_hasDerivAt_nonneg (line' (∑ j, x j • D j M.U) 0 x) (fun t => by
    --> t : ℝ  ⊢ 0 t ≤ (fun x_1 => ∑ i, x i * ((D i) (∑ j, x j • (D j) M.U)) (0 + x_1 • x)) t
    have := M.hess_mono (t • x) (a := x) (b := x) (fun _ _ => mul_self_nonneg _) fun _ => mul_self_nonneg _
    --> this : M.κ * ∑ i, x i * x i ≤ ∑ i, x i * ∑ j, ((D i) ((D j) M.U)) (t • x) * x j
    simpa [mul_comm] using (mul_nonneg M.κ0.le (Finset.sum_nonneg fun _ _ => mul_self_nonneg _)).trans this) hc.2.le
  --> this : (fun t => (∑ j, x j • (D j) M.U) (0 + t • x)) c ≤ (fun t => (∑ j, x j • (D j) M.U) (0 + t • x)) 1
  simp [ev] at h this; /-> h : ∑ x_1, x x_1 * ((D x_1) M.U) (c • x) = 0;  this : ∑ a, x a * ((D a) M.U) (c • x) ≤ ∑ a, x a * ((D a) M.U) x -/ linarith

lemma barrier (ev : ∀ x, M.U (-x) = M.U x) (hw : M.Super k w) (k0 : 0 < k) (s : M.Sol 0 f g) (A0 : 0 ≤ A)
    (h : ∀ i x, |D i g x| ≤ A * w i * (1 + r2 x)) (i x) :
    |D i f x| ≤ A / k * w i * (1 + Fintype.card ι / k + r2 x) := by
  simpa using s.bound le_rfl (S := fun i => (A / k * w i) • ((1 + Fintype.card ι / k) • 1 + r2))
    (fun i => Submodule.smul_mem _ _ (add_mem (M.cst_L2 _) (M.pol_L2 r2_pol))) (fun i x => by
      --> ⊢ |((D i) g) x| ≤ ((Lop M.U) ((A / k * w i) • ((1 + ↑(Fintype.card ι) / k) • 1 + r2))) x + ∑ j, ((D i) ((D j) M.U)) x * ((A / k * w j) • ((1 + ↑(Fintype.card ι) / k) • 1 + r2)) x + 0 * ((A / k * w i) • ((1 + ↑(Fintype.card ι) / k) • 1 + r2)) x
      have w0 := hw.1 i
      --> w0 : 0 < w i
      have r0 := r2_nonneg x
      --> r0 : 0 ≤ r2 x
      have a : -(Fintype.card ι : ℝ) ≤ Lop M.U r2 x := by
        simp [Lop_lap, mul_comm (D _ M.U x), mul_assoc, ← Finset.mul_sum]; /-> ⊢ 0 ≤ ∑ i, x i * ((D i) M.U) x -/ exact outward ev x
      set T := 1 + Fintype.card ι / k + r2 x with hT
      have b := mul_le_mul_of_nonneg_left (hw.2 x i) (by positivity : 0 ≤ A / k * T)
      --> b : A / k * T * (k * w i) ≤ A / k * T * ∑ j, ((D i) ((D j) M.U)) x * w j
      have c : ∑ j, D i (D j M.U) x * (A / k * w j * T) = A / k * T * ∑ j, D i (D j M.U) x * w j := by
        rw [Finset.mul_sum]; /-> ⊢ ∑ j, ((D i) ((D j) M.U)) x * (A / k * w j * T) = ∑ i_1, A / k * T * (((D i) ((D i_1) M.U)) x * w i_1) -/ exact Finset.sum_congr rfl fun j _ => by ring
      have d : A * w i * (1 + r2 x) = A / k * w i * -(Fintype.card ι : ℝ) + A / k * T * (k * w i) := by
        rw [hT]; field_simp; /-> ⊢ A * (1 + r2 x) * k = A * (-↑(Fintype.card ι) + (k + ↑(Fintype.card ι) + r2 x * k)) -/ ring
      simp only [map_smul, map_add, Lop_one, SF.smul_ap, SF.add_ap, SF.one_ap, SF.zero_ap, mul_one, ← hT, c]
      --> ⊢ |((D i) g) x| ≤ A / k * w i * ((1 + ↑(Fintype.card ι) / k) * 0 + ((Lop M.U) r2) x) + A / k * T * ∑ j, ((D i) ((D j) M.U)) x * w j + 0 * (A / k * w i * T)
      linarith [h i x, mul_le_mul_of_nonneg_left a (by positivity : 0 ≤ A / k * w i)]) i x |>.trans_eq
    (show _ = A / k * w i * ((1 + Fintype.card ι / k) * 1 + r2 x) from rfl)

lemma pull_pol (e : ι → ι') (h : f ∈ Pol ι) : pull e f ∈ Pol ι' :=
  Algebra.adjoin_le (S := (Pol ι').comap (pull e)) (by rintro _ ⟨i, rfl⟩; exact co_pol (e i)) h

/-- The difference between the two drifts. -/
def drift (M : Model ι) (M' : Model ι') (e : ι → ι') (i : ι) : SF ι' := D (e i) M'.U - pull e (D i M.U)

lemma Lop_pull (he : e.Injective) (f : SF ι) :
    Lop M'.U (pull e f) = pull e (Lop M.U f) + ∑ i, drift M M' e i * pull e (D i f) := by
  rw [Lop_eq, Lop_eq, map_sum, ← Finset.sum_add_distrib]
  --> ⊢ ∑ i, ((D i) M'.U * (D i) ((pull e) f) - (1 / 2) • (D i) ((D i) ((pull e) f))) = ∑ x, ((pull e) ((D x) M.U * (D x) f - (1 / 2) • (D x) ((D x) f)) + drift M M' e x * (pull e) ((D x) f))
  refine (Fintype.sum_of_injective e he _ _ (fun j h => ?_) fun i => ?_).symm
  --> j : ι';  h : j ∉ Set.range e
  --> ⊢ (D j) M'.U * (D j) ((pull e) f) - (1 / 2) • (D j) ((D j) ((pull e) f)) = 0
  · simp [D_pull_out f fun i k => h ⟨i, k⟩]
  --> i : ι
  --> ⊢ (pull e) ((D i) M.U * (D i) f - (1 / 2) • (D i) ((D i) f)) + drift M M' e i * (pull e) ((D i) f) = (D (e i)) M'.U * (D (e i)) ((pull e) f) - (1 / 2) • (D (e i)) ((D (e i)) ((pull e) f))
  · simp only [D_pull he, drift, map_sub, map_mul, map_smul]; /-> ⊢ (pull e) ((D i) M.U) * (pull e) ((D i) f) - (1 / 2) • (pull e) ((D i) ((D i) f)) + ((D (e i)) M'.U - (pull e) ((D i) M.U)) * (pull e) ((D i) f) = (D (e i)) M'.U * (pull e) ((D i) f) - (1 / 2) • (pull e) ((D i) ((D i) f)) -/ ring

lemma drift_L2 (ev : ∀ x, M.U (-x) = M.U x) (A0 : 0 ≤ A) (hV : ∀ j i x, |D i (D j M.V) x| ≤ A * 1 * (1 + r2 x)) (j) :
    drift M M' e j ∈ L2 M'.μ := by
  have b := barrier ev M.super_one M.κ0 ⟨M.force_dom j, 0, by simp [M.G.force]⟩ A0 (hV j)
  --> b : ∀ (i : ι) (x : ι → ℝ), |((D i) ((D j) M.U)) x| ≤ A / M.κ * 1 * (1 + ↑(Fintype.card ι) / M.κ + r2 x)
  have κ0 := M.κ0
  --> κ0 : 0 < M.κ
  let p : SF ι := |D j M.U 0| • 1 + ∑ _i : ι, (r2 + 1) * (A / M.κ * 1) • ((1 + Fintype.card ι / M.κ) • 1 + r2)
  have hp : p ∈ Pol ι := add_mem (Subalgebra.smul_mem _ (one_mem _) _) (sum_mem fun _ _ => mul_mem
    (add_mem r2_pol (one_mem _)) (Subalgebra.smul_mem _ (add_mem (Subalgebra.smul_mem _ (one_mem _) _) r2_pol) _))
  have : ∀ x, |D j M.U x| ≤ p x := fun x => by
    --> x : ι → ℝ  ⊢ |((D j) M.U) x| ≤ p x
    obtain ⟨c, hc, h⟩ := exists_hasDerivAt_eq_slope _ _ zero_lt_one
      (fun t _ => (line' (D j M.U) 0 x t).continuousAt.continuousWithinAt) (fun t _ => line' (D j M.U) 0 x t)
    --> c : ℝ;  hc : c ∈ Set.Ioo 0 1
    --> h : ∑ i, x i * ((D i) ((D j) M.U)) (0 + c • x) = (((D j) M.U) (0 + 1 • x) - ((D j) M.U) (0 + 0 • x)) / (1 - 0)
    simp only [zero_add, one_smul, zero_smul, sub_zero, div_one] at h
    --> h : ∑ x_1, x x_1 * ((D x_1) ((D j) M.U)) (c • x) = ((D j) M.U) x - ((D j) M.U) 0
    rw [eq_add_of_sub_eq' h.symm]
    --> ⊢ |((D j) M.U) 0 + ∑ x_1, x x_1 * ((D x_1) ((D j) M.U)) (c • x)| ≤ p x
    simp only [p, SF.add_ap, SF.smul_ap, SF.sum_ap, SF.mul_ap, SF.one_ap, mul_one] at b ⊢
    --> b : ∀ (i : ι) (x : ι → ℝ), |((D i) ((D j) M.U)) x| ≤ A / M.κ * (1 + ↑(Fintype.card ι) / M.κ + r2 x)
    --> ⊢ … ≤ |((D j) M.U) 0| + ∑ a, (r2 x + 1) * (A / M.κ * (1 + ↑(Fintype.card ι) / M.κ + r2 x))
    refine (abs_add_le _ _).trans (add_le_add le_rfl ((Finset.abs_sum_le_sum_abs _ _).trans (Finset.sum_le_sum fun i _ => ?_)))
    --> i : ι;  x✝ : i ∈ Finset.univ
    --> ⊢ |x i * ((D i) ((D j) M.U)) (c • x)| ≤ (r2 x + 1) * (A / M.κ * (1 + ↑(Fintype.card ι) / M.κ + r2 x))
    have r0 := r2_nonneg x
    --> r0 : 0 ≤ r2 x
    rw [abs_mul]; gcongr ?_ * ?_
    --> ⊢ |x i| ≤ r2 x + 1
    · exact (norm_le_pi_norm x i).trans (norm_le_r2 x)
    --> ⊢ |((D i) ((D j) M.U)) (c • x)| ≤ A / M.κ * (1 + ↑(Fintype.card ι) / M.κ + r2 x)
    refine (b i _).trans ?_
    --> ⊢ A / M.κ * (1 + ↑(Fintype.card ι) / M.κ + r2 (c • x)) ≤ A / M.κ * (1 + ↑(Fintype.card ι) / M.κ + r2 x)
    gcongr _ * (_ + ?_)
    --> ⊢ r2 (c • x) ≤ r2 x
    simp only [r2_ap, Pi.smul_apply, smul_eq_mul, mul_pow]
    --> ⊢ ∑ x_1, c ^ 2 * x x_1 ^ 2 ≤ ∑ i, x i ^ 2
    exact Finset.sum_le_sum fun i _ => mul_le_of_le_one_left (sq_nonneg _) (pow_le_one₀ hc.1.le hc.2.le)
  exact sub_mem (M'.force_L2 _) (L2_abs (M'.pol_L2 (pull_pol e hp)) fun x => this _)

lemma drift_est (he : e.Injective) (hw : M.Super k w) (hv : M.Super k fun i => 1 / w i) (k0 : 0 < k)
    (dl : ∀ j, drift M M' e j ∈ L2 M'.μ) :
    k ^ 2 * ∑ i, w i ^ 2 * M'.Ex (drift M M' e i * drift M M' e i) ≤
      ∑ i, w i ^ 2 * M'.Ex ((D (e i) M'.V - pull e (D i M.V)) * (D (e i) M'.V - pull e (D i M.V))) := by
  let s := fun i => D (e i) M'.V - pull e (D i M.V)
  have sl : ∀ i, s i ∈ L2 M'.μ := fun i => M'.pol_L2 (sub_mem (D_pol M'.pol _) (pull_pol e (D_pol M.pol _)))
  have eq : ∀ i x, Lop M'.U (drift M M' e i) x = s i x - ∑ j, D i (D j M.U) (fun i => x (e i)) * drift M M' e j x := by
    intro i x
    --> i : ι;  x : ι' → ℝ
    conv_lhs => rw [drift, map_sub, Lop_pull (M := M) he, M.G.force, M'.G.force]
    --> ⊢ ((D (e i)) M'.V - ((pull e) ((D i) M.V) + ∑ i_1, drift M M' e i_1 * (pull e) ((D i_1) ((D i) M.U)))) x = …
    simp [s, D_comm i, mul_comm]; /-> ⊢ ((D (e i)) M'.V) x - ((((D i) M.V) fun i => x (e i)) + ∑ a, (((D a) ((D i) M.U)) fun i => x (e i)) * (drift M M' e a) x) = (((D (e i)) M'.V) x - ((D i) M.V) fun i => x (e i)) - ∑ x_1, (((D x_1) ((D i) M.U)) fun i => x (e i)) * (drift M M' e x_1) x -/ ring
  change _ ≤ ∑ i, w i ^ 2 * M'.Ex (s i * s i)
  --> ⊢ k ^ 2 * ∑ i, w i ^ 2 * M'.Ex (drift M M' e i * drift M M' e i) ≤ ∑ i, w i ^ 2 * M'.Ex (s i * s i)
  clear_value s
  generalize drift M M' e = d at *
  --> d : ι → SF ι';  dl : ∀ (j : ι), d j ∈ L2 M'.μ
  --> eq : ∀ (i : ι) (x : ι' → ℝ), ((Lop M'.U) (d i)) x = (s i) x - ∑ j, (((D i) ((D j) M.U)) fun i => x (e i)) * (d j) x
  --> ⊢ k ^ 2 * ∑ i, w i ^ 2 * M'.Ex (d i * d i) ≤ ∑ i, w i ^ 2 * M'.Ex (s i * s i)
  have int := fun i => ((L2_mul (sl i) (sl i)).const_mul (w i ^ 2)).sub' (((L2_mul (dl i) (dl i)).const_mul (w i ^ 2)).const_mul (k ^ 2))
  --> int : ∀ (i : ι), Integrable (fun a => w i ^ 2 * ((s i) a * (s i) a) - k ^ 2 * (w i ^ 2 * ((d i) a * (d i) a))) M'.μ
  have := (M'.W.grad_L2 (f := fun i => w i • d i) (fun i => Submodule.smul_mem _ _ (dl i))
    ((integrable_finsetSum .univ fun i _ => int i).div_const (2 * k)) fun x => by
      --> x : ι' → ℝ
      --> ⊢ ∑ a, (w a • d a) x * ((Lop M'.U) (w a • d a)) x ≤ (∑ i, (w i ^ 2 * ((s i) x * (s i) x) - k ^ 2 * (w i ^ 2 * ((d i) x * (d i) x)))) / (2 * k)
      set y : ι → ℝ := fun i => x (e i)
      have a : ∑ i, (w i * d i x ^ 2 * ∑ j, D i (D j M.U) y * w j + w i ^ 3 * d i x ^ 2 * ∑ j, D i (D j M.U) y * (1 / w j)) ≤
          ∑ i, 2 * w i ^ 2 * d i x * ∑ j, D i (D j M.U) y * d j x := by
        simp only [Finset.mul_sum, ← Finset.sum_add_distrib]
        --> ⊢ ∑ x_1, ∑ x_2, (w x_1 * (d x_1) x ^ 2 * (((D x_1) ((D x_2) M.U)) y * w x_2) + w x_1 ^ 3 * (d x_1) x ^ 2 * (((D x_1) ((D x_2) M.U)) y * (1 / w x_2))) ≤ ∑ x_1, ∑ i, 2 * w x_1 ^ 2 * (d x_1) x * (((D x_1) ((D i) M.U)) y * (d i) x)
        refine sym_sum_le fun i j => ?_
        --> i j : ι
        --> ⊢ w i * (d i) x ^ 2 * (((D i) ((D j) M.U)) y * w j) + w i ^ 3 * (d i) x ^ 2 * (((D i) ((D j) M.U)) y * (1 / w j)) + (w j * (d j) x ^ 2 * (((D j) ((D i) M.U)) y * w i) + w j ^ 3 * (d j) x ^ 2 * (((D j) ((D i) M.U)) y * (1 / w i))) ≤ 2 * w i ^ 2 * (d i) x * (((D i) ((D j) M.U)) y * (d j) x) + 2 * w j ^ 2 * (d j) x * (((D j) ((D i) M.U)) y * (d i) x)
        have wi := hw.1 i; have wj := hw.1 j
        --> wi : 0 < w i;  wj : 0 < w j
        rw [D_comm j, ← sub_nonpos]
        --> ⊢ … + (w j * (d j) x ^ 2 * (((D i) ((D j) M.U)) y * w i) + w j ^ 3 * (d j) x ^ 2 * (((D i) ((D j) M.U)) y * (1 / w i))) - (… + 2 * w j ^ 2 * (d j) x * (((D i) ((D j) M.U)) y * (d i) x)) ≤ 0
        refine le_of_eq_of_le (b := D i (D j M.U) y * ((w i / w j + w j / w i) * (w i * d i x - w j * d j x) ^ 2)) (by field_simp; ring) ?_
        --> ⊢ ((D i) ((D j) M.U)) y * ((w i / w j + w j / w i) * (w i * (d i) x - w j * (d j) x) ^ 2) ≤ 0
        rcases eq_or_ne i j with rfl | h
        --> wj : 0 < w i
        --> ⊢ ((D i) ((D i) M.U)) y * ((w i / w i + w i / w i) * (w i * (d i) x - w i * (d i) x) ^ 2) ≤ 0
        · simp
        --> h : i ≠ j
        · exact mul_nonpos_of_nonpos_of_nonneg (M.off y i j h) (by positivity)
      rw [le_div_iff₀' (by positivity)]
      --> ⊢ 2 * k * … ≤ ∑ i, …
      refine le_of_sub_nonpos (le_trans ?_ (mul_nonpos_of_nonneg_of_nonpos k0.le (sub_nonpos.2 a)))
      --> ⊢ … - … ≤ k * (∑ i, (w i * (d i) x ^ 2 * ∑ j, ((D i) ((D j) M.U)) y * w j + w i ^ 3 * (d i) x ^ 2 * ∑ j, ((D i) ((D j) M.U)) y * (1 / w j)) - ∑ i, 2 * w i ^ 2 * (d i) x * ∑ j, ((D i) ((D j) M.U)) y * (d j) x)
      rw [Finset.mul_sum, ← Finset.sum_sub_distrib, ← Finset.sum_sub_distrib, Finset.mul_sum]
      --> ⊢ ∑ x_1, (2 * k * ((w x_1 • d x_1) x * ((Lop M'.U) (w x_1 • d x_1)) x) - (w x_1 ^ 2 * ((s x_1) x * (s x_1) x) - k ^ 2 * (w x_1 ^ 2 * ((d x_1) x * (d x_1) x)))) ≤ ∑ i, k * (… + … - …)
      refine Finset.sum_le_sum fun i _ => ?_
      --> i : ι;  x✝ : i ∈ Finset.univ
      --> ⊢ 2 * k * ((w i • d i) x * ((Lop M'.U) (w i • d i)) x) - (w i ^ 2 * ((s i) x * (s i) x) - k ^ 2 * (w i ^ 2 * ((d i) x * (d i) x))) ≤ …
      have wi := hw.1 i
      --> wi : 0 < w i
      have b := mul_le_mul_of_nonneg_left (hv.2 y i) (by positivity : 0 ≤ k * w i ^ 3 * d i x ^ 2)
      --> b : k * w i ^ 3 * (d i) x ^ 2 * (k * (fun i => 1 / w i) i) ≤ k * w i ^ 3 * (d i) x ^ 2 * ∑ j, ((D i) ((D j) M.U)) y * (fun i => 1 / w i) j
      rw [show k * w i ^ 3 * d i x ^ 2 * (k * (1 / w i)) = (k * w i * d i x) ^ 2 by field_simp] at b
      --> b : (k * w i * (d i) x) ^ 2 ≤ k * w i ^ 3 * (d i) x ^ 2 * ∑ j, ((D i) ((D j) M.U)) y * (fun i => 1 / w i) j
      simp only [map_smul, SF.smul_ap, eq]
      --> ⊢ 2 * k * (w i * (d i) x * (w i * ((s i) x - ∑ j, (((D i) ((D j) M.U)) fun i => x (e i)) * (d j) x))) - … ≤ …
      linarith [mul_le_mul_of_nonneg_left (hw.2 y i) (by positivity : 0 ≤ k * w i * d i x ^ 2),
        sq_nonneg (w i * (s i x - k * d i x))]).2
  --> this : 0 ≤ ∫ (x : ι' → ℝ), (∑ i, (w i ^ 2 * ((s i) x * (s i) x) - k ^ 2 * (w i ^ 2 * ((d i) x * (d i) x)))) / (2 * k) ∂M'.μ
  rw [integral_div, le_div_iff₀ (by positivity), zero_mul, integral_finsetSum _ fun i _ => int i] at this
  --> this : 0 ≤ ∑ i, ∫ (a : ι' → ℝ), w i ^ 2 * ((s i) a * (s i) a) - k ^ 2 * (w i ^ 2 * ((d i) a * (d i) a)) ∂M'.μ
  rw [← sub_nonneg, Finset.mul_sum, ← Finset.sum_sub_distrib]
  --> ⊢ 0 ≤ ∑ x, (w x ^ 2 * M'.Ex (s x * s x) - k ^ 2 * (w x ^ 2 * M'.Ex (d x * d x)))
  refine this.trans_eq (Finset.sum_congr rfl fun i _ => ?_)
  --> i : ι;  x✝ : i ∈ Finset.univ
  --> ⊢ ∫ (a : ι' → ℝ), w i ^ 2 * ((s i) a * (s i) a) - k ^ 2 * (w i ^ 2 * ((d i) a * (d i) a)) ∂M'.μ = w i ^ 2 * M'.Ex (s i * s i) - k ^ 2 * (w i ^ 2 * M'.Ex (d i * d i))
  rw [integral_sub ((L2_mul (sl i) (sl i)).const_mul _) (((L2_mul (dl i) (dl i)).const_mul _).const_mul _),
    M'.Ex_mul (sl i) (sl i), M'.Ex_mul (dl i) (dl i)]
  --> ⊢ ∫ (a : ι' → ℝ), w i ^ 2 * ((s i) a * (s i) a) ∂M'.μ - ∫ (a : ι' → ℝ), … ∂M'.μ = w i ^ 2 * ∫ (x : ι' → ℝ), (s i) x * (s i) x ∂M'.μ - k ^ 2 * (w i ^ 2 * ∫ (x : ι' → ℝ), (d i) x * (d i) x ∂M'.μ)
  simp only [integral_const_mul]

/-- Fields dominated by `w` feel little of the difference between the drifts. -/
def Close (M : Model ι) (M' : Model ι') (e : ι → ι') (w : ι → ℝ) (δ : ℝ) : Prop :=
  ∀ h : ι → SF ι', (∀ i x, |h i x| ≤ w i) → ∑ i, drift M M' e i * h i ∈ L2 M'.μ ∧
    M'.Ex ((∑ i, drift M M' e i * h i) * ∑ i, drift M M' e i * h i) ≤ δ ^ 2

lemma close_of {δ : ℝ} (dl : ∀ j, drift M M' e j ∈ L2 M'.μ)
    (h : Fintype.card ι * ∑ i, w i ^ 2 * M'.Ex (drift M M' e i * drift M M' e i) ≤ δ ^ 2) : Close M M' e w δ := by
  intro p hp
  --> p : ι → SF ι';  hp : ∀ (i : ι) (x : ι' → ℝ), |(p i) x| ≤ w i
  --> ⊢ ∑ i, drift M M' e i * p i ∈ L2 M'.μ ∧ M'.Ex ((∑ i, drift M M' e i * p i) * ∑ i, drift M M' e i * p i) ≤ δ ^ 2
  generalize drift M M' e = d at *
  --> d : ι → SF ι';  dl : ∀ (j : ι), d j ∈ L2 M'.μ
  --> h : ↑(Fintype.card ι) * ∑ i, w i ^ 2 * M'.Ex (d i * d i) ≤ δ ^ 2
  --> ⊢ ∑ i, d i * p i ∈ L2 M'.μ ∧ M'.Ex ((∑ i, d i * p i) * ∑ i, d i * p i) ≤ δ ^ 2
  let G : SF ι' := (Fintype.card ι : ℝ) • ∑ i, w i ^ 2 • (d i * d i)
  have i : Integrable (fun x => G x) M'.μ := by
    simp only [G, SF.smul_ap, SF.sum_ap, SF.mul_ap]
    --> ⊢ Integrable (fun x => ↑(Fintype.card ι) * ∑ a, w a ^ 2 * ((d a) x * (d a) x)) M'.μ
    exact (integrable_finsetSum _ fun i _ => (L2_mul (dl i) (dl i)).const_mul _).const_mul _
  have b : ∀ x, (∑ i, d i * p i) x ^ 2 ≤ G x := fun x => by
    --> x : ι' → ℝ  ⊢ (∑ i, d i * p i) x ^ 2 ≤ G x
    simp only [G, SF.smul_ap, SF.sum_ap, SF.mul_ap]
    --> ⊢ (∑ a, (d a) x * (p a) x) ^ 2 ≤ ↑(Fintype.card ι) * ∑ a, w a ^ 2 * ((d a) x * (d a) x)
    refine sq_sum_le_card_mul_sum_sq.trans (mul_le_mul_of_nonneg_left (Finset.sum_le_sum fun i _ => ?_) (by positivity))
    --> i : ι;  x✝ : i ∈ Finset.univ  ⊢ ((d i) x * (p i) x) ^ 2 ≤ w i ^ 2 * ((d i) x * (d i) x)
    linarith [mul_le_mul_of_nonneg_left (sq_le_sq.2 ((hp i x).trans (le_abs_self _))) (sq_nonneg (d i x))]
  exact ⟨L2_le i b, (M'.Ex_sq_le i b).trans (by simpa [G] using h)⟩

lemma seq_lip (hw : M.Super k w) (z0 : 0 ≤ z) (k0 : 0 < k) {u : ℕ → SF ι} (s : ∀ n, M.Sol z (u (n + 1)) ((z + k) • u n))
    (h : ∀ i x, |D i (u 0) x| ≤ w i) (n) : ∀ i x, |D i (u n) x| ≤ w i := by
  induction n with
  --> ⊢ ∀ (i : ι) (x : ι → ℝ), |((D i) (u 0)) x| ≤ w i
  | zero => exact h
  --> ih : ∀ (i : ι) (x : ι → ℝ), |((D i) (u n)) x| ≤ w i
  --> ⊢ ∀ (i : ι) (x : ι → ℝ), |((D i) (u (n + 1))) x| ≤ w i
  | succ n ih => simpa using (s n).lip z0 hw zero_le_one fun i x => by
                   --> i : ι;  x : ι → ℝ  ⊢ |((D i) ((z + k) • u n)) x| ≤ (z + k) * (1 * w i)
                   rw [map_smul, SF.smul_ap, abs_mul, abs_of_pos (by positivity), one_mul]; gcongr _ * ?_; /-> ⊢ |((D i) (u n)) x| ≤ w i -/ exact ih i x

lemma tail_est (hw : M.Super k w) (z0 : 0 ≤ z) (k0 : 0 < k) {u v : ℕ → SF ι}
    (s : ∀ n, M.Sol z (u (n + 1)) ((z + k) • u n)) (t : ∀ n, M.Sol z (v (n + 1)) ((z + k) • v n))
    (h : ∀ i x, |D i (u 0 - v 0) x| ≤ w i) (n o) : |M.cv (co o) (u n) - M.cv (co o) (v n)| ≤ w o / k / 2 := by
  have b := seq_lip hw z0 k0 (u := fun n => u n - v n) (fun n => by
    --> ⊢ M.Sol z (u (n + 1) - v (n + 1)) ((z + k) • (u n - v n))
    obtain ⟨a, c, e⟩ := s n; obtain ⟨b, d, f⟩ := t n
    --> a : u (n + 1) ∈ M.Dom;  c : ℝ;  e : (Lop M.U) (u (n + 1)) = (z + k) • u n - z • u (n + 1) + c • 1
    --> b : v (n + 1) ∈ M.Dom;  d : ℝ;  f : (Lop M.U) (v (n + 1)) = (z + k) • v n - z • v (n + 1) + d • 1
    exact ⟨sub_mem a b, c - d, by rw [map_sub, e, f]; module⟩) h n
  --> b : ∀ (i : ι) (x : ι → ℝ), |((D i) (u n - v n)) x| ≤ w i
  have l : u n - v n ∈ L2 M.μ := (Submodule.smul_mem_iff _ (by positivity : z + k ≠ 0)).1
    (smul_sub (z + k) (u n) (v n) ▸ sub_mem (s n).src (t n).src)
  rw [← map_sub]
  --> ⊢ |(M.cv (co o)) (u n - v n)| ≤ w o / k / 2
  generalize u n - v n = g at b l
  --> g : SF ι;  b : ∀ (i : ι) (x : ι → ℝ), |((D i) g) x| ≤ w i;  l : g ∈ L2 M.μ
  --> ⊢ |(M.cv (co o)) g| ≤ w o / k / 2
  obtain ⟨f, hf⟩ := M.sol_exists le_rfl l
  --> f : SF ι;  hf : M.Sol 0 f g
  have p := hf.lip le_rfl hw (A := k⁻¹) (by positivity) (by simpa [k0.ne'] using b) o
  --> p : ∀ (x : ι → ℝ), |((D o) f) x| ≤ k⁻¹ * w o
  obtain ⟨d, c, e⟩ := hf
  --> d : f ∈ M.Dom;  c : ℝ;  e : (Lop M.U) f = g - 0 • f + c • 1
  have := M.green_co d o
  --> this : (M.cv (co o)) ((Lop M.U) f) = M.Ex ((D o) f) / 2
  simp [e] at this
  --> this : (M.cv (co o)) g = M.Ex ((D o) f) / 2
  rw [this, abs_div, abs_two, M.Ex_eq (M.L2_int ((M.dom_H1 d).2 o))]; gcongr
  --> ⊢ |∫ (x : ι → ℝ), ((D o) f) x ∂M.μ| ≤ w o / k
  simpa [inv_mul_eq_div] using norm_integral_le_of_norm_le_const (f := fun x => D o f x) (ae_of_all M.μ p)

lemma Close.seq {δ : ℝ} (C : Close M M' e w δ) (δ0 : 0 ≤ δ) (he : e.Injective) (z1 : 1 ≤ z) (k0 : 0 < k) (kκ : k ≤ M'.κ)
    {u : ℕ → SF ι} {v : ℕ → SF ι'} (s : ∀ n, M.Sol z (u (n + 1)) ((z + k) • u n))
    (t : ∀ n, M'.Sol z (v (n + 1)) ((z + k) • v n)) (h : v 0 = pull e (u 0)) (b : ∀ n i x, |D i (u n) x| ≤ w i)
    (l : ∀ n, pull e (u n) ∈ L2 M'.μ) (l' : ∀ n, v n ∈ L2 M'.μ) (n : ℕ) :
    M'.cv (v n - pull e (u n)) (v n - pull e (u n)) ≤ (n * δ) ^ 2 := by
  induction n with
  --> ⊢ (M'.cv (v 0 - (pull e) (u 0))) (v 0 - (pull e) (u 0)) ≤ (↑0 * δ) ^ 2
  | zero => simp [h]
  | succ n ih =>
    --> ih : (M'.cv (v n - (pull e) (u n))) (v n - (pull e) (u n)) ≤ (↑n * δ) ^ 2
    --> ⊢ (M'.cv (v (n + 1) - (pull e) (u (n + 1)))) (v (n + 1) - (pull e) (u (n + 1))) ≤ (↑(n + 1) * δ) ^ 2
    obtain ⟨-, c, a⟩ := s n
    --> c : ℝ;  a : (Lop M.U) (u (n + 1)) = (z + k) • u n - z • u (n + 1) + c • 1
    obtain ⟨-, c', a'⟩ := t n
    --> c' : ℝ;  a' : (Lop M'.U) (v (n + 1)) = (z + k) • v n - z • v (n + 1) + c' • 1
    obtain ⟨rl, rv⟩ := C (fun i => pull e (D i (u (n + 1)))) fun i x => b _ _ _
    --> rl : ∑ i, drift M M' e i * (pull e) ((D i) (u (n + 1))) ∈ L2 M'.μ
    --> rv : M'.Ex ((∑ i, drift M M' e i * (pull e) ((D i) (u (n + 1)))) * ∑ i, drift M M' e i * (pull e) ((D i) (u (n + 1)))) ≤ δ ^ 2
    have q := Lop_pull (M := M) (M' := M') he (u (n + 1))
    --> q : (Lop M'.U) ((pull e) (u (n + 1))) = (pull e) ((Lop M.U) (u (n + 1))) + ∑ i, drift M M' e i * (pull e) ((D i) (u (n + 1)))
    generalize ∑ i, drift M M' e i * pull e (D i (u (n + 1))) = r at rl rv q
    --> r : SF ι';  rl : r ∈ L2 M'.μ;  rv : M'.Ex (r * r) ≤ δ ^ 2
    --> q : (Lop M'.U) ((pull e) (u (n + 1))) = (pull e) ((Lop M.U) (u (n + 1))) + r
    have eq : Lop M'.U (v (n + 1) - pull e (u (n + 1))) = ((z + k) • (v n - pull e (u n)) - r) -
        z • (v (n + 1) - pull e (u (n + 1))) + (c' - c) • 1 := by
      rw [map_sub, q, a, a']; simp only [map_add, map_sub, map_smul, map_one]; /-> ⊢ (z + k) • v n - z • v (n + 1) + c' • 1 - ((z + k) • (pull e) (u n) - z • (pull e) (u (n + 1)) + c • 1 + r) = … -/ module
    have l0 := sub_mem (l' n) (l n)
    --> l0 : v n - (pull e) (u n) ∈ L2 M'.μ
    have l1 := sub_mem (l' (n + 1)) (l (n + 1))
    --> l1 : v (n + 1) - (pull e) (u (n + 1)) ∈ L2 M'.μ
    generalize v n - pull e (u n) = g at ih eq l0
    --> g : SF ι';  ih : (M'.cv g) g ≤ (↑n * δ) ^ 2;  eq : … = (z + k) • g - r - … + (c' - c) • 1
    --> l0 : g ∈ L2 M'.μ
    generalize v (n + 1) - pull e (u (n + 1)) = f at eq l1
    --> f : SF ι';  eq : (Lop M'.U) f = (z + k) • g - r - z • f + (c' - c) • 1;  l1 : f ∈ L2 M'.μ
    --> ⊢ (M'.cv f) f ≤ (↑(n + 1) * δ) ^ 2
    have S : M'.Sol z f ((z + k) • g - r) := ⟨⟨l1, show Lop M'.U f ∈ L2 M'.μ from eq ▸ add_mem (sub_mem
      (sub_mem (Submodule.smul_mem _ _ l0) rl) (Submodule.smul_mem _ _ l1)) (M'.cst_L2 _)⟩, _, eq⟩
    have est := S.est (Δ := k) ((mul_le_mul_of_nonneg_right kκ (M'.cv_nonneg l1)).trans (M'.poin.dom S.dom)) (by linarith)
    --> est : (z + k) ^ 2 * (M'.cv f) f ≤ (M'.cv ((z + k) • g - r)) ((z + k) • g - r)
    have y1 : 1 ≤ z + k := by linarith
    generalize z + k = y at est y1
    --> y : ℝ;  est : y ^ 2 * (M'.cv f) f ≤ (M'.cv (y • g - r)) (y • g - r);  y1 : 1 ≤ y
    have rv := (M'.cv_le r).trans rv
    --> rv : (M'.cv r) r ≤ δ ^ 2
    have cs : |M'.cv g r| ≤ n * δ * δ := abs_le_of_sq_le_sq ((M'.cv_cs l0 rl).trans (by
      --> ⊢ (M'.cv g) g * (M'.cv r) r ≤ (↑n * δ * δ) ^ 2
      rw [mul_pow]; exact mul_le_mul ih rv (M'.cv_nonneg rl) (sq_nonneg _))) (by positivity)
    simp only [map_sub, map_smul, LinearMap.sub_apply, LinearMap.smul_apply, smul_eq_mul, M'.cv_comm r g] at est
    --> est : y ^ 2 * (M'.cv f) f ≤ y * (y * (M'.cv g) g - (M'.cv g) r) - (y * (M'.cv g) r - (M'.cv r) r)
    refine le_of_mul_le_mul_left (le_trans (b := (y * (n * δ) + 1 * δ) ^ 2) ?_ ?_) (by positivity : 0 < y ^ 2)
    --> ⊢ y ^ 2 * (M'.cv f) f ≤ (y * (↑n * δ) + 1 * δ) ^ 2
    · linarith [mul_le_mul_of_nonneg_left ih (sq_nonneg y), mul_le_mul_of_nonneg_left (abs_le.1 cs).1 (by linarith : 0 ≤ y)]
    --> ⊢ (y * (↑n * δ) + 1 * δ) ^ 2 ≤ y ^ 2 * (↑(n + 1) * δ) ^ 2
    · calc _ ≤ (y * (n * δ) + y * δ) ^ 2 := by gcongr
        _ = _ := by push_cast; /-> ⊢ (y * (↑n * δ) + y * δ) ^ 2 = y ^ 2 * ((↑n + 1) * δ) ^ 2 -/ ring

lemma Close.mean {δ B : ℝ} (C : Close M M' e w δ) (δ0 : 0 ≤ δ) (he : e.Injective) (s : M.Sol 0 f g) {S : SF ι}
    (hS : S ∈ Pol ι) (S0 : ∀ x, 0 < S x) (b : ∀ i x, |D i f x| ≤ w i * S x) (B0 : 0 ≤ B)
    (hB : M'.Ex (pull e S * pull e S) ≤ B ^ 2) (ig : Integrable (fun x => pull e g x) M'.μ) :
    |M'.Ex (pull e g) - M.Ex g| ≤ δ * B := by
  obtain ⟨d, c, eq⟩ := s
  --> d : f ∈ M.Dom;  c : ℝ;  eq : (Lop M.U) f = g - 0 • f + c • 1
  obtain ⟨rl, rv⟩ := C (fun i => pull e (SF.mk (fun x => D i f x / S x) ((SF.sm _).div S.sm fun x => (S0 x).ne')))
    fun i x => by
      --> i : ι;  x : ι' → ℝ  ⊢ |((pull e) (SF.mk (fun x => ((D i) f) x / S x) ⋯)) x| ≤ w i
      change |D i f _ / S _| ≤ _
      --> ⊢ |(((D i) f) fun i => x (e i)) / S fun i => x (e i)| ≤ w i
      rw [abs_div, abs_of_pos (S0 _), div_le_iff₀ (S0 _)]; /-> ⊢ |((D i) f) fun i => x (e i)| ≤ w i * S fun i => x (e i) -/ exact b _ _
  --> rl : ∑ i, drift M M' e i * (pull e) (SF.mk (fun x => ((D i) f) x / S x) ⋯) ∈ L2 M'.μ
  --> rv : M'.Ex ((∑ i, drift M M' e i * (pull e) (SF.mk (fun x => ((D i) f) x / S x) ⋯)) * ∑ i, drift M M' e i * (pull e) (SF.mk (fun x => ((D i) f) x / S x) ⋯)) ≤ δ ^ 2
  generalize hr : ∑ i, drift M M' e i * _ = r at rl rv
  --> r : SF ι';  hr : ∑ i, drift M M' e i * (pull e) (SF.mk (fun x => ((D i) f) x / S x) ⋯) = r
  --> rl : r ∈ L2 M'.μ;  rv : M'.Ex (r * r) ≤ δ ^ 2
  have Sl := M'.pol_L2 (pull_pol e hS)
  --> Sl : (pull e) S ∈ L2 M'.μ
  have m := M.Ex_Lop d
  --> m : M.Ex ((Lop M.U) f) = 0
  simp [eq] at m
  --> m : M.Ex g + c = 0
  have q : ∀ x, dvg M'.U (fun j => D j (pull e f)) x = -2 * (pull e g x + c + r x * pull e S x) := fun x => by
    --> x : ι' → ℝ
    --> ⊢ (dvg M'.U fun j => (D j) ((pull e) f)) x = -2 * (((pull e) g) x + c + r x * ((pull e) S) x)
    rw [dvg_grad, Lop_pull (M := M) he, eq, ← hr]
    --> ⊢ -2 * ((pull e) (g - 0 • f + c • 1) + ∑ i, drift M M' e i * (pull e) ((D i) f)) x = -2 * (((pull e) g) x + c + (∑ i, drift M M' e i * (pull e) (SF.mk (fun x => ((D i) f) x / S x) ⋯)) x * ((pull e) S) x)
    simp only [SF.add_ap, SF.sum_ap, SF.mul_ap, Finset.sum_mul]
    --> ⊢ -2 * (((pull e) (g - 0 • f + c • 1)) x + ∑ a, (drift M M' e a) x * ((pull e) ((D a) f)) x) = -2 * (((pull e) g) x + c + ∑ i, (drift M M' e i) x * ((pull e) …) x * ((pull e) S) x)
    congr 2
    --> ⊢ ((pull e) (g - 0 • f + c • 1)) x = ((pull e) g) x + c
    · simp
    --> ⊢ ∑ a, (drift M M' e a) x * ((pull e) ((D a) f)) x = ∑ i, (drift M M' e i) x * ((pull e) (SF.mk (fun x => ((D i) f) x / S x) ⋯)) x * ((pull e) S) x
    · exact Finset.sum_congr rfl fun i _ => by rw [mul_assoc]; congr 1; /-> i : ι;  x✝ : i ∈ Finset.univ  ⊢ ((pull e) ((D i) f)) x = ((pull e) (SF.mk (fun x => ((D i) f) x / S x) ⋯)) x * ((pull e) S) x -/ exact (div_mul_cancel₀ _ (S0 _).ne').symm
  have i1 := ig.fun_add (integrable_const c)
  --> i1 : Integrable (fun i => ((pull e) g) i + c) M'.μ
  have := M'.W.ibp' (X := fun j => D j (pull e f)) (fun j => M'.L2_int (by
    --> j : ι'  ⊢ (D j) ((pull e) f) ∈ L2 M'.μ
    by_cases! h : ∃ i, e i = j
    --> h : ∃ i, e i = j
    · obtain ⟨i, rfl⟩ := h
      --> i : ι  ⊢ (D (e i)) ((pull e) f) ∈ L2 M'.μ
      rw [D_pull he]; /-> ⊢ (pull e) ((D i) f) ∈ L2 M'.μ -/ exact L2_abs (Submodule.smul_mem _ (w i) Sl) fun x => b _ _
    --> h : ∀ (i : ι), e i ≠ j
    · rw [D_pull_out f h]; exact zero_mem _)) (by simp only [q]; /-> ⊢ Integrable (fun x => -2 * (((pull e) g) x + c + r x * ((pull e) S) x)) M'.μ -/ exact (i1.fun_add (L2_mul rl Sl)).const_mul _)
  --> this : ∫ (x : ι' → ℝ), (dvg M'.U fun j => (D j) ((pull e) f)) x ∂M'.μ = 0
  simp only [q] at this
  --> this : ∫ (x : ι' → ℝ), -2 * (((pull e) g) x + c + r x * ((pull e) S) x) ∂M'.μ = 0
  rw [integral_const_mul, integral_add i1 (L2_mul rl Sl), integral_add ig (integrable_const c), ← M'.Ex_eq ig,
    integral_const, probReal_univ, one_smul] at this
  --> this : -2 * (M'.Ex ((pull e) g) + c + ∫ (a : ι' → ℝ), r a * ((pull e) S) a ∂M'.μ) = 0
  rw [show M'.Ex (pull e g) - M.Ex g = -∫ x, r x * pull e S x ∂M'.μ by linarith, abs_neg]
  --> ⊢ |∫ (x : ι' → ℝ), r x * ((pull e) S) x ∂M'.μ| ≤ δ * B
  refine abs_le_of_sq_le_sq ((L2_cs rl Sl).trans ?_) (by positivity)
  --> ⊢ (∫ (x : ι' → ℝ), r x ^ 2 ∂M'.μ) * ∫ (x : ι' → ℝ), ((pull e) S) x ^ 2 ∂M'.μ ≤ (δ * B) ^ 2
  rw [mul_pow]; simp only [sq (r _), sq (pull e S _)]
  --> ⊢ (∫ (x : ι' → ℝ), r x * r x ∂M'.μ) * ∫ (x : ι' → ℝ), ((pull e) S) x * ((pull e) S) x ∂M'.μ ≤ δ ^ 2 * B ^ 2
  rw [← M'.Ex_mul rl rl, ← M'.Ex_mul Sl Sl]
  --> ⊢ M'.Ex (r * r) * M'.Ex ((pull e) S * (pull e) S) ≤ δ ^ 2 * B ^ 2
  exact mul_le_mul rv hB (M'.Ex_sq Sl) (sq_nonneg _)
end

variable {L L' : ℕ} [NeZero L] [NeZero L'] {M : Model (ZMod L)} {M' : Model (ZMod L')} {m l k K z : ℝ}

lemma IsRing.co_sq (R : IsRing M m l) (hK : 1 / M.κ ≤ K) (i) : M.Ex (co i * co i) ≤ K := by
  have := var_co M i
  --> this : (M.cv (co i)) (co i) ≤ 1 / (2 * M.κ)
  rw [M.cv_eq, R.Ex_co] at this
  --> this : M.Ex (co i * co i) - 0 * 0 ≤ 1 / (2 * M.κ)
  linarith [one_div_le_one_div_of_le M.κ0 (by linarith [M.κ0] : M.κ ≤ 2 * M.κ)]
lemma IsRing.co_four (R : IsRing M m l) (hK : 1 / M.κ ≤ K) (i) : M.Ex (co i * co i * (co i * co i)) ≤ 3 * K ^ 2 := by
  have p := M.poin _ (M.pol_H1 (mul_mem (co_pol i) (co_pol i)))
  --> p : M.κ * (M.cv (co i * co i)) (co i * co i) ≤ M.en (co i * co i) (co i * co i)
  have e : M.en (co i * co i) (co i * co i) = 2 * M.Ex (co i * co i) := by
    rw [Model.en, Finset.sum_eq_single i (fun j _ h => by simp [h.symm]) (by simp)]
    --> ⊢ M.Ex ((D i) (co i * co i) * (D i) (co i * co i)) / 2 = 2 * M.Ex (co i * co i)
    simp [mul_add, add_mul]; /-> ⊢ M.Ex (co i * co i) + M.Ex (co i * co i) = 2 * M.Ex (co i * co i) -/ ring
  have a := R.co_sq hK i
  --> a : M.Ex (co i * co i) ≤ K
  have b := M.Ex_sq (M.co_dom i).1
  --> b : 0 ≤ M.Ex (co i * co i)
  rw [e, ← le_div_iff₀' M.κ0, M.cv_eq, div_eq_mul_one_div] at p
  --> p : M.Ex (co i * co i * (co i * co i)) - M.Ex (co i * co i) * M.Ex (co i * co i) ≤ 2 * M.Ex (co i * co i) * (1 / M.κ)
  nlinarith

def emb (L L' : ℕ) (i : ZMod L) : ZMod L' := (i.val : ℕ)
lemma emb_inj (h : L ≤ L') : (emb L L').Injective := fun i j e => ZMod.val_injective _ (by
  --> ⊢ i.val = j.val
  rw [← ZMod.val_cast_of_lt (i.val_lt.trans_le h), ← ZMod.val_cast_of_lt (j.val_lt.trans_le h)]; /-> ⊢ (↑i.val).val = (↑j.val).val -/ exact congrArg _ e)
lemma val_next (i : ZMod L) : (i + 1).val = (i.val + 1) % L := by rw [← ZMod.val_natCast]; /-> ⊢ (i + 1).val = (↑(i.val + 1)).val -/ simp
lemma val_prev (i : ZMod L) : (i - 1).val = (i.val + L - 1) % L := by
  rw [← ZMod.val_natCast, Nat.cast_sub (by have := NeZero.pos L; omega)]; /-> ⊢ (i - 1).val = (↑(i.val + L) - ↑1).val -/ simp
lemma emb_next {i : ZMod L} (h : i.val ≠ L - 1) : emb L L' (i + 1) = emb L L' i + 1 := by
  rw [emb, val_next, Nat.mod_eq_of_lt (by have := i.val_lt; omega), Nat.cast_succ, emb]
lemma emb_prev {i : ZMod L} (h : i.val ≠ 0) : emb L L' (i - 1) = emb L L' i - 1 := by
  rw [emb, val_prev, show i.val + L - 1 = i.val - 1 + L by omega, Nat.add_mod_right,
    Nat.mod_eq_of_lt (by have := i.val_lt; omega), Nat.cast_sub (by omega), emb, Nat.cast_one]

/-- The weight `w` is tiny at the cut, and `v` is tiny at the site `o`. -/
def WeightsOK (L o d : ℕ) (b ω : ℝ) (w v : ℕ → ℝ) : Prop :=
  o + d < L ∧ d ≤ o ∧ v 0 = 1 ∧ v (L - 1) = 1 ∧ w 0 ≤ ω ∧ w (L - 1) ≤ ω ∧
  ∀ i < L, 0 < w i ∧ w i ≤ 1 ∧ 0 < v i ∧ v i ≤ 1 ∧ (i < o ∨ o + d < i ∨ w i = 1) ∧ (o - d ≤ i ∧ i < o + d ∨ v i = 1) ∧
    w ((i + 1) % L) + w ((i + L - 1) % L) ≤ b * w i ∧
    1 / w ((i + 1) % L) + 1 / w ((i + L - 1) % L) ≤ b * (1 / w i) ∧
    v ((i + 1) % L) + v ((i + L - 1) % L) ≤ b * v i

lemma ring_close (R : IsRing M m l) (R' : IsRing M' m l) (hL : L ≤ L') (k0 : 0 < k) (hk : 1 / k ≤ K) (hK : 1 / M'.κ ≤ K)
    {w : ZMod L → ℝ} {ω : ℝ} (hw : M.Super k w) (hv : M.Super k fun i => 1 / w i) (K1 : 1 ≤ K)
    (hω : ∀ i : ZMod L, i.val = 0 ∨ i.val = L - 1 → w i ≤ ω) : Close M M' (emb L L') w (4 * K ^ 2 * L * ω) := by
  have m0 := abs_nonneg m; have m1 := le_abs_self m; have m2 := neg_abs_le m; have l0 := R.l0
  --> m0 : 0 ≤ |m|;  m1 : m ≤ |m|;  m2 : -|m| ≤ m;  l0 : 0 ≤ l
  have dl := drift_L2 (M' := M') (e := emb L L') R.even (A := |m| + 4 + 3 * l) (by positivity) fun j i x => by
    --> j i : ZMod L;  x : ZMod L → ℝ  ⊢ |((D i) ((D j) M.V)) x| ≤ (|m| + 4 + 3 * l) * 1 * (1 + r2 x)
    have a := mul_le_mul_of_nonneg_left (sq_le_r2 x j) l0
    --> a : l * x j ^ 2 ≤ l * r2 x
    have b := mul_nonneg l0 (sq_nonneg (x j))
    --> b : 0 ≤ l * x j ^ 2
    have c := r2_nonneg x
    --> c : 0 ≤ r2 x
    have d := mul_nonneg m0 c
    --> d : 0 ≤ |m| * r2 x
    rw [R.V, D_ringV, abs_le]
    --> ⊢ -((|m| + 4 + 3 * l) * 1 * (1 + r2 x)) ≤ ((D i) ((m + 2) • co j + l • co j ^ 3 - co (j + 1) - co (j - 1))) x ∧ ((D i) ((m + 2) • co j + l • co j ^ 3 - co (j + 1) - co (j - 1))) x ≤ (|m| + 4 + 3 * l) * 1 * (1 + r2 x)
    simp [D_pow]; /-> ⊢ (if j - 1 = i then 1 else 0) ≤ (((if j = i then m + 2 else 0) + if j = i then l * (3 * x j ^ 2) else 0) - if j + 1 = i then 1 else 0) + (|m| + 4 + 3 * l) * (1 + r2 x) ∧ ((if j = i then m + 2 else 0) + if j = i then l * (3 * x j ^ 2) else 0) ≤ ((|m| + 4 + 3 * l) * (1 + r2 x) + if j - 1 = i then 1 else 0) + if j + 1 = i then 1 else 0 -/ split_ifs <;> constructor <;> linarith
  --> dl : ∀ (j : ZMod L), drift M M' (emb L L') j ∈ L2 M'.μ
  refine close_of dl ?_
  --> ⊢ ↑(Fintype.card (ZMod L)) * ∑ i, w i ^ 2 * M'.Ex (drift M M' (emb L L') i * drift M M' (emb L L') i) ≤ (4 * K ^ 2 * ↑L * ω) ^ 2
  have est := (drift_est (emb_inj hL) hw hv k0 dl).trans (Finset.sum_le_sum (g := fun _ => ω ^ 2 * (16 * K)) fun i _ => by
    --> i : ZMod L;  x✝ : i ∈ Finset.univ
    --> ⊢ w i ^ 2 * M'.Ex (((D (emb L L' i)) M'.V - (pull (emb L L')) ((D i) M.V)) * ((D (emb L L' i)) M'.V - (pull (emb L L')) ((D i) M.V))) ≤ ω ^ 2 * (16 * K)
    have e : D (emb L L' i) M'.V - pull (emb L L') (D i M.V) =
        co (emb L L' (i + 1)) + co (emb L L' (i - 1)) - co (emb L L' i + 1) - co (emb L L' i - 1) := by
      simp only [R.V, R'.V, D_ringV, map_sub, map_add, map_smul, map_pow, pull_co]; /-> ⊢ (m + 2) • co (emb L L' i) + l • co (emb L L' i) ^ 3 - co (emb L L' i + 1) - co (emb L L' i - 1) - ((m + 2) • co (emb L L' i) + l • co (emb L L' i) ^ 3 - co (emb L L' (i + 1)) - co (emb L L' (i - 1))) = … -/ abel
    rw [e]
    --> ⊢ w i ^ 2 * M'.Ex ((co (emb L L' (i + 1)) + co (emb L L' (i - 1)) - co (emb L L' i + 1) - co (emb L L' i - 1)) * (co (emb L L' (i + 1)) + co (emb L L' (i - 1)) - co (emb L L' i + 1) - co (emb L L' i - 1))) ≤ ω ^ 2 * (16 * K)
    by_cases h : i.val = 0 ∨ i.val = L - 1
    --> h : i.val = 0 ∨ i.val = L - 1
    · generalize emb L L' (i + 1) = a, emb L L' (i - 1) = b, emb L L' i + 1 = c, emb L L' i - 1 = d
      --> a b c d : ZMod L'
      --> ⊢ w i ^ 2 * M'.Ex ((co a + co b - co c - co d) * (co a + co b - co c - co d)) ≤ ω ^ 2 * (16 * K)
      have q := fun a : ZMod L' => mul_mem (co_pol a) (co_pol a)
      --> q : ∀ (a : ZMod L'), co a * co a ∈ Pol (ZMod L')
      refine mul_le_mul_of_nonneg (pow_le_pow_left₀ (hw.1 i).le (hω i h) 2) ((M'.Ex_sq_le (M'.pol_int (Subalgebra.smul_mem _
        (add_mem (add_mem (add_mem (q a) (q b)) (q c)) (q d)) (4 : ℝ))) fun x => ?_).trans ?_) (sq_nonneg _) (by positivity)
      --> x : ZMod L' → ℝ
      --> ⊢ (co a + co b - co c - co d) x ^ 2 ≤ (4 • (co a * co a + co b * co b + co c * co c + co d * co d)) x
      · simp; /-> ⊢ (x a + x b - x c - x d) ^ 2 ≤ 4 * (x a * x a) + 4 * (x b * x b) + 4 * (x c * x c) + 4 * (x d * x d) -/ linarith [sq_nonneg (x a - x b), sq_nonneg (x c - x d), sq_nonneg (x a + x b + x c + x d)]
      --> ⊢ M'.Ex (4 • (co a * co a + co b * co b + co c * co c + co d * co d)) ≤ 16 * K
      · simp; /-> ⊢ 4 * M'.Ex (co a * co a) + 4 * M'.Ex (co b * co b) + 4 * M'.Ex (co c * co c) + 4 * M'.Ex (co d * co d) ≤ 16 * K -/ linarith [R'.co_sq hK a, R'.co_sq hK b, R'.co_sq hK c, R'.co_sq hK d]
    --> h : ¬(i.val = 0 ∨ i.val = L - 1)
    · rw [not_or] at h
      --> h : ¬i.val = 0 ∧ ¬i.val = L - 1
      rw [emb_next h.2, emb_prev h.1]; simp; /-> ⊢ 0 ≤ ω ^ 2 * (16 * K) -/ positivity)
  --> est : k ^ 2 * ∑ i, w i ^ 2 * M'.Ex (drift M M' (emb L L') i * drift M M' (emb L L') i) ≤ ∑ i, ω ^ 2 * (16 * K)
  rw [← le_div_iff₀' (by positivity), div_eq_mul_one_div, ← one_div_pow] at est
  --> est : … ≤ (∑ i, ω ^ 2 * (16 * K)) * (1 / k) ^ 2
  simp only [Finset.sum_const, Finset.card_univ, ZMod.card, nsmul_eq_mul] at est ⊢
  --> est : … ≤ ↑L * (ω ^ 2 * (16 * K)) * (1 / k) ^ 2
  --> ⊢ ↑L * ∑ i, w i ^ 2 * M'.Ex (drift M M' (emb L L') i * drift M M' (emb L L') i) ≤ (4 * K ^ 2 * ↑L * ω) ^ 2
  calc _ ≤ L * (L * (ω ^ 2 * (16 * K)) * (1 / k) ^ 2) * 1 := by rw [mul_one]; /-> ⊢ ↑L * ∑ i, w i ^ 2 * M'.Ex (drift M M' (emb L L') i * drift M M' (emb L L') i) ≤ ↑L * (↑L * (ω ^ 2 * (16 * K)) * (1 / k) ^ 2) -/ gcongr
    _ ≤ L * (L * (ω ^ 2 * (16 * K)) * K ^ 2) * K := by gcongr
    _ = _ := by ring

def seg (L : ℕ) [NeZero L] (a b : ℕ) : SF (ZMod L) := ∑ j ∈ Finset.Ico a b, co (j : ZMod L)
lemma D_seg {a b : ℕ} (h : b < L) (i x) : D i (seg L a b) x = if a ≤ i.val ∧ i.val < b then 1 else 0 := by
  rw [seg, map_sum, SF.sum_ap, Finset.sum_congr rfl (g := fun j => if j = i.val then 1 else 0) fun j hj => by
    --> j : ℕ;  hj : j ∈ Finset.Ico a b  ⊢ ((D i) (co ↑j)) x = if j = i.val then 1 else 0
    simp [← (ZMod.val_injective L).eq_iff, Nat.mod_eq_of_lt ((Finset.mem_Ico.1 hj).2.trans h)]]
  --> ⊢ (∑ j ∈ Finset.Ico a b, if j = i.val then 1 else 0) = if a ≤ i.val ∧ i.val < b then 1 else 0
  simp

/-- The two ends of a segment stand for the segments on either side of one site. -/
lemma IsRing.ends (R : IsRing M m l) {v : ZMod L → ℝ} (hv : M.Super k v) (z0 : 0 ≤ z) (k0 : 0 < k) {p u : ℕ → SF (ZMod L)} {o d : ℕ}
    (od : d ≤ o) (sp : ∀ n, M.Sol z (p (n + 1)) ((z + k) • p n)) (s : ∀ n, M.Sol z (u (n + 1)) ((z + k) • u n))
    (ul : ∀ n, u n ∈ L2 M.μ) (p0 : p 0 = Φ) (u0 : u 0 = seg L o (o + d)) (h : ∀ i x, |1 - D i (seg L (o - d) (o + d)) x| ≤ v i) (n) :
    |M.cv (co o) (p n) - (M.cv (co ((o + d : ℕ) : ZMod L)) (u n) + M.cv (co o) (u n))| ≤ v o / k / 2 := by
  have e : τ (-d : ZMod L) (u 0) + u 0 = seg L (o - d) (o + d) := by
    rw [u0, seg, seg, ← Finset.sum_Ico_consecutive _ (Nat.sub_le o d) (Nat.le_add_right o d), map_sum]; congr 1
    --> ⊢ ∑ x ∈ Finset.Ico o (o + d), (τ (-↑d)) (co ↑x) = ∑ i ∈ Finset.Ico (o - d) o, co ↑i
    nth_rw 1 [← Nat.sub_add_cancel od]
    --> ⊢ ∑ x ∈ Finset.Ico (o - d + d) (o + d), (τ (-↑d)) (co ↑x) = ∑ i ∈ Finset.Ico (o - d) o, co ↑i
    rw [← Finset.sum_Ico_add']; /-> ⊢ ∑ x ∈ Finset.Ico (o - d) o, (τ (-↑d)) (co ↑(x + d)) = ∑ i ∈ Finset.Ico (o - d) o, co ↑i -/ simp
  have := tail_est hv z0 k0 sp (v := fun n => τ (-d : ZMod L) (u n) + u n) (fun n => by
    --> ⊢ M.Sol z ((τ (-↑d)) (u (n + 1)) + u (n + 1)) ((z + k) • ((τ (-↑d)) (u n) + u n))
    obtain ⟨a, c, e⟩ := s n
    --> a : u (n + 1) ∈ M.Dom;  c : ℝ;  e : (Lop M.U) (u (n + 1)) = (z + k) • u n - z • u (n + 1) + c • 1
    refine ⟨add_mem ⟨R.τ_L2 _ a.1, show Lop M.U _ ∈ L2 M.μ from R.τ_Lop _ _ ▸ R.τ_L2 _ a.2⟩ a, c + c, ?_⟩
    --> ⊢ (Lop M.U) ((τ (-↑d)) (u (n + 1)) + u (n + 1)) = (z + k) • ((τ (-↑d)) (u n) + u n) - z • ((τ (-↑d)) (u (n + 1)) + u (n + 1)) + (c + c) • 1
    simp only [map_add, ← R.τ_Lop, e, map_sub, map_smul, map_one]; module) (by simpa only [e, p0, map_sub, D_Φ, SF.sub_ap, SF.one_ap] using h) n o
  --> this : |(M.cv (co ↑o)) (p n) - (M.cv (co ↑o)) ((τ (-↑d)) (u n) + u n)| ≤ v ↑o / k / 2
  have c := (R.τ_Ex (-d) (f := co ((o + d : ℕ) : ZMod L) * u n) (by simpa only [SF.mul_ap] using L2_mul (M.pol_L2 (co_pol _)) (ul n))).2
  --> c : M.Ex ((τ (-↑d)) (co ↑(o + d) * u n)) = M.Ex (co ↑(o + d) * u n)
  rw [map_mul, τ_co, show ((o + d : ℕ) : ZMod L) + -d = o by simp] at c
  --> c : M.Ex (co ↑o * (τ (-↑d)) (u n)) = M.Ex (co ↑(o + d) * u n)
  simpa only [mul_add, map_add, M.cv_eq, R.Ex_co, zero_mul, c, add_zero, sub_zero] using this

theorem ring_compare (R : IsRing M m l) (R' : IsRing M' m l) (hL : L ≤ L') (hκ : M'.κ = M.κ) (k0 : 0 < k) (kκ : k ≤ M'.κ) (hk : 1 / k ≤ K)
    (K1 : 1 ≤ K) (z1 : 1 ≤ z) {o d : ℕ} {ω : ℝ} {w v : ℕ → ℝ} (W : WeightsOK L o d (M.κ ^ 2 + 2 - k ^ 2) ω w v)
    {p : ℕ → SF (ZMod L)} {p' : ℕ → SF (ZMod L')} (p0 : p 0 = Φ) (p0' : p' 0 = Φ)
    (sp : ∀ n, M.Sol z (p (n + 1)) ((z + k) • p n)) (sp' : ∀ n, M'.Sol z (p' (n + 1)) ((z + k) • p' n)) (n : ℕ) :
    |M'.cv (co (emb L L' o)) (p' n) - M.cv (co o) (p n)| ≤
      v o / k + 8 * K ^ 2 * L * ω * (n * K + 8 * L ^ 2 * K ^ 2) := by
  obtain ⟨oL, od, v0, vL, w0, wL, W⟩ := W
  --> oL : o + d < L;  od : d ≤ o;  v0 : v 0 = 1;  vL : v (L - 1) = 1;  w0 : w 0 ≤ ω;  wL : w (L - 1) ≤ ω
  --> W : ∀ i < L, 0 < w i ∧ w i ≤ 1 ∧ 0 < v i ∧ v i ≤ 1 ∧ (i < o ∨ o + d < i ∨ w i = 1) ∧ (o - d ≤ i ∧ i < o + d ∨ v i = 1) ∧ w ((i + 1) % L) + w ((i + L - 1) % L) ≤ (M.κ ^ 2 + 2 - k ^ 2) * w i ∧ 1 / w ((i + 1) % L) + 1 / w ((i + L - 1) % L) ≤ (M.κ ^ 2 + 2 - k ^ 2) * (1 / w i) ∧ v ((i + 1) % L) + v ((i + L - 1) % L) ≤ (M.κ ^ 2 + 2 - k ^ 2) * v i
  choose wp w1 vp v1 wo wv sw si sv using fun i : ZMod L => W i.val i.val_lt
  --> wp : ∀ (i : ZMod L), 0 < w i.val;  w1 : ∀ (i : ZMod L), w i.val ≤ 1;  vp : ∀ (i : ZMod L), 0 < v i.val
  --> v1 : ∀ (i : ZMod L), v i.val ≤ 1;  wo : ∀ (i : ZMod L), i.val < o ∨ o + d < i.val ∨ w i.val = 1
  --> wv : ∀ (i : ZMod L), o - d ≤ i.val ∧ i.val < o + d ∨ v i.val = 1
  --> sw : ∀ (i : ZMod L), w ((i.val + 1) % L) + w ((i.val + L - 1) % L) ≤ (M.κ ^ 2 + 2 - k ^ 2) * w i.val
  --> si : ∀ (i : ZMod L), 1 / w ((i.val + 1) % L) + 1 / w ((i.val + L - 1) % L) ≤ (M.κ ^ 2 + 2 - k ^ 2) * (1 / w i.val)
  --> sv : ∀ (i : ZMod L), v ((i.val + 1) % L) + v ((i.val + L - 1) % L) ≤ (M.κ ^ 2 + 2 - k ^ 2) * v i.val
  rw [show 8 * K ^ 2 * L * ω = 2 * (4 * K ^ 2 * L * ω) by ring]
  --> ⊢ … ≤ v o / k + 2 * (4 * K ^ 2 * ↑L * ω) * (↑n * K + 8 * ↑L ^ 2 * K ^ 2)
  have ec : ∀ j : ℕ, j ≤ o + d → emb L L' j = j := fun j h => by rw [emb, ZMod.val_cast_of_lt (by omega)]
  simp only [← val_next, ← val_prev] at sw si sv
  --> sw : ∀ (i : ZMod L), w (i + 1).val + w (i - 1).val ≤ (M.κ ^ 2 + 2 - k ^ 2) * w i.val
  --> si : ∀ (i : ZMod L), 1 / w (i + 1).val + 1 / w (i - 1).val ≤ (M.κ ^ 2 + 2 - k ^ 2) * (1 / w i.val)
  --> sv : ∀ (i : ZMod L), v (i + 1).val + v (i - 1).val ≤ (M.κ ^ 2 + 2 - k ^ 2) * v i.val
  have z0 : 0 ≤ z := by linarith
  have L1 : (1 : ℝ) ≤ L := by exact_mod_cast NeZero.pos L
  have hK : 1 / M'.κ ≤ K := (one_div_le_one_div_of_le k0 kκ).trans hk
  have he := emb_inj hL
  --> he : Function.Injective (emb L L')
  have hw := R.super (k := k) wp sw
  --> hw : M.Super k fun i => w i.val
  have C := ring_close R R' hL k0 hk hK hw (R.super (k := k) (fun i => one_div_pos.2 (wp i)) si) K1 (ω := ω)
    (by rintro i (h | h) <;> rwa [h])
  --> C : Close M M' (emb L L') (fun i => w i.val) (4 * K ^ 2 * ↑L * ω)
  have δ0 : 0 ≤ 4 * K ^ 2 * L * ω := by have := ((W 0 (NeZero.pos L)).1.trans_le w0); /-> this : 0 < ω -/ positivity
  generalize 4 * K ^ 2 * L * ω = δ at C δ0 ⊢
  --> δ : ℝ;  C : Close M M' (emb L L') (fun i => w i.val) δ;  δ0 : 0 ≤ δ
  --> ⊢ |(M'.cv (co (emb L L' ↑o))) (p' n) - (M.cv (co ↑o)) (p n)| ≤ v o / k + 2 * δ * (↑n * K + 8 * ↑L ^ 2 * K ^ 2)
  obtain ⟨u, u0, ul, s⟩ := M.seq_exists z0 (z + k) (g := seg L o (o + d)) (sum_mem fun i _ => M.pol_L2 (co_pol _))
  --> u : ℕ → SF (ZMod L);  u0 : u 0 = seg L o (o + d);  ul : ∀ (n : ℕ), u n ∈ L2 M.μ
  --> s : ∀ (n : ℕ), M.Sol z (u (n + 1)) ((z + k) • u n)
  replace wo : ∀ i : ZMod L, o ≤ i.val → i.val ≤ o + d → w i.val = 1 := fun i a b => ((wo i).resolve_left a.not_gt).resolve_left b.not_gt
  have b := seq_lip hw z0 k0 s fun i x => by
    --> i : ZMod L;  x : ZMod L → ℝ  ⊢ |((D i) (u 0)) x| ≤ w i.val
    rw [u0, D_seg oL]; split_ifs with h
    --> h : o ≤ i.val ∧ i.val < o + d  ⊢ |1| ≤ w i.val
    · rw [wo i h.1 h.2.le, abs_one]
    --> h : ¬(o ≤ i.val ∧ i.val < o + d)  ⊢ |0| ≤ w i.val
    · simpa using (wp i).le
  --> b : ∀ (n : ℕ) (i : ZMod L) (x : ZMod L → ℝ), |((D i) (u n)) x| ≤ w i.val
  have b1 := fun n i x => (b n i x).trans (w1 i)
  --> b1 : ∀ (n : ℕ) (i : ZMod L) (x : ZMod L → ℝ), |((D i) (u n)) x| ≤ 1
  have pl : ∀ n, pull (emb L L') (u n) ∈ L2 M'.μ := fun n => by
    --> ⊢ (pull (emb L L')) (u n) ∈ L2 M'.μ
    have i := (M'.pol_int (pull_pol (emb L L') (r2_pol (ι := ZMod L)))).const_mul (L : ℝ)
    --> i : Integrable (fun x => ↑L * ((pull (emb L L')) r2) x) M'.μ
    have := L2_le (f := pull (emb L L') (u n) - u n 0 • 1) i fun x => by
      --> x : ZMod L' → ℝ  ⊢ ((pull (emb L L')) (u n) - (u n) 0 • 1) x ^ 2 ≤ ↑L * ((pull (emb L L')) r2) x
      simpa using Model.lip_sq (b1 n) fun i => x (emb L L' i)
    --> this : (pull (emb L L')) (u n) - (u n) 0 • 1 ∈ L2 M'.μ
    simpa using add_mem this (M'.cst_L2 (u n 0))
  obtain ⟨u', u0', ul', s'⟩ := M'.seq_exists z0 (z + k) (pl 0)
  --> u' : ℕ → SF (ZMod L');  u0' : u' 0 = (pull (emb L L')) (u 0);  ul' : ∀ (n : ℕ), u' n ∈ L2 M'.μ
  --> s' : ∀ (n : ℕ), M'.Sol z (u' (n + 1)) ((z + k) • u' n)
  have rest : ∀ i x, |1 - D i (seg L (o - d) (o + d)) x| ≤ v i.val := fun i x => by
    --> i : ZMod L;  x : ZMod L → ℝ  ⊢ |1 - ((D i) (seg L (o - d) (o + d))) x| ≤ v i.val
    rw [D_seg oL]; split_ifs with h
    --> h : o - d ≤ i.val ∧ i.val < o + d  ⊢ |1 - 1| ≤ v i.val
    · simpa using (vp i).le
    --> h : ¬(o - d ≤ i.val ∧ i.val < o + d)  ⊢ |1 - 0| ≤ v i.val
    · simp [(wv i).resolve_left h]
  have ps : ∀ a, seg L' a (o + d) = pull (emb L L') (seg L a (o + d)) := fun a => by
    --> a : ℕ  ⊢ seg L' a (o + d) = (pull (emb L L')) (seg L a (o + d))
    rw [seg, seg, map_sum]; /-> ⊢ ∑ j ∈ Finset.Ico a (o + d), co ↑j = ∑ x ∈ Finset.Ico a (o + d), (pull (emb L L')) (co ↑x) -/ exact Finset.sum_congr rfl fun j h => by rw [pull_co, ec j (Finset.mem_Ico.1 h).2.le]
  have t1 := R.ends (R.super (k := k) vp sv) z0 k0 od sp s ul p0 u0 rest n
  --> t1 : |(M.cv (co ↑o)) (p n) - ((M.cv (co ↑(o + d))) (u n) + (M.cv (co ↑o)) (u n))| ≤ v (↑o).val / k / 2
  obtain ⟨v', vin, vout⟩ : ∃ v' : ZMod L' → ℝ, (∀ i, v' (emb L L' i) = v i.val) ∧ ∀ j, (∀ i, emb L L' i ≠ j) → v' j = 1 :=
    ⟨Function.extend (emb L L') (fun i => v i.val) 1, he.extend_apply _ _, fun j h => Function.extend_apply' _ _ _ (not_exists.2 h)⟩
  have cases : ∀ P : ZMod L' → Prop, (∀ i, P (emb L L' i)) → (∀ j, (∀ i, emb L L' i ≠ j) → P j) → ∀ j, P j :=
    fun P a b j => by by_cases! h : ∃ i, emb L L' i = j; /-> P : ZMod L' → Prop;  a : ∀ (i : ZMod L), P (emb L L' i);  b : ∀ (j : ZMod L'), (∀ (i : ZMod L), emb L L' i ≠ j) → P j;  j : ZMod L';  h : ∃ i, emb L L' i = j  ⊢ P j -/ exacts [h.elim fun i h => h ▸ a i, b j h]
  have v1' : ∀ j, v' j ≤ 1 := cases _ (fun i => vin i ▸ v1 i) fun j h => (vout j h).le
  have b2 : 2 ≤ M.κ ^ 2 + 2 - k ^ 2 := by
    obtain ⟨i, hi⟩ := Finite.exists_min fun i : ZMod L => v i.val
    --> i : ZMod L;  hi : ∀ (x : ZMod L), v i.val ≤ v x.val
    exact le_of_mul_le_mul_right (by linarith [sv i, hi (i + 1), hi (i - 1)]) (vp i)
  have top : ∀ j, v' j = 1 → v' (j + 1) + v' (j - 1) ≤ (M'.κ ^ 2 + 2 - k ^ 2) * v' j := fun j h => by
    --> j : ZMod L';  h : v' j = 1  ⊢ v' (j + 1) + v' (j - 1) ≤ (M'.κ ^ 2 + 2 - k ^ 2) * v' j
    rw [h, hκ]; /-> ⊢ v' (j + 1) + v' (j - 1) ≤ (M.κ ^ 2 + 2 - k ^ 2) * 1 -/ linarith [v1' (j + 1), v1' (j - 1)]
  have t2 := R'.ends (R'.super (k := k) (w := v') (cases _ (fun i => vin i ▸ vp i) fun j h => by simp [vout j h])
    (cases _ (fun i => by
      --> i : ZMod L  ⊢ v' (emb L L' i + 1) + v' (emb L L' i - 1) ≤ (M'.κ ^ 2 + 2 - k ^ 2) * v' (emb L L' i)
      by_cases h : i.val = 0 ∨ i.val = L - 1
      --> h : i.val = 0 ∨ i.val = L - 1
      · exact top _ (by rw [vin]; /-> ⊢ v i.val = 1 -/ rcases h with h | h <;> rwa [h])
      --> h : ¬(i.val = 0 ∨ i.val = L - 1)
      rw [not_or] at h
      --> h : ¬i.val = 0 ∧ ¬i.val = L - 1
      rw [← emb_next h.2, ← emb_prev h.1]; simpa only [vin, hκ] using sv i) fun j h => top j (vout j h))) z0 k0 od sp' s' ul' p0' (by rw [u0', u0, ps])
    (cases _ (fun i x => by rw [ps, D_pull he, vin]; exact rest i _) fun j h x => by simp [ps, D_pull_out _ h, vout j h]) n
  --> t2 : |(M'.cv (co ↑o)) (p' n) - ((M'.cv (co ↑(o + d))) (u' n) + (M'.cv (co ↑o)) (u' n))| ≤ v' ↑o / k / 2
  rw [← ec o (by simp), ← ec (o + d) le_rfl, vin] at t2
  --> t2 : |(M'.cv (co (emb L L' ↑o))) (p' n) - ((M'.cv (co (emb L L' ↑(o + d)))) (u' n) + (M'.cv (co (emb L L' ↑o))) (u' n))| ≤ v (↑o).val / k / 2
  rw [ZMod.val_cast_of_lt (by omega)] at t1 t2
  --> t1 : |(M.cv (co ↑o)) (p n) - ((M.cv (co ↑(o + d))) (u n) + (M.cv (co ↑o)) (u n))| ≤ v o / k / 2
  --> t2 : … ≤ v o / k / 2
  suffices key : ∀ o : ZMod L, w o.val = 1 → |M'.cv (co (emb L L' o)) (u' n) - M.cv (co o) (u n)| ≤ δ * (n * K + 8 * L ^ 2 * K ^ 2) by
    --> key : ∀ (o : ZMod L), w o.val = 1 → |(M'.cv (co (emb L L' o))) (u' n) - (M.cv (co o)) (u n)| ≤ δ * (↑n * K + 8 * ↑L ^ 2 * K ^ 2)
    have a := key o (by apply wo <;> rw [ZMod.val_cast_of_lt (by omega)]; /-> ⊢ o ≤ o + d -/ omega)
    --> a : |(M'.cv (co (emb L L' ↑o))) (u' n) - (M.cv (co ↑o)) (u n)| ≤ δ * (↑n * K + 8 * ↑L ^ 2 * K ^ 2)
    have b := key (o + d : ℕ) (by apply wo <;> rw [ZMod.val_cast_of_lt oL]; omega)
    --> b : |(M'.cv (co (emb L L' ↑(o + d)))) (u' n) - (M.cv (co ↑(o + d))) (u n)| ≤ δ * (↑n * K + 8 * ↑L ^ 2 * K ^ 2)
    rw [abs_le] at t1 t2 a b ⊢
    --> t1 : -(v o / k / 2) ≤ … ∧ (M.cv (co ↑o)) (p n) - ((M.cv (co ↑(o + d))) (u n) + (M.cv (co ↑o)) (u n)) ≤ v o / k / 2
    --> t2 : -(v o / k / 2) ≤ … ∧ (M'.cv (co (emb L L' ↑o))) (p' n) - ((M'.cv (co (emb L L' ↑(o + d)))) (u' n) + (M'.cv (co (emb L L' ↑o))) (u' n)) ≤ v o / k / 2
    --> a : -(δ * (↑n * K + 8 * ↑L ^ 2 * K ^ 2)) ≤ … ∧ (M'.cv (co (emb L L' ↑o))) (u' n) - (M.cv (co ↑o)) (u n) ≤ δ * (↑n * K + 8 * ↑L ^ 2 * K ^ 2)
    --> b : -(δ * (↑n * K + 8 * ↑L ^ 2 * K ^ 2)) ≤ … ∧ (M'.cv (co (emb L L' ↑(o + d)))) (u' n) - (M.cv (co ↑(o + d))) (u n) ≤ δ * (↑n * K + 8 * ↑L ^ 2 * K ^ 2)
    --> ⊢ -(v o / k + …) ≤ (M'.cv (co (emb L L' ↑o))) (p' n) - (M.cv (co ↑o)) (p n) ∧ (M'.cv (co (emb L L' ↑o))) (p' n) - (M.cv (co ↑o)) (p n) ≤ v o / k + 2 * δ * (↑n * K + 8 * ↑L ^ 2 * K ^ 2)
    constructor <;> linarith [t1.1, t1.2, t2.1, t2.2, a.1, a.2, b.1, b.2]
  intro o wo
  --> oL : o✝ + d < L;  od : d ≤ o✝
  --> W : ∀ i < L, 0 < w i ∧ w i ≤ 1 ∧ 0 < v i ∧ v i ≤ 1 ∧ (i < o✝ ∨ o✝ + d < i ∨ w i = 1) ∧ (o✝ - d ≤ i ∧ i < o✝ + d ∨ v i = 1) ∧ …
  --> wv : ∀ (i : ZMod L), o✝ - d ≤ i.val ∧ i.val < o✝ + d ∨ v i.val = 1
  --> ec : ∀ j ≤ o✝ + d, emb L L' ↑j = ↑j;  u0 : u 0 = seg L o✝ (o✝ + d)
  --> wo✝ : ∀ (i : ZMod L), o✝ ≤ i.val → i.val ≤ o✝ + d → w i.val = 1
  --> rest : ∀ (i : ZMod L) (x : ZMod L → ℝ), |1 - ((D i) (seg L (o✝ - d) (o✝ + d))) x| ≤ v i.val
  --> ps : ∀ (a : ℕ), seg L' a (o✝ + d) = (pull (emb L L')) (seg L a (o✝ + d))
  --> t1 : |(M.cv (co ↑o✝)) (p n) - ((M.cv (co ↑(o✝ + d))) (u n) + (M.cv (co ↑o✝)) (u n))| ≤ v o✝ / k / 2
  --> t2 : |(M'.cv (co (emb L L' ↑o✝))) (p' n) - ((M'.cv (co (emb L L' ↑(o✝ + d)))) (u' n) + (M'.cv (co (emb L L' ↑o✝))) (u' n))| ≤ v o✝ / k / 2
  --> o : ZMod L;  wo : w o.val = 1
  have t3 : |M'.cv (co (emb L L' o)) (u' n - pull (emb L L') (u n))| ≤ K * (n * δ) :=
    abs_le_of_sq_le_sq ((M'.cv_cs (M'.co_dom _).1 (sub_mem (ul' n) (pl n))).trans (by
      --> ⊢ (M'.cv (co (emb L L' o))) (co (emb L L' o)) * (M'.cv (u' n - (pull (emb L L')) (u n))) (u' n - (pull (emb L L')) (u n)) ≤ (K * (↑n * δ)) ^ 2
      rw [mul_pow K]
      --> ⊢ … ≤ K ^ 2 * (↑n * δ) ^ 2
      exact mul_le_mul (((M'.cv_le _).trans (R'.co_sq hK _)).trans (le_self_pow₀ K1 two_ne_zero))
        (C.seq δ0 he z1 k0 kκ s s' u0' b pl ul' n) (M'.cv_nonneg (sub_mem (ul' n) (pl n))) (sq_nonneg _))) (by positivity)
  let g := co o * (u n - u n 0 • 1)
  have xb : ∀ (x : ZMod L → ℝ) i, |x i| ≤ 1 + r2 x := fun x i => add_comm (r2 x) 1 ▸ (norm_le_pi_norm x i).trans (norm_le_r2 x)
  have ub : ∀ x, |u n x - u n 0| ≤ L * (1 + r2 x) := fun x => (lipschitz (b1 n) x).trans
    ((Finset.sum_le_sum fun i _ => (one_mul _).trans_le (xb x i)).trans_eq (by rw [Finset.sum_const]; /-> x : ZMod L → ℝ  ⊢ Finset.univ.card • (1 + r2 x) = ↑L * (1 + r2 x) -/ simp only [Finset.card_univ, ZMod.card, nsmul_eq_mul]))
  have r1 : (1 + r2 : SF (ZMod L)) ∈ Pol _ := add_mem (one_mem _) r2_pol
  --> r1 : 1 + r2 ∈ Pol (ZMod L)
  obtain ⟨f, hf⟩ := M.sol_exists le_rfl (g := g) (L2_abs (M.pol_L2 (mul_mem r1 (Subalgebra.smul_mem _ r1 (L : ℝ)))) fun x => by
    --> x : ZMod L → ℝ  ⊢ |g x| ≤ ((1 + r2) * ↑L • (1 + r2)) x
    simp only [g, SF.mul_ap, SF.sub_ap, SF.smul_ap, SF.add_ap, SF.one_ap, mul_one, abs_mul]
    --> ⊢ |(co o) x| * |(u n) x - (u n) 0| ≤ (1 + r2 x) * (↑L * (1 + r2 x))
    exact mul_le_mul (xb x o) (ub x) (abs_nonneg _) ((abs_nonneg _).trans (xb x o)))
  --> f : SF (ZMod L);  hf : M.Sol 0 f g
  have bf := barrier R.even hw k0 hf (A := 2 * L) (by positivity) fun i x => by
    --> i : ZMod L;  x : ZMod L → ℝ  ⊢ |((D i) g) x| ≤ 2 * ↑L * w i.val * (1 + r2 x)
    have r0 := r2_nonneg x; have wi := wp i
    --> r0 : 0 ≤ r2 x;  wi : 0 < w i.val
    have a : |x o * D i (u n) x| ≤ L * ((1 + r2 x) * w i.val) := by
      rw [abs_mul]; /-> ⊢ |x o| * |((D i) (u n)) x| ≤ ↑L * ((1 + r2 x) * w i.val) -/ exact (mul_le_mul (xb x o) (b n i x) (abs_nonneg _) (by positivity)).trans (le_mul_of_one_le_left (by positivity) L1)
    have : D i g x = (if o = i then u n x - u n 0 else 0) + x o * D i (u n) x := by simp [g]
    rw [this]; refine (abs_add_le _ _).trans ?_
    --> ⊢ |if o = i then (u n) x - (u n) 0 else 0| + |x o * ((D i) (u n)) x| ≤ 2 * ↑L * w i.val * (1 + r2 x)
    split_ifs with h
    --> h : o = i  ⊢ |(u n) x - (u n) 0| + |x o * ((D i) (u n)) x| ≤ 2 * ↑L * w i.val * (1 + r2 x)
    · subst h; rw [wo] at a ⊢; /-> wi : 0 < w o.val;  a : |x o * ((D o) (u n)) x| ≤ ↑L * ((1 + r2 x) * 1);  this : ((D o) g) x = (if o = o then (u n) x - (u n) 0 else 0) + x o * ((D o) (u n)) x  ⊢ |(u n) x - (u n) 0| + |x o * ((D o) (u n)) x| ≤ 2 * ↑L * 1 * (1 + r2 x) -/ linarith [ub x]
    --> h : ¬o = i  ⊢ |0| + |x o * ((D i) (u n)) x| ≤ 2 * ↑L * w i.val * (1 + r2 x)
    · rw [abs_zero]; /-> ⊢ 0 + |x o * ((D i) (u n)) x| ≤ 2 * ↑L * w i.val * (1 + r2 x) -/ linarith [abs_nonneg (x o * D i (u n) x)]
  --> bf : ∀ (i : ZMod L) (x : ZMod L → ℝ), |((D i) f) x| ≤ 2 * ↑L / k * w i.val * (1 + ↑(Fintype.card (ZMod L)) / k + r2 x)
  have t4 := C.mean δ0 he hf (S := (2 * L * K) • ((2 * L * K) • 1 + r2)) (B := 8 * L ^ 2 * K ^ 2)
    (Subalgebra.smul_mem _ (add_mem (Subalgebra.smul_mem _ (one_mem _) _) r2_pol) _)
    (fun x => by have := r2_nonneg x; simp only [SF.smul_ap, SF.add_ap, SF.one_ap]; /-> x : ZMod L → ℝ;  this : 0 ≤ r2 x  ⊢ 0 < 2 * ↑L * K * (2 * ↑L * K * 1 + r2 x) -/ positivity)
    (fun i x => (bf i x).trans (by
      --> i : ZMod L;  x : ZMod L → ℝ
      --> ⊢ 2 * ↑L / k * w i.val * (1 + ↑(Fintype.card (ZMod L)) / k + r2 x) ≤ w i.val * ((2 * ↑L * K) • ((2 * ↑L * K) • 1 + r2)) x
      have r0 := r2_nonneg x; have wi := wp i
      --> r0 : 0 ≤ r2 x;  wi : 0 < w i.val
      have := one_le_mul_of_one_le_of_one_le L1 K1
      --> this : 1 ≤ ↑L * K
      simp only [SF.smul_ap, SF.add_ap, SF.one_ap, ZMod.card]
      --> ⊢ 2 * ↑L / k * w i.val * (1 + ↑L / k + r2 x) ≤ w i.val * (2 * ↑L * K * (2 * ↑L * K * 1 + r2 x))
      calc _ = 2 * L * (1 / k) * w i.val * (1 + L * (1 / k) + r2 x) := by ring
        _ ≤ 2 * L * K * w i.val * (L * K + L * K + r2 x) := by gcongr
        _ = _ := by ring)) (by positivity) (by
      --> ⊢ M'.Ex ((pull (emb L L')) ((2 * ↑L * K) • ((2 * ↑L * K) • 1 + r2)) * (pull (emb L L')) ((2 * ↑L * K) • ((2 * ↑L * K) • 1 + r2))) ≤ (8 * ↑L ^ 2 * K ^ 2) ^ 2
      have q := fun a : ZMod L' => mul_mem (co_pol a) (co_pol a)
      --> q : ∀ (a : ZMod L'), co a * co a ∈ Pol (ZMod L')
      refine (M'.Ex_sq_le (g := (2 * (2 * L * K) ^ 2) • ((2 * L * K) ^ 2 • 1 +
        (L : ℝ) • ∑ i, co (emb L L' i) * co (emb L L' i) * (co (emb L L' i) * co (emb L L' i))))
        (M'.pol_int (Subalgebra.smul_mem _ (add_mem (Subalgebra.smul_mem _ (one_mem _) _)
          (Subalgebra.smul_mem _ (sum_mem fun i _ => mul_mem (q _) (q _)) _)) _)) fun x => ?_).trans ?_
      --> x : ZMod L' → ℝ
      --> ⊢ ((pull (emb L L')) …) x ^ 2 ≤ ((2 * (2 * ↑L * K) ^ 2) • ((2 * ↑L * K) ^ 2 • 1 + ↑L • ∑ i, co (emb L L' i) * co (emb L L' i) * (co (emb L L' i) * co (emb L L' i)))) x
      · have a := sq_sum_le_card_mul_sum_sq (s := .univ) (f := fun i => x (emb L L' i) ^ 2)
        --> a : (∑ i, x (emb L L' i) ^ 2) ^ 2 ≤ ↑Finset.univ.card * ∑ i, (x (emb L L' i) ^ 2) ^ 2
        simp only [pull_ap, SF.smul_ap, SF.add_ap, SF.one_ap, SF.sum_ap, SF.mul_ap, co_ap, r2_ap, Finset.card_univ, ZMod.card] at a ⊢
        --> a : (∑ i, x (emb L L' i) ^ 2) ^ 2 ≤ ↑L * ∑ i, (x (emb L L' i) ^ 2) ^ 2
        --> ⊢ (2 * ↑L * K * (2 * ↑L * K * 1 + ∑ i, x (emb L L' i) ^ 2)) ^ 2 ≤ 2 * (2 * ↑L * K) ^ 2 * ((2 * ↑L * K) ^ 2 * 1 + ↑L * ∑ a, x (emb L L' a) * x (emb L L' a) * (x (emb L L' a) * x (emb L L' a)))
        simp only [← sq]
        --> ⊢ … ≤ 2 * (2 * ↑L * K) ^ 2 * ((2 * ↑L * K) ^ 2 * 1 + ↑L * ∑ x_1, (x (emb L L' x_1) ^ 2) ^ 2)
        rw [mul_pow, mul_comm 2 (_ ^ 2), mul_assoc (_ ^ 2)]; gcongr _ * ?_
        --> ⊢ (2 * ↑L * K * 1 + ∑ i, x (emb L L' i) ^ 2) ^ 2 ≤ 2 * ((2 * ↑L * K) ^ 2 * 1 + ↑L * ∑ x_1, (x (emb L L' x_1) ^ 2) ^ 2)
        linarith [sq_nonneg (2 * L * K - ∑ i, x (emb L L' i) ^ 2)]
      --> ⊢ M'.Ex ((2 * (2 * ↑L * K) ^ 2) • ((2 * ↑L * K) ^ 2 • 1 + ↑L • ∑ i, co (emb L L' i) * co (emb L L' i) * (co (emb L L' i) * co (emb L L' i)))) ≤ (8 * ↑L ^ 2 * K ^ 2) ^ 2
      · simp only [map_smul, map_add, map_sum, smul_eq_mul, M'.Ex_one]
        --> ⊢ 2 * (2 * ↑L * K) ^ 2 * ((2 * ↑L * K) ^ 2 * 1 + ↑L * ∑ x, M'.Ex (co (emb L L' x) * co (emb L L' x) * (co (emb L L' x) * co (emb L L' x)))) ≤ (8 * ↑L ^ 2 * K ^ 2) ^ 2
        calc _ ≤ 2 * (2 * L * K) ^ 2 * ((2 * L * K) ^ 2 * 1 + L * ∑ _i : ZMod L, 4 * K ^ 2) := by
              gcongr with i; /-> i : ZMod L;  a✝ : i ∈ Finset.univ  ⊢ M'.Ex (co (emb L L' i) * co (emb L L' i) * (co (emb L L' i) * co (emb L L' i))) ≤ 4 * K ^ 2 -/ linarith [R'.co_four hK (emb L L' i), sq_nonneg K]
          _ = _ := by simp; /-> ⊢ 2 * (2 * ↑L * K) ^ 2 * ((2 * ↑L * K) ^ 2 + ↑L * (↑L * (4 * K ^ 2))) = (8 * ↑L ^ 2 * K ^ 2) ^ 2 -/ ring)
    (by simpa only [g, map_mul, map_sub, map_smul, map_one, pull_co, SF.mul_ap] using
      L2_mul (M'.pol_L2 (co_pol (emb L L' o))) (sub_mem (pl n) (M'.cst_L2 (u n 0))))
  --> t4 : |M'.Ex ((pull (emb L L')) g) - M.Ex g| ≤ δ * (8 * ↑L ^ 2 * K ^ 2)
  rw [show M.Ex g = M.cv (co o) (u n) by simp [g, M.cv_eq, mul_sub, R.Ex_co],
    show M'.Ex (pull (emb L L') g) = M'.cv (co (emb L L' o)) (pull (emb L L') (u n)) by simp [g, M'.cv_eq, mul_sub, R'.Ex_co]] at t4
  --> t4 : |(M'.cv (co (emb L L' o))) ((pull (emb L L')) (u n)) - (M.cv (co o)) (u n)| ≤ δ * (8 * ↑L ^ 2 * K ^ 2)
  rw [map_sub] at t3
  --> t3 : |(M'.cv (co (emb L L' o))) (u' n) - (M'.cv (co (emb L L' o))) ((pull (emb L L')) (u n))| ≤ K * (↑n * δ)
  rw [abs_le] at t3 t4 ⊢
  --> t3 : -(K * (↑n * δ)) ≤ … ∧ (M'.cv (co (emb L L' o))) (u' n) - (M'.cv (co (emb L L' o))) ((pull (emb L L')) (u n)) ≤ K * (↑n * δ)
  --> t4 : -(δ * (8 * ↑L ^ 2 * K ^ 2)) ≤ … ∧ (M'.cv (co (emb L L' o))) ((pull (emb L L')) (u n)) - (M.cv (co o)) (u n) ≤ δ * (8 * ↑L ^ 2 * K ^ 2)
  --> ⊢ -(δ * (↑n * K + 8 * ↑L ^ 2 * K ^ 2)) ≤ … ∧ (M'.cv (co (emb L L' o))) (u' n) - (M.cv (co o)) (u n) ≤ δ * (↑n * K + 8 * ↑L ^ 2 * K ^ 2)
  constructor <;> linarith [t3.1, t3.2, t4.1, t4.2]

/-- Two sequences that are nearly geometric and nearly equal have nearly the same ratio. -/
lemma rates {a b : ℕ → ℝ} {κ c Δ Δ' w w' δ H : ℝ} {n : ℕ} (κ0 : 0 < κ) (c0 : 0 < c) (hc : c ≤ z + Δ) (Δ0 : 0 < Δ)
    (le : Δ ≤ Δ') (hH : Δ ≤ H) (hw : κ ≤ 2 * Δ ^ 2 * w)
    (ha : ∀ n, |a n - w * (c / (z + Δ)) ^ n| ≤ (c / (z + Δ + 2 * κ)) ^ n / (2 * κ))
    (hb : ∀ n, |b n - w' * (c / (z + Δ')) ^ n| ≤ (c / (z + Δ' + 2 * κ)) ^ n / (2 * κ))
    (h : ∀ j ≤ n + 1, |a j - b j| ≤ δ) :
    c / (z + Δ) - c / (z + Δ') ≤ 4 * H ^ 2 / κ * (δ * ((z + H) / c) ^ n + ((z + H) / (z + H + 2 * κ)) ^ n / κ) := by
  have z0 : 0 < z + Δ := by linarith
  have z0' : 0 < z + Δ' := by linarith
  have δ0 : 0 ≤ δ := (abs_nonneg _).trans (h 0 (by simp))
  have k : ∀ j, n ≤ j → j ≤ n + 1 → |w * (c / (z + Δ)) ^ j - w' * (c / (z + Δ')) ^ j| ≤ δ + (c / (z + Δ + 2 * κ)) ^ n / κ := by
    intro j j0 j1
    --> j : ℕ;  j0 : n ≤ j;  j1 : j ≤ n + 1
    have p : (c / (z + Δ' + 2 * κ)) ^ j / (2 * κ) ≤ (c / (z + Δ + 2 * κ)) ^ j / (2 * κ) := by gcongr
    have q : (c / (z + Δ + 2 * κ)) ^ j / (2 * κ) ≤ (c / (z + Δ + 2 * κ)) ^ n / κ / 2 := by
      rw [div_div, mul_comm κ]
      --> ⊢ (c / (z + Δ + 2 * κ)) ^ j / (2 * κ) ≤ (c / (z + Δ + 2 * κ)) ^ n / (2 * κ)
      exact div_le_div_of_nonneg_right (pow_le_pow_of_le_one (by positivity) ((div_le_one (by positivity)).2 (by linarith)) j0) (by positivity)
    have a := abs_le.1 (ha j); have b := abs_le.1 (hb j); have h := abs_le.1 (h j j1)
    --> ha : ∀ (n : ℕ), |a✝ n - w * (c / (z + Δ)) ^ n| ≤ (c / (z + Δ + 2 * κ)) ^ n / (2 * κ)
    --> hb : ∀ (n : ℕ), |b✝ n - w' * (c / (z + Δ')) ^ n| ≤ (c / (z + Δ' + 2 * κ)) ^ n / (2 * κ)
    --> h✝ : ∀ j ≤ n + 1, |a✝ j - b✝ j| ≤ δ
    --> a : -((c / (z + Δ + 2 * κ)) ^ j / (2 * κ)) ≤ a✝ j - w * (c / (z + Δ)) ^ j ∧ a✝ j - w * (c / (z + Δ)) ^ j ≤ (c / (z + Δ + 2 * κ)) ^ j / (2 * κ)
    --> b : -((c / (z + Δ' + 2 * κ)) ^ j / (2 * κ)) ≤ b✝ j - w' * (c / (z + Δ')) ^ j ∧ b✝ j - w' * (c / (z + Δ')) ^ j ≤ (c / (z + Δ' + 2 * κ)) ^ j / (2 * κ)
    --> h : -δ ≤ a✝ j - b✝ j ∧ a✝ j - b✝ j ≤ δ
    rw [abs_le]; /-> ⊢ -(δ + (c / (z + Δ + 2 * κ)) ^ n / κ) ≤ … ∧ w * (c / (z + Δ)) ^ j - w' * (c / (z + Δ')) ^ j ≤ δ + (c / (z + Δ + 2 * κ)) ^ n / κ -/ constructor <;> linarith [a.1, a.2, b.1, b.2, h.1, h.2]
  have k0 := (abs_le.1 (k n le_rfl (by simp))).1
  --> k0 : -(δ + (c / (z + Δ + 2 * κ)) ^ n / κ) ≤ w * (c / (z + Δ)) ^ n - w' * (c / (z + Δ')) ^ n
  have k1 := (abs_le.1 (k (n + 1) (by simp) le_rfl)).2
  --> k1 : w * (c / (z + Δ)) ^ (n + 1) - w' * (c / (z + Δ')) ^ (n + 1) ≤ δ + (c / (z + Δ + 2 * κ)) ^ n / κ
  have x1 : c / (z + Δ') ≤ 1 := (div_le_one z0').2 (by linarith)
  have xx : 0 ≤ c / (z + Δ) - c / (z + Δ') := sub_nonneg.2 (by gcongr)
  have m : w * (c / (z + Δ) - c / (z + Δ')) ≤ 2 * (δ + (c / (z + Δ + 2 * κ)) ^ n / κ) / (c / (z + Δ)) ^ n := by
    rw [le_div_iff₀ (by positivity)]
    --> ⊢ w * (c / (z + Δ) - c / (z + Δ')) * (c / (z + Δ)) ^ n ≤ 2 * (δ + (c / (z + Δ + 2 * κ)) ^ n / κ)
    rw [pow_succ, pow_succ] at k1
    --> k1 : w * ((c / (z + Δ)) ^ n * (c / (z + Δ))) - w' * ((c / (z + Δ')) ^ n * (c / (z + Δ'))) ≤ δ + (c / (z + Δ + 2 * κ)) ^ n / κ
    have a := mul_le_mul_of_nonneg_left k0 (by positivity : 0 ≤ c / (z + Δ'))
    --> ha : ∀ (n : ℕ), |a✝ n - w * (c / (z + Δ)) ^ n| ≤ (c / (z + Δ + 2 * κ)) ^ n / (2 * κ)
    --> h : ∀ j ≤ n + 1, |a✝ j - b j| ≤ δ
    --> a : c / (z + Δ') * -(δ + (c / (z + Δ + 2 * κ)) ^ n / κ) ≤ c / (z + Δ') * (w * (c / (z + Δ)) ^ n - w' * (c / (z + Δ')) ^ n)
    have b := mul_le_mul_of_nonneg_left x1 (by positivity : 0 ≤ δ + (c / (z + Δ + 2 * κ)) ^ n / κ)
    --> hb : ∀ (n : ℕ), |b✝ n - w' * (c / (z + Δ')) ^ n| ≤ (c / (z + Δ' + 2 * κ)) ^ n / (2 * κ)
    --> h : ∀ j ≤ n + 1, |a✝ j - b✝ j| ≤ δ
    --> b : (δ + (c / (z + Δ + 2 * κ)) ^ n / κ) * (c / (z + Δ')) ≤ (δ + (c / (z + Δ + 2 * κ)) ^ n / κ) * 1
    generalize c / (z + Δ') = x', c / (z + Δ) = x, δ + (c / (z + Δ + 2 * κ)) ^ n / κ = t at k1 a b ⊢
    --> x' x t : ℝ;  k1 : w * (x ^ n * x) - w' * (x' ^ n * x') ≤ t
    --> a : x' * -t ≤ x' * (w * x ^ n - w' * x' ^ n);  b : t * x' ≤ t * 1  ⊢ w * (x - x') * x ^ n ≤ 2 * t
    linarith
  have r : (z + Δ) / (z + Δ + 2 * κ) ≤ (z + H) / (z + H + 2 * κ) := by
    rw [div_le_div_iff₀ (by positivity) (by linarith)]; /-> ⊢ (z + Δ) * (z + H + 2 * κ) ≤ (z + H) * (z + Δ + 2 * κ) -/ nlinarith
  calc _ ≤ 2 * Δ ^ 2 / κ * (w * (c / (z + Δ) - c / (z + Δ'))) := by
        rw [← mul_assoc, div_mul_eq_mul_div]; /-> ⊢ c / (z + Δ) - c / (z + Δ') ≤ 2 * Δ ^ 2 * w / κ * (c / (z + Δ) - c / (z + Δ')) -/ exact le_mul_of_one_le_left xx ((one_le_div κ0).2 hw)
    _ ≤ 2 * Δ ^ 2 / κ * (2 * (δ + (c / (z + Δ + 2 * κ)) ^ n / κ) / (c / (z + Δ)) ^ n) := by gcongr
    _ = 4 * Δ ^ 2 / κ * (δ * ((z + Δ) / c) ^ n + ((z + Δ) / (z + Δ + 2 * κ)) ^ n / κ) := by
        simp only [div_pow]; field_simp; /-> ⊢ 2 ^ 2 = 4 -/ ring
    _ ≤ _ := by gcongr 4 * ?_ ^ 2 / κ * (δ * ((z + ?_) / c) ^ n + ?_ ^ n / κ)

def FiniteOK (L n : ℕ) (κ k K z ω vo Δl Δh lo hi err : ℝ) : Prop :=
  0 < k ∧ k ≤ κ ∧ 1 / k ≤ K ∧ 1 ≤ K ∧ 1 ≤ z ∧ 0 ≤ lo ∧ lo < Δl ∧ Δh < hi ∧
  4 * Δh ^ 2 / κ * ((vo / k + 8 * K ^ 2 * L * ω * ((n + 1) * K + 8 * L ^ 2 * K ^ 2)) * ((z + Δh) / (z + k)) ^ n +
    ((z + Δh) / (z + Δh + 2 * κ)) ^ n / κ) ≤ err ∧
  err < (z + k) / (z + lo) - (z + k) / (z + Δl) ∧ err < (z + k) / (z + Δh) - (z + k) / (z + hi)

theorem finite_size (R : IsRing M m l) (R' : IsRing M' m l) (hL : L ≤ L') (hκ : M'.κ = M.κ) {Δ Δ' ℓ ℓ'}
    (S : Spec M Δ ℓ) (S' : Spec M' Δ' ℓ') {o d n : ℕ} {ω Δl Δh lo hi err : ℝ} {w v : ℕ → ℝ}
    (W : WeightsOK L o d (M.κ ^ 2 + 2 - k ^ 2) ω w v) (F : FiniteOK L n M.κ k K z ω (v o) Δl Δh lo hi err)
    (h : Δl ≤ Δ ∧ Δ ≤ Δh) : lo < Δ' ∧ Δ' < hi := by
  obtain ⟨k0, kκ, hk, K1, z1, lo0, l1, h1, e0, e1, e2⟩ := F
  --> k0 : 0 < k;  kκ : k ≤ M.κ;  hk : 1 / k ≤ K;  K1 : 1 ≤ K;  z1 : 1 ≤ z;  lo0 : 0 ≤ lo;  l1 : lo < Δl
  --> h1 : Δh < hi
  --> e0 : 4 * Δh ^ 2 / M.κ * ((v o / k + 8 * K ^ 2 * ↑L * ω * ((↑n + 1) * K + 8 * ↑L ^ 2 * K ^ 2)) * ((z + Δh) / (z + k)) ^ n + ((z + Δh) / (z + Δh + 2 * M.κ)) ^ n / M.κ) ≤ err
  --> e1 : err < (z + k) / (z + lo) - (z + k) / (z + Δl)
  --> e2 : err < (z + k) / (z + Δh) - (z + k) / (z + hi)
  obtain ⟨hl, hh⟩ := h
  --> hl : Δl ≤ Δ;  hh : Δ ≤ Δh
  have z0 : 0 < z := by linarith
  have c0 : 0 < z + k := by linarith
  have g := S.ge; have g' := S'.ge; have κ0 := M.κ0
  --> g : M.κ ≤ Δ;  g' : M'.κ ≤ Δ';  κ0 : 0 < M.κ
  obtain ⟨p, a, p0, sp, ha, ma⟩ := S.moments R z0.le c0.le
  --> p : ℕ → SF (ZMod L);  a : ℝ;  p0 : p 0 = Φ;  sp : ∀ (n : ℕ), M.Sol z (p (n + 1)) ((z + k) • p n)
  --> ha : M.κ ≤ 2 * Δ ^ 2 * a
  --> ma : ∀ (n : ℕ) (j : ZMod L), |(M.cv (co j)) (p n) - a * ((z + k) / (z + Δ)) ^ n| ≤ ((z + k) / (z + Δ + 2 * M.κ)) ^ n / (2 * M.κ)
  obtain ⟨p', a', p0', sp', ha', ma'⟩ := S'.moments R' z0.le c0.le
  --> p' : ℕ → SF (ZMod L');  a' : ℝ;  p0' : p' 0 = Φ
  --> sp' : ∀ (n : ℕ), M'.Sol z (p' (n + 1)) ((z + k) • p' n);  ha' : M'.κ ≤ 2 * Δ' ^ 2 * a'
  --> ma' : ∀ (n : ℕ) (j : ZMod L'), |(M'.cv (co j)) (p' n) - a' * ((z + k) / (z + Δ')) ^ n| ≤ ((z + k) / (z + Δ' + 2 * M'.κ)) ^ n / (2 * M'.κ)
  rw [hκ] at ha' ma' g'
  --> g' : M.κ ≤ Δ';  ha' : M.κ ≤ 2 * Δ' ^ 2 * a'
  --> ma' : ∀ (n : ℕ) (j : ZMod L'), … ≤ ((z + k) / (z + Δ' + 2 * M.κ)) ^ n / (2 * M.κ)
  have ω0 : 0 < ω := (W.2.2.2.2.2.2 0 (NeZero.pos L)).1.trans_le W.2.2.2.2.1
  have cmp : ∀ j ≤ n + 1, |M'.cv (co (emb L L' o)) (p' j) - M.cv (co o) (p j)| ≤
      v o / k + 8 * K ^ 2 * L * ω * ((n + 1) * K + 8 * L ^ 2 * K ^ 2) := fun j hj =>
    (ring_compare R R' hL hκ k0 (hκ ▸ kκ) hk K1 z1 W p0 p0' sp sp' j).trans (by gcongr; /-> j : ℕ;  hj : j ≤ n + 1  ⊢ ↑j ≤ ↑n + 1 -/ exact_mod_cast hj)
  constructor <;> by_contra! bad
  --> bad : Δ' ≤ lo  ⊢ False
  · have := (rates κ0 c0 (by linarith) (by linarith) (by linarith : Δ' ≤ Δ) (by linarith : Δ' ≤ Δh) ha'
      (fun n => ma' n _) (fun n => ma n _) cmp).trans e0
    --> this : (z + k) / (z + Δ') - (z + k) / (z + Δ) ≤ err
    have a : (z + k) / (z + lo) ≤ (z + k) / (z + Δ') := by gcongr; /-> ⊢ 0 < z + Δ' -/ linarith
    have b : (z + k) / (z + Δ) ≤ (z + k) / (z + Δl) := by gcongr; /-> ⊢ 0 < z + Δl -/ linarith
    linarith
  --> bad : hi ≤ Δ'  ⊢ False
  · have := (rates κ0 c0 (by linarith) (by linarith) (by linarith : Δ ≤ Δ') hh ha
      (fun n => ma n _) (fun n => ma' n _) fun j hj => (abs_sub_comm _ _).trans_le (cmp j hj)).trans e0
    --> this : (z + k) / (z + Δ) - (z + k) / (z + Δ') ≤ err
    have a : (z + k) / (z + Δ') ≤ (z + k) / (z + hi) := by gcongr; /-> ⊢ 0 < z + hi -/ linarith
    have b : (z + k) / (z + Δh) ≤ (z + k) / (z + Δ) := by gcongr; /-> ⊢ 0 < z + Δ -/ linarith
    linarith

end Gap
end

/-! Matrix product states on a ring, over the dual numbers: the real part is the vacuum, and the
infinitesimal part is the phonon. -/
noncomputable section
namespace Gap
open MeasureTheory Filter Topology Matrix Finset
open scoped ContDiff Kronecker

def K1 : Type := DualNumber ℝ
instance : NormedCommRing K1 := inferInstanceAs (NormedCommRing (DualNumber ℝ))
instance : NormedAlgebra ℝ K1 := inferInstanceAs (NormedAlgebra ℝ (DualNumber ℝ))
instance : Module.Finite ℝ K1 := inferInstanceAs (Module.Finite ℝ (ℝ × ℝ))
def K2 : Type := DualNumber K1
instance : NormedCommRing K2 := inferInstanceAs (NormedCommRing (DualNumber K1))
instance : NormedAlgebra ℝ K2 := inferInstanceAs (NormedAlgebra ℝ (DualNumber K1))
instance : Module.Finite ℝ K2 := inferInstanceAs (Module.Finite ℝ (K1 × K1))

def c1 : ℕ → K1 →ₗ[ℝ] ℝ
  | 0 => LinearMap.fst ℝ ℝ ℝ
  | _ + 1 => LinearMap.snd ℝ ℝ ℝ
def c2 (s : ℕ) : ℕ → K2 →ₗ[ℝ] ℝ
  | 0 => c1 s ∘ₗ LinearMap.fst ℝ K1 K1
  | _ + 1 => c1 s ∘ₗ LinearMap.snd ℝ K1 K1
def mk1 (f : ℕ → ℝ) : K1 := (f 0, f 1)
def mk2 (f : ℕ → ℕ → ℝ) : K2 := (mk1 (f · 0), mk1 (f · 1))
lemma c1_mk {s} (h : s < 2) (f) : c1 s (mk1 f) = f s := by interval_cases s <;> rfl
lemma c2_mk {s t} (h : s < 2) (k : t < 2) (f) : c2 s t (mk2 f) = f s t := by
  interval_cases s <;> interval_cases t <;> rfl
lemma K1.ext {x y : K1} (h : ∀ s < 2, c1 s x = c1 s y) : x = y := Prod.ext (h 0 (by simp)) (h 1 (by simp))
lemma K2.ext {x y : K2} (h : ∀ s < 2, ∀ t < 2, c2 s t x = c2 s t y) : x = y :=
  Prod.ext (K1.ext fun s k => h s k 0 (by simp)) (K1.ext fun s k => h s k 1 (by simp))
lemma c1_mul0 (x y : K1) : c1 0 (x * y) = c1 0 x * c1 0 y := rfl
lemma c1_mul1 (x y : K1) : c1 1 (x * y) = c1 0 x * c1 1 y + c1 1 x * c1 0 y := rfl
lemma c1_one (s) : c1 s 1 = if s = 0 then 1 else 0 := by cases s <;> rfl
lemma c2_one (s t) : c2 s t 1 = if s = 0 ∧ t = 0 then 1 else 0 := by cases s <;> cases t <;> rfl
lemma c2_mul {s t} (h : s < 2) (k : t < 2) (x y : K2) :
    c2 s t (x * y) = ∑ u ∈ range (s + 1), ∑ v ∈ range (t + 1), c2 u v x * c2 (s - u) (t - v) y := by
  interval_cases s <;> interval_cases t <;> simp [sum_range_succ]
  --> h k : 0 < 2  ⊢ (c2 0 0) (x * y) = (c2 0 0) x * (c2 0 0) y
  · rfl
  --> h : 0 < 2;  k : 1 < 2  ⊢ (c2 0 1) (x * y) = (c2 0 0) x * (c2 0 1) y + (c2 0 1) x * (c2 0 0) y
  · rfl
  --> h : 1 < 2;  k : 0 < 2  ⊢ (c2 1 0) (x * y) = (c2 0 0) x * (c2 1 0) y + (c2 1 0) x * (c2 0 0) y
  · rfl
  --> h k : 1 < 2
  --> ⊢ (c2 1 1) (x * y) = (c2 0 0) x * (c2 1 1) y + (c2 0 1) x * (c2 1 0) y + ((c2 1 0) x * (c2 0 1) y + (c2 1 1) x * (c2 0 0) y)
  · rw [add_add_add_comm]; /-> ⊢ (c2 1 1) (x * y) = (c2 0 0) x * (c2 1 1) y + (c2 1 0) x * (c2 0 1) y + ((c2 0 1) x * (c2 1 0) y + (c2 1 1) x * (c2 0 0) y) -/ rfl
lemma K2.norm (x : K2) : ‖x‖ = |c2 0 0 x| + |c2 1 0 x| + (|c2 0 1 x| + |c2 1 1 x|) := by
  have h : ∀ y : K1, ‖y‖ = |c1 0 y| + |c1 1 y| := fun y => TrivSqZeroExt.norm_def (R := ℝ) (M := ℝ) y
  exact (TrivSqZeroExt.norm_def (R := K1) (M := K1) x).trans (congrArg₂ (· + ·) (h _) (h _))
attribute [irreducible] c1 c2 mk1 mk2

def inj (a b : ℕ) (h : a = 1 ∧ b = 0 ∨ a = 0 ∧ b = 1) : K1 →ₐ[ℝ] K2 := AlgHom.ofLinearMap
  ⟨⟨fun x => mk2 fun s t => if s = 0 ∧ t = 0 then c1 0 x else if s = a ∧ t = b then c1 1 x else 0,
    fun x y => K2.ext fun s h t k => by simp only [map_add, c2_mk h k]; /-> ⊢ (if s = 0 ∧ t = 0 then (c1 0) x + (c1 0) y else if s = a ∧ t = b then (c1 1) x + (c1 1) y else 0) = (if s = 0 ∧ t = 0 then (c1 0) x else if s = a ∧ t = b then (c1 1) x else 0) + if s = 0 ∧ t = 0 then (c1 0) y else if s = a ∧ t = b then (c1 1) y else 0 -/ split_ifs <;> simp⟩,
    fun c x => K2.ext fun s h t k => by simp [c2_mk h k]⟩
  (K2.ext fun s h t k => by simp [c2_mk h k, c1_one, c2_one]) fun x y => K2.ext fun s hs t ht => by
    rcases h with ⟨rfl, rfl⟩ | ⟨rfl, rfl⟩ <;> interval_cases s <;> interval_cases t <;>
      simp [c2_mul, c2_mk, sum_range_succ, c1_mul0, c1_mul1]
def i1 := inj 1 0 (by simp)
def i2 := inj 0 1 (by simp)
lemma c2_i1 {s t} (h : s < 2) (k : t < 2) (x) : c2 s t (i1 x) = if t = 0 then c1 s x else 0 := by
  interval_cases s <;> interval_cases t <;> simp [i1, inj, c2_mk]
lemma c2_i2 {s t} (h : s < 2) (k : t < 2) (x) : c2 s t (i2 x) = if s = 0 then c1 t x else 0 := by
  interval_cases s <;> interval_cases t <;> simp [i2, inj, c2_mk]
attribute [irreducible] i1 i2
lemma c2_i1_mul {s t} (h : s < 2) (k : t < 2) (x y) : c2 s t (i1 x * y) = ∑ u ∈ range (s + 1), c1 u x * c2 (s - u) t y := by
  interval_cases s <;> interval_cases t <;> simp [c2_mul, c2_i1, sum_range_succ]
lemma c2_i2_mul {s t} (h : s < 2) (k : t < 2) (x y) : c2 s t (i2 x * y) = ∑ v ∈ range (t + 1), c1 v x * c2 s (t - v) y := by
  interval_cases s <;> interval_cases t <;> simp [c2_mul, c2_i2, sum_range_succ]
lemma c2_pair {s t} (h : s < 2) (k : t < 2) (x y) : c2 s t (i1 x * i2 y) = c1 s x * c1 t y := by
  interval_cases s <;> simp [c2_i1_mul, c2_i2, sum_range_succ, k]

/-- The derivation that counts phonons. -/
def count : K1 →ₗ[ℝ] K1 := (c1 1).smulRight (mk1 fun s => s)
lemma c1_count {s} (h : s < 2) (x) : c1 s (count x) = s * c1 s x := by interval_cases s <;> simp [count, c1_mk]
lemma count_mul (x y) : count (x * y) = count x * y + x * count y := K1.ext fun s h => by
  --> ⊢ (c1 s) (count (x * y)) = (c1 s) (count x * y + x * count y)
  interval_cases s <;> simp [c1_count, c1_mul0, c1_mul1, add_comm]

section
variable {X R S : Type} [MeasureSpace X] [AddCommGroup R] [Module ℝ R] [AddCommGroup S] [Module ℝ S]
def HasInt (Z : X → R) (E : R) : Prop := ∀ Λ : R →ₗ[ℝ] ℝ, Integrable (fun x => Λ (Z x)) ∧ ∫ x, Λ (Z x) = Λ E
lemma HasInt.map {Z : X → R} {E} (h : HasInt Z E) (T : R →ₗ[ℝ] S) : HasInt (fun x => T (Z x)) (T E) :=
  fun Λ => h (Λ ∘ₗ T)
lemma hasInt_smul {f : X → ℝ} (h : Integrable f) (E : R) : HasInt (fun x => f x • E) ((∫ x, f x) • E) := fun Λ => by
  --> ⊢ Integrable (fun x => Λ ((fun x => f x • E) x)) volume ∧ ∫ (x : X), Λ ((fun x => f x • E) x) = Λ ((∫ (x : X), f x) • E)
  simp only [map_smul, smul_eq_mul]; /-> ⊢ Integrable (fun x => f x * Λ E) volume ∧ ∫ (x : X), f x * Λ E = (∫ (x : X), f x) * Λ E -/ exact ⟨h.mul_const _, integral_mul_const _ _⟩
lemma hasInt_sum {α} {s : Finset α} {Z : α → X → R} {E : α → R} (h : ∀ a ∈ s, HasInt (Z a) (E a)) :
    HasInt (fun x => ∑ a ∈ s, Z a x) (∑ a ∈ s, E a) := fun Λ => by
  --> ⊢ Integrable (fun x => Λ ((fun x => ∑ a ∈ s, Z a x) x)) volume ∧ ∫ (x : X), Λ ((fun x => ∑ a ∈ s, Z a x) x) = Λ (∑ a ∈ s, E a)
  simp only [map_sum]
  --> ⊢ Integrable (fun x => ∑ x_1 ∈ s, Λ (Z x_1 x)) volume ∧ ∫ (x : X), ∑ x_1 ∈ s, Λ (Z x_1 x) = ∑ x ∈ s, Λ (E x)
  exact ⟨integrable_finsetSum _ fun a k => (h a k Λ).1,
    (integral_finsetSum _ fun a k => (h a k Λ).1).trans (sum_congr rfl fun a k => (h a k Λ).2)⟩
end

section
variable {L : ℕ} [NeZero L] {R : Type} [Ring R]
def pr (G : ZMod L → R) (a : ZMod L) (k : ℕ) : R := (List.ofFn fun i : Fin k => G (a + (i : ℕ))).prod
@[simp] lemma pr_zero (G : ZMod L → R) (a) : pr G a 0 = 1 := rfl
lemma pr_succ (G : ZMod L → R) (a k) : pr G a (k + 1) = G a * pr G (a + 1) k := by
  simp [pr, List.ofFn_succ, add_assoc, add_comm (1 : ZMod L)]
lemma pr_succ' (G : ZMod L → R) (a k) : pr G a (k + 1) = pr G a k * G (a + k) := by
  rw [pr, List.ofFn_succ']; /-> ⊢ ((List.ofFn fun i => G (a + ↑↑i.castSucc)).concat (G (a + ↑↑(Fin.last k)))).prod = pr G a k * G (a + ↑k) -/ simp [pr]
lemma pr_add (G : ZMod L → R) (a k j) : pr G a k * pr G (a + k) j = pr G a (k + j) := by
  induction j with
  --> ⊢ pr G a k * pr G (a + ↑k) 0 = pr G a (k + 0)
  | zero => simp
  --> ih : pr G a k * pr G (a + ↑k) j = pr G a (k + j)
  --> ⊢ pr G a k * pr G (a + ↑k) (j + 1) = pr G a (k + (j + 1))
  | succ j ih => rw [← add_assoc, pr_succ', pr_succ', ← mul_assoc, ih, Nat.cast_add, add_assoc]
lemma pr_congr {G H : ZMod L → R} {a k} (h : ∀ i < k, G (a + (i : ℕ)) = H (a + i)) : pr G a k = pr H a k := by
  unfold pr; congr 2; funext i; /-> i : Fin k  ⊢ G (a + ↑↑i) = H (a + ↑↑i) -/ exact h i i.2
lemma pr_const (E : R) (a : ZMod L) (k) : pr (fun _ => E) a k = E ^ k := by simp [pr]
lemma cast_ne {k : ℕ} (h : k + 1 < L) : (k + 1 : ZMod L) ≠ 0 := fun e => by
  --> ⊢ False
  have := ZMod.val_cast_of_lt h; /-> this : (↑(k + 1)).val = k + 1 -/ simp [e] at this

variable [Algebra ℝ R] [Module.Finite ℝ R]
lemma hasInt_pr {Z : ZMod L → ℝ → R} {E : ZMod L → R} (h : ∀ i, HasInt (Z i) (E i)) :
    HasInt (fun x : ZMod L → ℝ => pr (fun i => Z i (x i)) 0 L) (pr E 0 L) := by
  let b := Module.finBasis ℝ R
  let e : Fin L ≃ ZMod L := ⟨fun i => (i : ℕ), fun i => ⟨i.val, i.val_lt⟩, fun i => Fin.ext (ZMod.val_cast_of_lt i.2), fun i => by simp⟩
  let P := (MultilinearMap.mkPiAlgebraFin ℝ L R).domDomCongr e
  have ex : ∀ G : ZMod L → R, pr G 0 L = ∑ s : ZMod L → Fin _, (∏ i, b.coord (s i) (G i)) • P fun i => b (s i) := fun G => by
    --> G : ZMod L → R  ⊢ pr G 0 L = ∑ s, (∏ i, (b.coord (s i)) (G i)) • P fun i => b (s i)
    simp only [← P.map_smul_univ]
    --> ⊢ pr G 0 L = ∑ x, P fun i => (b.coord (x i)) (G i) • b (x i)
    rw [← P.map_sum fun i j => b.coord j (G i) • b j]
    --> ⊢ pr G 0 L = P fun i => ∑ j, (b.coord j) (G i) • b j
    simp [P, pr, e]
  --> ex : ∀ (G : ZMod L → R), pr G 0 L = ∑ s, (∏ i, (b.coord (s i)) (G i)) • P fun i => b (s i)
  simp only [ex]
  --> ⊢ HasInt (fun x => ∑ s, (∏ i, (b.coord (s i)) (Z i (x i))) • P fun i => b (s i)) (∑ s, (∏ i, (b.coord (s i)) (E i)) • P fun i => b (s i))
  refine hasInt_sum fun s _ => ?_
  --> s : ZMod L → Fin (Module.finrank ℝ R);  x✝ : s ∈ univ
  --> ⊢ HasInt (fun x => …) ((∏ i, (b.coord (s i)) (E i)) • P fun i => b (s i))
  simp only [← fun i => (h i (b.coord (s i))).2]
  --> ⊢ HasInt … ((∏ x, ∫ (x_1 : ℝ), (b.coord (s x)) (Z x x_1)) • P fun i => b (s i))
  rw [← integral_fintype_prod_volume_eq_prod]
  --> ⊢ HasInt … ((∫ (x : ZMod L → ℝ), ∏ i, (b.coord (s i)) (Z i (x i))) • P fun i => b (s i))
  exact hasInt_smul (Integrable.fintype_prod (f := fun i x => b.coord (s i) (Z i x)) fun i => (h i _).1) _

def WS {X : Type} [NormedAddCommGroup X] [NormedSpace ℝ X] (Z : X → R) : Prop :=
  ∀ Λ : R →ₗ[ℝ] ℝ, ContDiff ℝ ∞ fun x => Λ (Z x)
lemma WS.mul {Z Y : (ZMod L → ℝ) → R} (h : WS Z) (k : WS Y) : WS fun x => Z x * Y x := fun Λ => by
  --> ⊢ ContDiff ℝ ∞ fun x => Λ ((fun x => Z x * Y x) x)
  let b := Module.finBasis ℝ R
  have : ∀ x, Λ (Z x * Y x) = ∑ j, b.coord j (Z x) * (Λ ∘ₗ LinearMap.mulLeft ℝ (b j)) (Y x) := fun x => by
    --> x : ZMod L → ℝ  ⊢ Λ (Z x * Y x) = ∑ j, (b.coord j) (Z x) * (Λ ∘ₗ LinearMap.mulLeft ℝ (b j)) (Y x)
    conv_lhs => rw [← b.sum_repr (Z x), Finset.sum_mul]
    --> ⊢ Λ (∑ i, (b.repr (Z x)) i • b i * Y x) = ∑ j, (b.coord j) (Z x) * (Λ ∘ₗ LinearMap.mulLeft ℝ (b j)) (Y x)
    simp
  simp only [this]; /-> ⊢ ContDiff ℝ ∞ fun x => ∑ j, (b.coord j) (Z x) * (Λ ∘ₗ LinearMap.mulLeft ℝ (b j)) (Y x) -/ exact ContDiff.sum fun j _ => (h _).mul (k _)
lemma WS.site {Z : ℝ → R} (h : WS Z) (i : ZMod L) : WS fun x : ZMod L → ℝ => Z (x i) :=
  fun Λ => (h Λ).comp (contDiff_apply ℝ ℝ i)
lemma WS.pr {Z : ℝ → R} (h : WS Z) (k) : ∀ a : ZMod L, WS fun x : ZMod L → ℝ => pr (fun i => Z (x i)) a k := by
  induction k with
  --> ⊢ ∀ (a : ZMod L), WS fun x => Gap.pr (fun i => Z (x i)) a 0
  | zero => exact fun _ Λ => contDiff_const (c := Λ 1)
  --> ih : ∀ (a : ZMod L), WS fun x => Gap.pr (fun i => Z (x i)) a k
  --> ⊢ ∀ (a : ZMod L), WS fun x => Gap.pr (fun i => Z (x i)) a (k + 1)
  | succ k ih => intro a; simp only [pr_succ]; /-> a : ZMod L  ⊢ WS fun x => Z (x a) * Gap.pr (fun i => Z (x i)) (a + 1) k -/ exact (h.site a).mul (ih _)
end

variable {L n : ℕ} [NeZero L] {δ : Type} [Fintype δ] [DecidableEq δ]

lemma zmod_const {α} {f : ZMod L → α} (h : ∀ a, f (a + 1) = f a) (a) : f a = f 0 := by
  rw [← ZMod.natCast_zmod_val a]; /-> ⊢ f ↑a.val = f 0 -/ induction a.val <;> simp [*]
lemma tr_rot (hL : L = n + 1) (G : ZMod L → Matrix δ δ K1) (a) : (pr G a (n + 1)).trace = (pr G 0 (n + 1)).trace :=
  zmod_const (f := fun a => (pr G a (n + 1)).trace) (fun a => by
    --> ⊢ (pr G (a + 1) (n + 1)).trace = (pr G a (n + 1)).trace
    rw [pr_succ' G (a + 1), pr_succ, trace_mul_comm, add_assoc, add_comm 1, ← Nat.cast_add_one, ← hL]; simp) a
lemma leibniz (hL : L = n + 1) (G : ZMod L → Matrix δ δ K1) :
    ∑ a, ((G a).map count * pr G (a + 1) n).trace = count (pr G 0 (n + 1)).trace := by
  have mul : ∀ X Y : Matrix δ δ K1, (X * Y).map count = X.map count * Y + X * Y.map count := fun X Y => by
    --> X Y : Matrix δ δ K1  ⊢ (X * Y).map ⇑count = X.map ⇑count * Y + X * Y.map ⇑count
    ext a b; /-> a b : δ  ⊢ (X * Y).map (⇑count) a b = (X.map ⇑count * Y + X * Y.map ⇑count) a b -/ simp [Matrix.mul_apply, count_mul, sum_add_distrib]
  have : ∀ k j, k + j = n + 1 → ∑ a, ((pr G a k).map count * pr G (a + k) j).trace =
      (k : ℝ) • ∑ a, ((G a).map count * pr G (a + 1) n).trace := fun k => by
    --> k : ℕ  ⊢ ∀ (j : ℕ), k + j = n + 1 → ∑ a, ((pr G a k).map ⇑count * pr G (a + ↑k) j).trace = ↑k • …
    induction k with
    --> ⊢ ∀ (j : ℕ), 0 + j = n + 1 → ∑ a, ((pr G a 0).map ⇑count * pr G (a + ↑0) j).trace = ↑0 • …
    | zero => intro j _; /-> j : ℕ;  a✝ : 0 + j = n + 1 -/ simp [show (1 : Matrix δ δ K1).map count = 0 by simpa using mul 1 1]
    | succ k ih =>
      --> ih : ∀ (j : ℕ), k + j = n + 1 → ∑ a, ((pr G a k).map ⇑count * pr G (a + ↑k) j).trace = ↑k • ∑ a, ((G a).map ⇑count * pr G (a + 1) n).trace
      --> ⊢ ∀ (j : ℕ), k + 1 + j = n + 1 → ∑ a, ((pr G a (k + 1)).map ⇑count * pr G (a + ↑(k + 1)) j).trace = ↑(k + 1) • …
      intro j h
      --> j : ℕ;  h : k + 1 + j = n + 1
      rw [Nat.cast_add_one (R := ℝ), add_smul, one_smul, ← ih (j + 1) (by omega),
        ← sum_add 1 fun a => ((pr G a k).map count * pr G (a + k) (j + 1)).trace, ← sum_add_distrib]
      --> ⊢ … = ∑ x, (((pr G (x + 1) k).map ⇑count * pr G (x + 1 + ↑k) (j + 1)).trace + ((G x).map ⇑count * pr G (x + 1) n).trace)
      refine sum_congr rfl fun a _ => ?_
      --> a : ZMod L;  x✝ : a ∈ univ
      --> ⊢ … = ((pr G (a + 1) k).map ⇑count * pr G (a + 1 + ↑k) (j + 1)).trace + ((G a).map ⇑count * pr G (a + 1) n).trace
      have z : ((k + 1 + j : ℕ) : ZMod L) = 0 := by rw [h, ← hL]; /-> ⊢ ↑L = 0 -/ simp
      rw [pr_succ, mul, add_mul, trace_add, add_comm, show a + ((k + 1 : ℕ) : ZMod L) = a + 1 + k by push_cast; /-> ⊢ a + (↑k + 1) = a + 1 + ↑k -/ ring,
        mul_assoc, mul_assoc, pr_add, show k + j = n by omega, trace_mul_comm (G a), pr_succ', mul_assoc,
        show a + 1 + (k : ZMod L) + j = a by push_cast at z; /-> z : ↑k + 1 + ↑j = 0 -/ linear_combination z]
  have := this (n + 1) 0 rfl
  --> this : ∑ a, ((pr G a (n + 1)).map ⇑count * pr G (a + ↑(n + 1)) 0).trace = ↑(n + 1) • …
  simp only [pr_zero, mul_one, ← AddMonoidHom.map_trace, tr_rot hL G] at this
  --> this : ∑ x, count (pr G 0 (n + 1)).trace = ↑(n + 1) • ∑ a, ((G a).map ⇑count * pr G (a + 1) n).trace
  rw [sum_const, card_univ, ZMod.card, ← Nat.cast_smul_eq_nsmul ℝ] at this
  --> this : ↑L • count (pr G 0 (n + 1)).trace = ↑(n + 1) • ∑ a, ((G a).map ⇑count * pr G (a + 1) n).trace
  exact smul_right_injective K1 (NeZero.ne (L : ℝ)) (this.trans (by rw [← hL])).symm

def dbl (X Y : Matrix δ δ K1) : Matrix (δ × δ) (δ × δ) K2 := X.map i1 ⊗ₖ Y.map i2
lemma dbl_ap (X Y : Matrix δ δ K1) (a b) : dbl X Y a b = i1 (X a.1 b.1) * i2 (Y a.2 b.2) := rfl
lemma dbl_mul (X Y X' Y' : Matrix δ δ K1) : dbl (X * X') (Y * Y') = dbl X Y * dbl X' Y' := by
  rw [dbl, dbl, dbl, ← mul_kronecker_mul]; /-> ⊢ kroneckerMap (fun x1 x2 => x1 * x2) ((X * X').map ⇑i1) ((Y * Y').map ⇑i2) = kroneckerMap (fun x1 x2 => x1 * x2) (X.map ⇑i1 * X'.map ⇑i1) (Y.map ⇑i2 * Y'.map ⇑i2) -/ congr 1 <;> ext a b <;> simp [Matrix.mul_apply]
lemma dbl_pr (G H : ZMod L → Matrix δ δ K1) (a k) : dbl (pr G a k) (pr H a k) = pr (fun i => dbl (G i) (H i)) a k := by
  induction k with
  --> ⊢ dbl (pr G a 0) (pr H a 0) = pr (fun i => dbl (G i) (H i)) a 0
  | zero => simp [dbl]
  --> ih : dbl (pr G a k) (pr H a k) = pr (fun i => dbl (G i) (H i)) a k
  --> ⊢ dbl (pr G a (k + 1)) (pr H a (k + 1)) = pr (fun i => dbl (G i) (H i)) a (k + 1)
  | succ k ih => simp only [pr_succ', dbl_mul, ih]
lemma dbl_trace (X Y : Matrix δ δ K1) : (dbl X Y).trace = i1 X.trace * i2 Y.trace := by
  rw [dbl, trace_kronecker, AddMonoidHom.map_trace, AddMonoidHom.map_trace]

/-- The three one-site tensors: the state, the field times it, and half of the one-site energy. -/
structure Tensors (m l e g : ℝ) (T : ℕ → ℝ → Matrix δ δ K1) (E : ℕ → ℕ → Matrix (δ × δ) (δ × δ) K2) : Prop where
  sm : ∀ P, WS (T P)
  int : ∀ P Q, HasInt (fun x => dbl (T P x) (T Q x)) (E P Q)
  symm : ∀ x, (T 0 x)ᵀ = T 0 x
  parity : ∃ z : δ → ℝ, (∀ a, z a * z a = 1) ∧ ∀ x a b, ∀ s < 2, c1 s (T 0 (-x) a b) = (-1) ^ s * (z a * z b) * c1 s (T 0 x a b)
  field : ∀ x, T 1 x = x • T 0 x
  energy : ∃ A' A'' : ℝ → Matrix δ δ K1,
    (∀ (Λ : Matrix δ δ K1 →ₗ[ℝ] ℝ) x, HasDerivAt (fun x => Λ (T 0 x)) (Λ (A' x)) x) ∧
    (∀ (Λ : Matrix δ δ K1 →ₗ[ℝ] ℝ) x, HasDerivAt (fun x => Λ (A' x)) (Λ (A'' x)) x) ∧
    ∀ x, T 2 x + (T 2 x)ᵀ = ((m / 2 + 1) * x ^ 2 + l / 4 * x ^ 4 - e) • T 0 x - (1 / 2 : ℝ) • A'' x - g • (T 0 x).map count

theorem Tensors.states {m l e g : ℝ} {T : ℕ → ℝ → Matrix δ δ K1} {E} (H : Tensors m l e g T E) (hL : L = n + 2) :
    ∃ W : ℕ → ℕ → ℕ → SF (ZMod L), (∀ s, W s 0 0 ∈ Invt L) ∧ (∀ s, W s 1 0 = co 0 * W s 0 0) ∧
      (∀ s < 2, flp (W s 0 0) = (-1 : ℝ) ^ s • W s 0 0) ∧
      (∀ s < 2, Hop (ringV m l L) (W s 0 0) - (L * e + s * g) • W s 0 0 = ∑ a, τ a (W s 0 2 - W s 1 1 + W s 2 0)) ∧
      ∀ s < 2, ∀ t < 2, ∀ P P' Q Q', Integrable (fun x => W s P P' x * W t Q Q' x) ∧
        ∫ x, W s P P' x * W t Q Q' x = c2 s t (E P Q * (E P' Q')ᵀ * E 0 0 ^ n).trace := by
  obtain ⟨W, hW⟩ : ∃ W : ℕ → ℕ → ℕ → SF (ZMod L), ∀ s P P' x,
      W s P P' x = c1 s (T P (x 0) * (T P' (x 1))ᵀ * pr (fun i => T 0 (x i)) (1 + 1) n).trace :=
    ⟨fun s P P' => SF.mk _ ((((H.sm P).site 0).mul (WS.site (Z := fun x => (T P' x)ᵀ)
      (fun Λ => H.sm P' (Λ ∘ₗ (transposeLinearEquiv δ δ ℝ K1).toLinearMap)) 1)).mul ((H.sm 0).pr n (1 + 1))
      (c1 s ∘ₗ traceLinearMap δ ℝ K1)), fun _ _ _ _ => rfl⟩
  obtain ⟨Λ, hΛ⟩ : ∃ Λ : ℕ → ZMod L → (ZMod L → ℝ) → Matrix δ δ K1 →ₗ[ℝ] ℝ, ∀ s a x X,
      Λ s a x X = c1 s (X * pr (fun i => T 0 (x i)) (a + 1) (n + 1)).trace :=
    ⟨fun s a x => c1 s ∘ₗ traceLinearMap δ ℝ K1 ∘ₗ LinearMap.mulRight ℝ (pr (fun i => T 0 (x i)) (a + 1) (n + 1)), fun _ _ _ _ => rfl⟩
  have sh : ∀ s P P' a x, τ a (W s P P') x = c1 s (T P (x a) * (T P' (x (a + 1)))ᵀ * pr (fun i => T 0 (x i)) (a + 1 + 1) n).trace := by
    intro s P P' a x; /-> s P P' : ℕ;  a : ZMod L;  x : ZMod L → ℝ -/ simp only [τ_ap, hW, pr, zero_add, add_comm _ a, add_zero, add_assoc]
  have left : ∀ s P a x, τ a (W s P 0) x = Λ s a x (T P (x a)) := fun s P a x => by rw [sh, hΛ, H.symm, pr_succ, mul_assoc]
  have right : ∀ s P a x, τ a (W s 0 P) x = Λ s (a + 1) x (T P (x (a + 1)))ᵀ := fun s P a x => by
    --> s P : ℕ;  a : ZMod L;  x : ZMod L → ℝ  ⊢ ((τ a) (W s 0 P)) x = (Λ s (a + 1) x) (T P (x (a + 1)))ᵀ
    have z : ((n + 2 : ℕ) : ZMod L) = 0 := by rw [← hL]; simp
    rw [sh, hΛ, mul_assoc, trace_mul_comm, pr_succ', mul_assoc,
      show a + 1 + 1 + (n : ZMod L) = a by push_cast at z; /-> z : ↑n + 2 = 0 -/ linear_combination z]
  have inv : ∀ s, W s 0 0 ∈ Invt L := fun s a => by
    --> s : ℕ;  a : ZMod L  ⊢ (τ a) (W s 0 0) = W s 0 0
    ext x
    --> x : ZMod L → ℝ  ⊢ ((τ a) (W s 0 0)) x = (W s 0 0) x
    rw [left, hΛ, ← pr_succ (fun i => T 0 (x i)), tr_rot hL, hW, H.symm, pr_succ, pr_succ, zero_add, mul_assoc]
  have self : ∀ s a x, W s 0 0 x = Λ s a x (T 0 (x a)) := fun s a x => by rw [← left, inv s a]
  refine ⟨W, inv, fun s => by ext x; simp [hW, H.field], fun s hs => ?_, fun s hs => ?_, fun s hs t ht P P' Q Q' => ?_⟩
  --> s : ℕ;  hs : s < 2  ⊢ flp (W s 0 0) = (-1) ^ s • W s 0 0
  · obtain ⟨z, zz, hz⟩ := H.parity
    --> z : δ → ℝ;  zz : ∀ (a : δ), z a * z a = 1
    --> hz : ∀ (x : ℝ) (a b : δ), ∀ s < 2, (c1 s) (T 0 (-x) a b) = (-1) ^ s * (z a * z b) * (c1 s) (T 0 x a b)
    ext x
    --> x : ZMod L → ℝ  ⊢ (flp (W s 0 0)) x = ((-1) ^ s • W s 0 0) x
    have : ∀ k a b, ∀ s < 2, c1 s (pr (fun i => T 0 (-x i)) 0 (k + 1) a b) = (-1) ^ s * (z a * z b) * c1 s (pr (fun i => T 0 (x i)) 0 (k + 1) a b) := fun k => by
      --> k : ℕ
      --> ⊢ ∀ (a b : δ), ∀ s < 2, (c1 s) (pr (fun i => T 0 (-x i)) 0 (k + 1) a b) = (-1) ^ s * (z a * z b) * (c1 s) (pr (fun i => T 0 (x i)) 0 (k + 1) a b)
      induction k with
      --> ⊢ ∀ (a b : δ), ∀ s < 2, (c1 s) (pr (fun i => T 0 (-x i)) 0 (0 + 1) a b) = (-1) ^ s * (z a * z b) * (c1 s) (pr (fun i => T 0 (x i)) 0 (0 + 1) a b)
      | zero => simpa only [pr_succ, pr_zero, mul_one] using hz (x 0)
      | succ k ih =>
        --> ih : ∀ (a b : δ), ∀ s < 2, (c1 s) (pr (fun i => T 0 (-x i)) 0 (k + 1) a b) = (-1) ^ s * (z a * z b) * (c1 s) (pr (fun i => T 0 (x i)) 0 (k + 1) a b)
        --> ⊢ ∀ (a b : δ), ∀ s < 2, (c1 s) (pr (fun i => T 0 (-x i)) 0 (k + 1 + 1) a b) = (-1) ^ s * (z a * z b) * (c1 s) (pr (fun i => T 0 (x i)) 0 (k + 1 + 1) a b)
        intro a b s hs
        --> hs✝ : s✝ < 2;  a b : δ
        simp only [pr_succ' _ _ (k + 1), Matrix.mul_apply, map_sum, Finset.mul_sum]
        --> ⊢ ∑ x_1, (c1 s) (pr (fun i => T 0 (-x i)) 0 (k + 1) a x_1 * T 0 (-x (0 + ↑(k + 1))) x_1 b) = ∑ i, (-1) ^ s * (z a * z b) * (c1 s) (pr (fun i => T 0 (x i)) 0 (k + 1) a i * T 0 (x (0 + ↑(k + 1))) i b)
        refine sum_congr rfl fun c _ => ?_
        --> c : δ;  x✝ : c ∈ univ
        --> ⊢ (c1 s) (pr (fun i => T 0 (-x i)) 0 (k + 1) a c * T 0 (-x (0 + ↑(k + 1))) c b) = (-1) ^ s * (z a * z b) * (c1 s) (pr (fun i => T 0 (x i)) 0 (k + 1) a c * T 0 (x (0 + ↑(k + 1))) c b)
        rw [← mul_one (z a * z b), ← zz c]
        --> ⊢ … = (-(z c * z c)) ^ s * (z a * z b * (z c * z c)) * …
        interval_cases s <;> simp only [c1_mul0, c1_mul1, ih _ _ 0 two_pos, ih _ _ 1 one_lt_two, hz _ _ _ 0 two_pos, hz _ _ _ 1 one_lt_two]
        --> hs : 0 < 2
        --> ⊢ (-1) ^ 0 * (z a * z c) * (c1 0) (pr (fun i => T 0 (x i)) 0 (k + 1) a c) * ((-1) ^ 0 * (z c * z b) * (c1 0) (T 0 (x (0 + ↑(k + 1))) c b)) = (-(z c * z c)) ^ 0 * (z a * z b * (z c * z c)) * ((c1 0) (pr (fun i => T 0 (x i)) 0 (k + 1) a c) * (c1 0) (T 0 (x (0 + ↑(k + 1))) c b))
        · ring
        --> hs : 1 < 2  ⊢ (long)
        · rw [pow_one (-(z c * z c))]; nth_rw 1 [zz c]; ring
    rw [flp_ap, SF.smul_ap, self s 0, self s 0, hΛ, hΛ, ← pr_succ (fun i => T 0 (x i)), ← pr_succ (fun i => T 0 ((-x) i))]
    --> ⊢ (c1 s) (pr (fun i => T 0 ((-x) i)) 0 (n + 1 + 1)).trace = (-1) ^ s * (c1 s) (pr (fun i => T 0 (x i)) 0 (n + 1 + 1)).trace
    simp only [trace, diag_apply, map_sum, Pi.neg_apply, this _ _ _ s hs, zz, mul_one, Finset.mul_sum]
  --> s : ℕ;  hs : s < 2
  --> ⊢ (Hop (ringV m l L)) (W s 0 0) - (↑L * e + ↑s * g) • W s 0 0 = ∑ a, (τ a) (W s 0 2 - W s 1 1 + W s 2 0)
  · obtain ⟨A', A'', d1, d2, en⟩ := H.energy
    --> A' A'' : ℝ → Matrix δ δ K1
    --> d1 : ∀ (Λ : Matrix δ δ K1 →ₗ[ℝ] ℝ) (x : ℝ), HasDerivAt (fun x => Λ (T 0 x)) (Λ (A' x)) x
    --> d2 : ∀ (Λ : Matrix δ δ K1 →ₗ[ℝ] ℝ) (x : ℝ), HasDerivAt (fun x => Λ (A' x)) (Λ (A'' x)) x
    --> en : ∀ (x : ℝ), T 2 x + (T 2 x)ᵀ = ((m / 2 + 1) * x ^ 2 + l / 4 * x ^ 4 - e) • T 0 x - (1 / 2) • A'' x - g • (T 0 x).map ⇑count
    have d : ∀ {a} {f : SF (ZMod L)} {Z Z' : ℝ → Matrix δ δ K1}, (∀ x, f x = Λ s a x (Z (x a))) →
        (∀ (Λ : Matrix δ δ K1 →ₗ[ℝ] ℝ) x, HasDerivAt (fun x => Λ (Z x)) (Λ (Z' x)) x) → ∀ x, D a f x = Λ s a x (Z' (x a)) := by
      intro a f Z Z' hf hZ x
      --> a : ZMod L;  f : SF (ZMod L);  Z Z' : ℝ → Matrix δ δ K1
      --> hf : ∀ (x : ZMod L → ℝ), f x = (Λ s a x) (Z (x a))
      --> hZ : ∀ (Λ : Matrix δ δ K1 →ₗ[ℝ] ℝ) (x : ℝ), HasDerivAt (fun x => Λ (Z x)) (Λ (Z' x)) x
      --> x : ZMod L → ℝ
      have k : ∀ (t : ℝ) X, Λ s a (x + t • Pi.single a 1) X = Λ s a x X := fun t X => by
        --> t : ℝ;  X : Matrix δ δ K1  ⊢ (Λ s a (x + t • Pi.single a 1)) X = (Λ s a x) X
        rw [hΛ, hΛ]; congr 3
        --> ⊢ pr (fun i => T 0 ((x + t • Pi.single a 1) i)) (a + 1) (n + 1) = pr (fun i => T 0 (x i)) (a + 1) (n + 1)
        exact pr_congr fun i hi => by simp [add_assoc, add_comm (1 : ZMod L), cast_ne (L := L) (k := i) (by omega)]
      apply D_eq
      --> ⊢ HasDerivAt (fun t => f (x + t • Pi.single a 1)) ((Λ s a x) (Z' (x a))) 0
      simpa [hf, k] using HasDerivAt.comp_const_add (x a) 0 (hZ (Λ s a x) (x a + 0))
    ext x
    --> x : ZMod L → ℝ
    --> ⊢ ((Hop (ringV m l L)) (W s 0 0) - (↑L * e + ↑s * g) • W s 0 0) x = (∑ a, (τ a) (W s 0 2 - W s 1 1 + W s 2 0)) x
    have cnt : ∑ a, Λ s a x ((T 0 (x a)).map count) = s * W s 0 0 x := by
      simp only [hΛ]
      --> ⊢ ∑ x_1, (c1 s) ((T 0 (x x_1)).map ⇑count * pr (fun i => T 0 (x i)) (x_1 + 1) (n + 1)).trace = ↑s * (W s 0 0) x
      rw [← map_sum, leibniz hL fun i => T 0 (x i), c1_count hs, self s 0, hΛ, pr_succ]
    have mid : ∀ a, τ a (W s 1 1) x = x a * x (a + 1) * W s 0 0 x := fun a => by
      --> a : ZMod L  ⊢ ((τ a) (W s 1 1)) x = x a * x (a + 1) * (W s 0 0) x
      conv_rhs => rw [← inv s a]
      --> ⊢ ((τ a) (W s 1 1)) x = x a * x (a + 1) * ((τ a) (W s 0 0)) x
      simp [sh, H.field]; /-> ⊢ x (a + 1) * (x a * (c1 s) (T 0 (x a) * (T 0 (x (a + 1)))ᵀ * pr (fun i => T 0 (x i)) (a + 1 + 1) n).trace) = x a * x (a + 1) * (c1 s) (T 0 (x a) * (T 0 (x (a + 1)))ᵀ * pr (fun i => T 0 (x i)) (a + 1 + 1) n).trace -/ ring
    have tot := sum_congr (s₁ := univ) rfl fun a _ => congrArg (Λ s a x) (en (x a))
    --> tot : ∑ a, (Λ s a x) (T 2 (x a) + (T 2 (x a))ᵀ) = ∑ a, (Λ s a x) (((m / 2 + 1) * x a ^ 2 + l / 4 * x a ^ 4 - e) • T 0 (x a) - (1 / 2) • A'' (x a) - g • (T 0 (x a)).map ⇑count)
    simp only [map_add, map_sub, map_smul, smul_eq_mul, ← self, ← d (d (self s _) d1) d2, sum_add_distrib, sum_sub_distrib,
      ← Finset.mul_sum, ← Finset.sum_mul, cnt, ← Lap_ap, sum_const, card_univ, ZMod.card, nsmul_eq_mul] at tot
    --> tot : ∑ x_1, (Λ s x_1 x) (T 2 (x x_1)) + ∑ x_1, (Λ s x_1 x) (T 2 (x x_1))ᵀ = ((m / 2 + 1) * ∑ i, x i ^ 2 + l / 4 * ∑ i, x i ^ 4 - ↑L * e) * (W s 0 0) x - 1 / 2 * (Lap (W s 0 0)) x - g * (↑s * (W s 0 0) x)
    simp only [SF.sub_ap, SF.sum_ap, SF.add_ap, SF.smul_ap, Hop_ap, map_add, map_sub, mid, left, right, ringV, SF.mul_ap, SF.pow_ap,
      co_ap, sum_add_distrib, sum_sub_distrib, ← Finset.mul_sum, ← Finset.sum_mul, sum_next fun a => Λ s a x (T 2 (x a))ᵀ]
    --> ⊢ ((m / 2 + 1) * ∑ i, x i ^ 2 + l / 4 * ∑ i, x i ^ 4 - ∑ a, x a * x (a + 1)) * (W s 0 0) x - 1 / 2 * (Lap (W s 0 0)) x - (↑L * e + ↑s * g) * (W s 0 0) x = ∑ i, (Λ s i x) (T 2 (x i))ᵀ - (∑ a, x a * x (a + 1)) * (W s 0 0) x + ∑ x_1, (Λ s x_1 x) (T 2 (x x_1))
    linarith
  --> s : ℕ;  hs : s < 2;  t : ℕ;  ht : t < 2;  P P' Q Q' : ℕ
  · have h := hasInt_pr (L := L) (Z := fun i x => if i = 0 then dbl (T P x) (T Q x) else
        if i = 1 then dbl (T P' x)ᵀ (T Q' x)ᵀ else dbl (T 0 x) (T 0 x))
      (E := fun i => if i = 0 then E P Q else if i = 1 then (E P' Q')ᵀ else E 0 0) (fun i => by
        --> i : ZMod L
        --> ⊢ HasInt (fun x => if i = 0 then dbl (T P x) (T Q x) else if i = 1 then dbl (T P' x)ᵀ (T Q' x)ᵀ else dbl (T 0 x) (T 0 x)) (if i = 0 then E P Q else if i = 1 then (E P' Q')ᵀ else E 0 0)
        split_ifs
        --> h✝ : i = 0  ⊢ HasInt (fun x => dbl (T P x) (T Q x)) (E P Q)
        exacts [H.int _ _, (H.int P' Q').map (transposeLinearEquiv (δ × δ) (δ × δ) ℝ K2).toLinearMap, H.int _ _])
      (c2 s t ∘ₗ traceLinearMap (δ × δ) ℝ K2)
    have sp : ∀ A B C : ZMod L → Matrix (δ × δ) (δ × δ) K2,
        pr (fun i => if i = 0 then A i else if i = 1 then B i else C i) 0 L = A 0 * B 1 * pr C (1 + 1) n := fun A B C => by
      --> A B C : ZMod L → Matrix (δ × δ) (δ × δ) K2
      --> ⊢ pr (fun i => if i = 0 then A i else if i = 1 then B i else C i) 0 L = A 0 * B 1 * pr C (1 + 1) n
      have : (1 : ZMod L) ≠ 0 := by simpa using cast_ne (L := L) (k := 0) (by omega)
      rw [congrArg (pr _ 0) hL, pr_succ, pr_succ, mul_assoc]
      --> ⊢ (if 0 = 0 then A 0 else if 0 = 1 then B 0 else C 0) * ((if 0 + 1 = 0 then A (0 + 1) else if 0 + 1 = 1 then B (0 + 1) else C (0 + 1)) * pr … (0 + 1 + 1) n) = A 0 * (B 1 * pr C (1 + 1) n)
      simp only [zero_add, this, if_true, if_false]; congr 2
      --> ⊢ pr (fun i => if i = 0 then A i else if i = 1 then B i else C i) (1 + 1) n = pr C (1 + 1) n
      refine pr_congr fun i hi => ?_
      --> i : ℕ;  hi : i < n
      --> ⊢ (if 1 + 1 + ↑i = 0 then A (1 + 1 + ↑i) else if 1 + 1 + ↑i = 1 then B (1 + 1 + ↑i) else C (1 + 1 + ↑i)) = C (1 + 1 + ↑i)
      rw [if_neg fun h => cast_ne (L := L) (k := i + 1) (by omega) (by push_cast; /-> h : 1 + 1 + ↑i = 0  ⊢ ↑i + 1 + 1 = 0 -/ linear_combination h),
        if_neg fun h => cast_ne (L := L) (k := i) (by omega) (by linear_combination h)]
    simpa only [sp, pr_const, ← dbl_pr, ← dbl_mul, LinearMap.comp_apply, traceLinearMap_apply, dbl_trace, c2_pair hs ht, ← hW] using h

/-- Hermite functions. -/
structure Herm (σ : ℝ) (e : ℕ → ℝ → ℝ) : Prop where
  sm : ∀ n, ContDiff ℝ ∞ (e n)
  mul : ∀ (n : ℕ) x, x * e n x = σ * e (n + 1) x + σ * n * e (n - 1) x
  der : ∀ (n : ℕ) x, HasDerivAt (e n) (-(1 / (2 * σ)) * e (n + 1) x + 1 / (2 * σ) * n * e (n - 1) x) x
  int : ∀ n k, Integrable fun x => e n x * e k x
  par : ∀ n x, e n (-x) = (-1) ^ n * e n x
  orth : ∀ n k, ∫ x, e n x * e k x = if n = k then (n.factorial : ℝ) else 0

def He : ℕ → Polynomial ℝ
  | 0 => 1
  | n + 1 => Polynomial.X * He n - (n : ℝ) • He (n - 1)

lemma exists_herm {σ : ℝ} (σ0 : 0 < σ) : ∃ e, Herm σ e := by
  have dH : ∀ n y, (He n).derivative.eval y = n * (He (n - 1)).eval y := fun n y => by
    --> n : ℕ;  y : ℝ
    --> ⊢ Polynomial.eval y (Polynomial.derivative (He n)) = ↑n * Polynomial.eval y (He (n - 1))
    induction n using Nat.strong_induction_on with | _ n ih =>
    --> ih : ∀ m < n, Polynomial.eval y (Polynomial.derivative (He m)) = ↑m * Polynomial.eval y (He (m - 1))
    rcases n with _ | n
    --> ih : ∀ m < 0, Polynomial.eval y (Polynomial.derivative (He m)) = ↑m * Polynomial.eval y (He (m - 1))
    --> ⊢ Polynomial.eval y (Polynomial.derivative (He 0)) = ↑0 * Polynomial.eval y (He (0 - 1))
    · simp [He]
    --> ih : ∀ m < n + 1, Polynomial.eval y (Polynomial.derivative (He m)) = ↑m * Polynomial.eval y (He (m - 1))
    --> ⊢ Polynomial.eval y (Polynomial.derivative (He (n + 1))) = ↑(n + 1) * Polynomial.eval y (He (n + 1 - 1))
    rw [He]; simp [ih n (by omega), ih (n - 1) (by omega)]
    --> ⊢ Polynomial.eval y (He n) + y * (↑n * Polynomial.eval y (He (n - 1))) - ↑n * (↑(n - 1) * Polynomial.eval y (He (n - 1 - 1))) = (↑n + 1) * Polynomial.eval y (He n)
    rcases n with _ | n
    --> ih : ∀ m < 0 + 1, Polynomial.eval y (Polynomial.derivative (He m)) = ↑m * Polynomial.eval y (He (m - 1))
    --> ⊢ Polynomial.eval y (He 0) + y * (↑0 * Polynomial.eval y (He (0 - 1))) - ↑0 * (↑(0 - 1) * Polynomial.eval y (He (0 - 1 - 1))) = (↑0 + 1) * Polynomial.eval y (He 0)
    · simp
    --> ih : ∀ m < n + 1 + 1, Polynomial.eval y (Polynomial.derivative (He m)) = ↑m * Polynomial.eval y (He (m - 1))
    --> ⊢ Polynomial.eval y (He (n + 1)) + y * (↑(n + 1) * Polynomial.eval y (He (n + 1 - 1))) - ↑(n + 1) * (↑(n + 1 - 1) * Polynomial.eval y (He (n + 1 - 1 - 1))) = (↑(n + 1) + 1) * Polynomial.eval y (He (n + 1))
    simp [He]; /-> ⊢ y * Polynomial.eval y (He n) - ↑n * Polynomial.eval y (He (n - 1)) + y * ((↑n + 1) * Polynomial.eval y (He n)) - (↑n + 1) * (↑n * Polynomial.eval y (He (n - 1))) = (↑n + 1 + 1) * (y * Polynomial.eval y (He n) - ↑n * Polynomial.eval y (He (n - 1))) -/ ring
  have pi : ∀ p : Polynomial ℝ, Integrable fun y => p.eval y * Real.exp (-(1 / 2) * y ^ 2) := fun p => by
    --> p : Polynomial ℝ  ⊢ Integrable (fun y => Polynomial.eval y p * Real.exp (-(1 / 2) * y ^ 2)) volume
    induction p using Polynomial.induction_on' with
    --> q : Polynomial ℝ;  a : Integrable (fun y => Polynomial.eval y p * Real.exp (-(1 / 2) * y ^ 2)) volume
    --> b : Integrable (fun y => Polynomial.eval y q * Real.exp (-(1 / 2) * y ^ 2)) volume
    --> ⊢ Integrable (fun y => Polynomial.eval y (p + q) * Real.exp (-(1 / 2) * y ^ 2)) volume
    | add p q a b => simpa [add_mul] using a.fun_add b
    --> n : ℕ;  c : ℝ
    --> ⊢ Integrable (fun y => Polynomial.eval y ((Polynomial.monomial n) c) * Real.exp (-(1 / 2) * y ^ 2)) volume
    | monomial n c => simpa [mul_assoc] using (integrable_rpow_mul_exp_neg_mul_sq (b := 1 / 2) (by norm_num)
        (s := n) (by linarith [n.cast_nonneg (α := ℝ)])).const_mul c
  obtain ⟨c, hc⟩ : ∃ c : ℝ, c ^ 2 * ∫ x, Real.exp (-(1 / 2) * (x / σ) ^ 2) = 1 := by
    rw [Measure.integral_comp_div (fun y => Real.exp (-(1 / 2) * y ^ 2)), integral_gaussian]
    --> ⊢ ∃ c, c ^ 2 * |σ| • √(Real.pi / (1 / 2)) = 1
    have : 0 < |σ| • √(Real.pi / (1 / 2)) := by rw [smul_eq_mul]; /-> ⊢ 0 < |σ| * √(Real.pi / (1 / 2)) -/ positivity
    exact ⟨_, by rw [Real.sq_sqrt (inv_pos.2 this).le, inv_mul_cancel₀ this.ne']⟩
  let e : ℕ → ℝ → ℝ := fun n x => c * ((He n).eval (x / σ) * Real.exp (-(1 / 4) * (x / σ) ^ 2))
  have prod : ∀ n k x, e n x * e k x = c ^ 2 * ((He n * He k).eval (x / σ) * Real.exp (-(1 / 2) * (x / σ) ^ 2)) := fun n k x => by
    --> n k : ℕ;  x : ℝ
    --> ⊢ e n x * e k x = c ^ 2 * (Polynomial.eval (x / σ) (He n * He k) * Real.exp (-(1 / 2) * (x / σ) ^ 2))
    rw [show -(1 / 2) * (x / σ) ^ 2 = -(1 / 4) * (x / σ) ^ 2 + -(1 / 4) * (x / σ) ^ 2 by ring, Real.exp_add, Polynomial.eval_mul]
    --> ⊢ e n x * e k x = c ^ 2 * (Polynomial.eval (x / σ) (He n) * Polynomial.eval (x / σ) (He k) * (Real.exp (-(1 / 4) * (x / σ) ^ 2) * Real.exp (-(1 / 4) * (x / σ) ^ 2)))
    simp only [e]; /-> ⊢ c * (Polynomial.eval (x / σ) (He n) * Real.exp (-(1 / 4) * (x / σ) ^ 2)) * (c * (Polynomial.eval (x / σ) (He k) * Real.exp (-(1 / 4) * (x / σ) ^ 2))) = … -/ ring
  have sm : ∀ n, ContDiff ℝ ∞ (e n) := fun n => by
    --> n : ℕ  ⊢ ContDiff ℝ ∞ (e n)
    have : ContDiff ℝ ∞ fun y => (He n).eval y := by simpa using (He n).contDiff_aeval (𝕜 := ℝ) ∞
    exact contDiff_const.mul ((this.comp (by fun_prop)).mul (by fun_prop))
  have mul : ∀ (n : ℕ) x, x * e n x = σ * e (n + 1) x + σ * n * e (n - 1) x := fun n x => by
    --> n : ℕ;  x : ℝ  ⊢ x * e n x = σ * e (n + 1) x + σ * ↑n * e (n - 1) x
    simp only [e]; generalize Real.exp _ = w; simp [He]; field_simp; /-> w : ℝ  ⊢ x * c * Polynomial.eval (x / σ) (He n) * w = c * w * (x * Polynomial.eval (x / σ) (He n) - σ * ↑n * Polynomial.eval (x / σ) (He (n - 1)) + σ * ↑n * Polynomial.eval (x / σ) (He (n - 1))) -/ ring
  have der : ∀ (n : ℕ) x, HasDerivAt (e n) (-(1 / (2 * σ)) * e (n + 1) x + 1 / (2 * σ) * n * e (n - 1) x) x := fun n x => by
    --> n : ℕ;  x : ℝ  ⊢ HasDerivAt (e n) (-(1 / (2 * σ)) * e (n + 1) x + 1 / (2 * σ) * ↑n * e (n - 1) x) x
    have y := (hasDerivAt_id' x).div_const σ
    --> y : HasDerivAt (fun x => x / σ) (1 / σ) x
    refine (((((He n).hasDerivAt _).comp x y).fun_mul ((y.fun_pow 2).const_mul (-(1 / 4))).exp).const_mul c).congr_deriv ?_
    --> ⊢ c * (Polynomial.eval (x / σ) (Polynomial.derivative (He n)) * (1 / σ) * Real.exp (-(1 / 4) * (x / σ) ^ 2) + ((fun x => Polynomial.eval x (He n)) ∘ fun x => x / σ) x * (Real.exp (-(1 / 4) * (x / σ) ^ 2) * (-(1 / 4) * (↑2 * (x / σ) ^ (2 - 1) * (1 / σ))))) = -(1 / (2 * σ)) * e (n + 1) x + 1 / (2 * σ) * ↑n * e (n - 1) x
    simp only [e]; generalize Real.exp _ = w; simp [He, dH]; field_simp; /-> w : ℝ  ⊢ c * w * 2 * (↑n * σ * Polynomial.eval (x / σ) (He (n - 1)) * 4 + -(x * Polynomial.eval (x / σ) (He n) * 2)) = c * w * 4 * (-(x * Polynomial.eval (x / σ) (He n) - ↑n * σ * Polynomial.eval (x / σ) (He (n - 1))) + ↑n * σ * Polynomial.eval (x / σ) (He (n - 1))) -/ ring
  have int : ∀ n k, Integrable fun x => e n x * e k x := fun n k => by
    --> n k : ℕ  ⊢ Integrable (fun x => e n x * e k x) volume
    simp only [prod]; /-> ⊢ Integrable (fun x => c ^ 2 * (Polynomial.eval (x / σ) (He n * He k) * Real.exp (-(1 / 2) * (x / σ) ^ 2))) volume -/ exact ((pi _).comp_div σ0.ne').const_mul _
  have e0 : ∫ x, e 0 x * e 0 x = 1 := by simpa [prod, He, integral_const_mul] using hc
  have par : ∀ n x, e n (-x) = (-1) ^ n * e n x := fun n x => by
    --> n : ℕ;  x : ℝ  ⊢ e n (-x) = (-1) ^ n * e n x
    have : ∀ y, (He n).eval (-y) = (-1) ^ n * (He n).eval y := fun y => by
      --> y : ℝ  ⊢ Polynomial.eval (-y) (He n) = (-1) ^ n * Polynomial.eval y (He n)
      induction n using Nat.twoStepInduction with
      --> ⊢ Polynomial.eval (-y) (He 0) = (-1) ^ 0 * Polynomial.eval y (He 0)
      | zero => simp [He]
      --> ⊢ Polynomial.eval (-y) (He 1) = (-1) ^ 1 * Polynomial.eval y (He 1)
      | one => simp [He]
      --> a : Polynomial.eval (-y) (He n) = (-1) ^ n * Polynomial.eval y (He n)
      --> b : Polynomial.eval (-y) (He (n + 1)) = (-1) ^ (n + 1) * Polynomial.eval y (He (n + 1))
      --> ⊢ Polynomial.eval (-y) (He (n + 2)) = (-1) ^ (n + 2) * Polynomial.eval y (He (n + 2))
      | more n a b => rw [He]; simp [a, b]; /-> ⊢ -(y * ((-1) ^ (n + 1) * Polynomial.eval y (He (n + 1)))) - (↑n + 1) * ((-1) ^ n * Polynomial.eval y (He n)) = (-1) ^ (n + 2) * (y * Polynomial.eval y (He (n + 1)) - (↑n + 1) * Polynomial.eval y (He n)) -/ ring
    simp only [e, neg_div σ, this, neg_sq]; /-> ⊢ c * ((-1) ^ n * Polynomial.eval (x / σ) (He n) * Real.exp (-(1 / 4) * (x / σ) ^ 2)) = (-1) ^ n * (c * (Polynomial.eval (x / σ) (He n) * Real.exp (-(1 / 4) * (x / σ) ^ 2))) -/ ring
  clear_value e
  have step : ∀ n k : ℕ, ∫ x, e (n + 1) x * e k x = k * ∫ x, e n x * e (k - 1) x := fun n k => by
    --> n k : ℕ  ⊢ ∫ (x : ℝ), e (n + 1) x * e k x = ↑k * ∫ (x : ℝ), e n x * e (k - 1) x
    have := integral_eq_zero_of_hasDerivAt_of_integrable (f := fun x => σ * (e n x * e k x))
      (f' := fun x => k * (e n x * e (k - 1) x) - e (n + 1) x * e k x)
      (fun x => (((der n x).fun_mul (der k x)).const_mul σ).congr_deriv (by
        --> x : ℝ
        --> ⊢ σ * ((-(1 / (2 * σ)) * e (n + 1) x + 1 / (2 * σ) * ↑n * e (n - 1) x) * e k x + e n x * (-(1 / (2 * σ)) * e (k + 1) x + 1 / (2 * σ) * ↑k * e (k - 1) x)) = ↑k * (e n x * e (k - 1) x) - e (n + 1) x * e k x
        field_simp; apply mul_left_cancel₀ σ0.ne'; /-> ⊢ σ * ((-e (n + 1) x + ↑n * e (n - 1) x) * e k x + e n x * (-e (k + 1) x + ↑k * e (k - 1) x)) = σ * (2 * (e n x * ↑k * e (k - 1) x - e (n + 1) x * e k x)) -/ linear_combination e n x * mul k x - e k x * mul n x))
      (((int _ _).const_mul _).sub (int _ _)) ((int _ _).const_mul _)
    --> this : ∫ (x : ℝ), ↑k * (e n x * e (k - 1) x) - e (n + 1) x * e k x = 0
    rw [integral_sub ((int _ _).const_mul _) (int _ _), integral_const_mul] at this; /-> this : ↑k * ∫ (a : ℝ), e n a * e (k - 1) a ∂volume - ∫ (a : ℝ), e (n + 1) a * e k a ∂volume = 0 -/ linarith
  refine ⟨e, sm, mul, der, int, par, fun n => ?_⟩
  --> n : ℕ  ⊢ ∀ (k : ℕ), ∫ (x : ℝ), e n x * e k x = if n = k then ↑n.factorial else 0
  induction n with
  --> ⊢ ∀ (k : ℕ), ∫ (x : ℝ), e 0 x * e k x = if 0 = k then ↑(Nat.factorial 0) else 0
  | zero => rintro (_ | k); simpa; /-> k : ℕ  ⊢ ∫ (x : ℝ), e 0 x * e (k + 1) x = if 0 = k + 1 then ↑(Nat.factorial 0) else 0 -/ simpa [mul_comm] using step k 0
  --> ih : ∀ (k : ℕ), ∫ (x : ℝ), e n x * e k x = if n = k then ↑n.factorial else 0
  --> ⊢ ∀ (k : ℕ), ∫ (x : ℝ), e (n + 1) x * e k x = if n + 1 = k then ↑(n + 1).factorial else 0
  | succ n ih => rintro (_ | k) <;> rw [step] <;> simp +contextual [ih, Nat.factorial_succ]

def series (e : ℕ → ℝ → ℝ) (N : ℕ) (a : ℕ → ℝ) (x : ℝ) : ℝ := ∑ n ∈ range N, a n * e n x
def ladder (α β : ℝ) (a : ℕ → ℝ) (n : ℕ) : ℝ := α * (if n = 0 then 0 else a (n - 1)) + β * ((n + 1) * a (n + 1))
lemma ladder_supp {α β : ℝ} {a : ℕ → ℝ} {d : ℕ} (h : ∀ n ≥ d, a n = 0) : ∀ n ≥ d + 1, ladder α β a n = 0 := fun n k => by
  --> ⊢ ladder α β a n = 0
  simp [ladder, h (n - 1) (by omega), h (n + 1) (by omega)]
lemma series_ladder (e) (α β : ℝ) {a : ℕ → ℝ} {d N : ℕ} (h : ∀ n ≥ d, a n = 0) (hN : d < N) (x) :
    series e N (ladder α β a) x = ∑ n ∈ range N, a n * (α * e (n + 1) x + β * n * e (n - 1) x) := by
  obtain ⟨N, rfl⟩ : ∃ k, N = k + 1 := ⟨N - 1, by omega⟩
  --> ⊢ series e (N + 1) (ladder α β a) x = ∑ n ∈ range (N + 1), a n * (α * e (n + 1) x + β * ↑n * e (n - 1) x)
  simp only [series, ladder, add_mul _ _ (e _ x), mul_add (a _), sum_add_distrib]
  --> ⊢ ∑ x_1 ∈ range (N + 1), (α * if x_1 = 0 then 0 else a (x_1 - 1)) * e x_1 x + ∑ x_1 ∈ range (N + 1), β * ((↑x_1 + 1) * a (x_1 + 1)) * e x_1 x = ∑ x_1 ∈ range (N + 1), a x_1 * (α * e (x_1 + 1) x) + ∑ x_1 ∈ range (N + 1), a x_1 * (β * ↑x_1 * e (x_1 - 1) x)
  congr 1
  --> ⊢ ∑ x_1 ∈ range (N + 1), (α * if x_1 = 0 then 0 else a (x_1 - 1)) * e x_1 x = ∑ x_1 ∈ range (N + 1), a x_1 * (α * e (x_1 + 1) x)
  · rw [sum_range_succ', sum_range_succ]; /-> ⊢ ∑ k ∈ range N, (α * if k + 1 = 0 then 0 else a (k + 1 - 1)) * e (k + 1) x + (α * if 0 = 0 then 0 else a (0 - 1)) * e 0 x = ∑ x_1 ∈ range N, a x_1 * (α * e (x_1 + 1) x) + a N * (α * e (N + 1) x) -/ simp [h N (by omega), mul_assoc, mul_left_comm]
  --> ⊢ ∑ x_1 ∈ range (N + 1), β * ((↑x_1 + 1) * a (x_1 + 1)) * e x_1 x = ∑ x_1 ∈ range (N + 1), a x_1 * (β * ↑x_1 * e (x_1 - 1) x)
  · rw [sum_range_succ, sum_range_succ']; /-> ⊢ ∑ x_1 ∈ range N, … + β * ((↑N + 1) * a (N + 1)) * e N x = ∑ k ∈ range N, a (k + 1) * (β * ↑(k + 1) * e (k + 1 - 1) x) + a 0 * (β * ↑0 * e (0 - 1) x) -/ simp [h (N + 1) (by omega), mul_assoc, mul_left_comm]
variable {σ : ℝ} {e : ℕ → ℝ → ℝ} {a : ℕ → ℝ} {d N : ℕ}
lemma Herm.series_mul (H : Herm σ e) (h : ∀ n ≥ d, a n = 0) (hN : d < N) (x) :
    series e N (ladder σ σ a) x = x * series e N a x := by
  rw [series_ladder e _ _ h hN]; /-> ⊢ ∑ n ∈ range N, a n * (σ * e (n + 1) x + σ * ↑n * e (n - 1) x) = x * series e N a x -/ simp only [series, ← H.mul, Finset.mul_sum, mul_left_comm]
lemma Herm.series_der (H : Herm σ e) (h : ∀ n ≥ d, a n = 0) (hN : d < N) (x) :
    HasDerivAt (series e N a) (series e N (ladder (-(1 / (2 * σ))) (1 / (2 * σ)) a) x) x := by
  rw [series_ladder e _ _ h hN]; /-> ⊢ HasDerivAt (series e N a) (∑ n ∈ range N, a n * (-(1 / (2 * σ)) * e (n + 1) x + 1 / (2 * σ) * ↑n * e (n - 1) x)) x -/ exact HasDerivAt.fun_sum fun n _ => (H.der n x).const_mul _
lemma Herm.series_sm (H : Herm σ e) (N a) : ContDiff ℝ ∞ (series e N a) :=
  ContDiff.sum fun n _ => contDiff_const.mul (H.sm n)
lemma Herm.series_int (H : Herm σ e) (N a b) : Integrable (fun x => series e N a x * series e N b x) ∧
    ∫ x, series e N a x * series e N b x = ∑ n ∈ range N, (n.factorial : ℝ) * (a n * b n) := by
  have := hasInt_sum (s := range N) (fun n _ => hasInt_sum (s := range N) fun k _ => hasInt_smul (H.int n k) (a n * b k)) LinearMap.id
  --> this : Integrable (fun x => LinearMap.id ((fun x => ∑ a_1 ∈ range N, ∑ a_2 ∈ range N, (e a_1 x * e a_2 x) • (a a_1 * b a_2)) x)) volume ∧ ∫ (x : ℝ), LinearMap.id ((fun x => ∑ a_1 ∈ range N, ∑ a_2 ∈ range N, (e a_1 x * e a_2 x) • (a a_1 * b a_2)) x) = LinearMap.id (∑ a_1 ∈ range N, ∑ a_2 ∈ range N, (∫ (x : ℝ), e a_1 x * e a_2 x) • (a a_1 * b a_2))
  simp only [series, sum_mul_sum, show ∀ n k x, a n * e n x * (b k * e k x) = e n x * e k x * (a n * b k) from fun _ _ _ => by ring]
  --> ⊢ Integrable (fun x => ∑ x_1 ∈ range N, ∑ x_2 ∈ range N, e x_1 x * e x_2 x * (a x_1 * b x_2)) volume ∧ ∫ (x : ℝ), ∑ x_1 ∈ range N, ∑ x_2 ∈ range N, e x_1 x * e x_2 x * (a x_1 * b x_2) = …
  simp only [LinearMap.id_apply, smul_eq_mul] at this
  --> this : Integrable (fun x => ∑ x_1 ∈ range N, ∑ x_2 ∈ range N, e x_1 x * e x_2 x * (a x_1 * b x_2)) volume ∧ ∫ (x : ℝ), ∑ x_1 ∈ range N, ∑ x_2 ∈ range N, e x_1 x * e x_2 x * (a x_1 * b x_2) = ∑ x ∈ range N, ∑ x_1 ∈ range N, (∫ (x_2 : ℝ), e x x_2 * e x_1 x_2) * (a x * b x_1)
  exact ⟨this.1, this.2.trans (sum_congr rfl fun n h => by simp [H.orth, h])⟩

end Gap
end

/-! High powers of the transfer matrix, and trial states that are sums of local residuals. -/
noncomputable section
namespace Gap
open MeasureTheory Matrix Finset

section
variable {α β γ : Type} [Fintype α] [Fintype β] [Fintype γ]

/-- The Euclidean norm of a vector. -/
def vn (x : α → K2) : ℝ := √(∑ a, ‖x a‖ ^ 2)
/-- The Frobenius norm. -/
def fn (X : Matrix α β K2) : ℝ := vn fun p : α × β => X p.1 p.2
lemma vn_nonneg (x : α → K2) : 0 ≤ vn x := Real.sqrt_nonneg _
lemma fn_nonneg (X : Matrix α β K2) : 0 ≤ fn X := Real.sqrt_nonneg _
lemma vn_sq (x : α → K2) : vn x ^ 2 = ∑ a, ‖x a‖ ^ 2 := Real.sq_sqrt (by positivity)
lemma fn_sq (X : Matrix α β K2) : fn X ^ 2 = ∑ a, ∑ b, ‖X a b‖ ^ 2 := by rw [fn, vn_sq, Fintype.sum_prod_type]
lemma vn_eq (x : α → K2) : vn x = ‖WithLp.toLp 2 x‖ := (PiLp.norm_eq_of_L2 (WithLp.toLp 2 x)).symm
lemma fn_add (X Y : Matrix α β K2) : fn (X + Y) ≤ fn X + fn Y := by
  simp only [fn, vn_eq]; /-> ⊢ ‖WithLp.toLp 2 fun p => (X + Y) p.1 p.2‖ ≤ ‖WithLp.toLp 2 fun p => X p.1 p.2‖ + ‖WithLp.toLp 2 fun p => Y p.1 p.2‖ -/ exact norm_add_le (WithLp.toLp 2 fun p : α × β => X p.1 p.2) (WithLp.toLp 2 fun p : α × β => Y p.1 p.2)
lemma fn_sub (X Y : Matrix α β K2) : fn (X - Y) ≤ fn X + fn Y := by
  rw [sub_eq_add_neg]; /-> ⊢ fn (X + -Y) ≤ fn X + fn Y -/ exact (fn_add _ _).trans_eq (by simp [fn, vn])
@[simp] lemma fn_zero : fn (0 : Matrix α β K2) = 0 := by simp [fn, vn]
lemma fn_sum {ι} (s : Finset ι) {X : ι → Matrix α β K2} {b : ι → ℝ} (h : ∀ i ∈ s, fn (X i) ≤ b i) :
    fn (∑ i ∈ s, X i) ≤ ∑ i ∈ s, b i := (le_sum_of_subadditive fn fn_zero.le fn_add s X).trans (sum_le_sum h)
lemma fn_smul (c : K2) (X : Matrix α β K2) : fn (c • X) ≤ ‖c‖ * fn X := by
  refine le_of_sq_le_sq ?_ (mul_nonneg (norm_nonneg _) (fn_nonneg _))
  --> ⊢ fn (c • X) ^ 2 ≤ (‖c‖ * fn X) ^ 2
  simp only [mul_pow, fn_sq, Finset.mul_sum]
  --> ⊢ ∑ a, ∑ b, ‖(c • X) a b‖ ^ 2 ≤ ∑ x, ∑ i, ‖c‖ ^ 2 * ‖X x i‖ ^ 2
  gcongr with a _ b; rw [← mul_pow]; gcongr; /-> a : α;  a✝¹ : a ∈ univ;  b : β;  a✝ : b ∈ univ  ⊢ ‖(c • X) a b‖ ≤ ‖c‖ * ‖X a b‖ -/ exact norm_mul_le _ _
lemma fn_rsmul (c : ℝ) (X : Matrix α β K2) : fn (c • X) = |c| * fn X := by
  simp only [fn, vn_eq]; /-> ⊢ ‖WithLp.toLp 2 fun p => (c • X) p.1 p.2‖ = |c| * ‖WithLp.toLp 2 fun p => X p.1 p.2‖ -/ exact norm_smul c (WithLp.toLp 2 fun p : α × β => X p.1 p.2)
lemma fn_tr (X : Matrix α β K2) : fn Xᵀ = fn X := by
  simp only [fn, vn, Fintype.sum_prod_type]; rw [sum_comm]; /-> ⊢ √(∑ y, ∑ x, ‖Xᵀ x y‖ ^ 2) = √(∑ x, ∑ x_1, ‖X x x_1‖ ^ 2) -/ rfl
lemma vn_dot (x y : α → K2) : ‖∑ a, x a * y a‖ ≤ vn x * vn y :=
  (norm_sum_le_of_le _ fun _ _ => norm_mul_le _ _).trans (Real.sum_mul_le_sqrt_mul_sqrt _ _ _)
lemma fn_mul (X : Matrix α β K2) (Y : Matrix β γ K2) : fn (X * Y) ≤ fn X * fn Y := by
  refine le_of_sq_le_sq ?_ (mul_nonneg (fn_nonneg _) (fn_nonneg _))
  --> ⊢ fn (X * Y) ^ 2 ≤ (fn X * fn Y) ^ 2
  rw [mul_pow, ← fn_tr Y, fn_sq, fn_sq, fn_sq, sum_mul_sum]
  --> ⊢ ∑ a, ∑ b, ‖(X * Y) a b‖ ^ 2 ≤ ∑ i, ∑ j, (∑ b, ‖X i b‖ ^ 2) * ∑ b, ‖Yᵀ j b‖ ^ 2
  gcongr with a _ b; rw [← vn_sq, ← vn_sq, ← mul_pow]; gcongr; /-> a : α;  a✝¹ : a ∈ univ;  b : γ;  a✝ : b ∈ univ  ⊢ ‖(X * Y) a b‖ ≤ vn (X a) * vn (Yᵀ b) -/ exact vn_dot _ _
lemma fn_mul' {X : Matrix α β K2} {Y : Matrix β γ K2} {a b} (h : fn X ≤ a) (k : fn Y ≤ b) : fn (X * Y) ≤ a * b :=
  (fn_mul X Y).trans (mul_le_mul h k (fn_nonneg _) ((fn_nonneg _).trans h))
lemma fn_trace (X Y : Matrix α α K2) : ‖(X * Y).trace‖ ≤ fn X * fn Y := by
  rw [← fn_tr Y]; refine le_trans (le_of_eq ?_) (vn_dot _ _)
  --> ⊢ ‖(X * Y).trace‖ = ‖∑ a, X a.1 a.2 * Yᵀ a.1 a.2‖
  rw [Fintype.sum_prod_type]; /-> ⊢ ‖(X * Y).trace‖ = ‖∑ x, ∑ y, X (x, y).1 (x, y).2 * Yᵀ (x, y).1 (x, y).2‖ -/ rfl
lemma fn_outer (x : α → K2) (y : β → K2) : fn (vecMulVec x y) ≤ vn x * vn y := by
  refine le_of_sq_le_sq ?_ (mul_nonneg (vn_nonneg _) (vn_nonneg _))
  --> ⊢ fn (vecMulVec x y) ^ 2 ≤ (vn x * vn y) ^ 2
  rw [mul_pow, fn_sq, vn_sq, vn_sq, sum_mul_sum]
  --> ⊢ ∑ a, ∑ b, ‖vecMulVec x y a b‖ ^ 2 ≤ ∑ i, ∑ j, ‖x i‖ ^ 2 * ‖y j‖ ^ 2
  gcongr with a _ b; rw [← mul_pow]; gcongr; /-> a : α;  a✝¹ : a ∈ univ;  b : β;  a✝ : b ∈ univ  ⊢ ‖vecMulVec x y a b‖ ≤ ‖x a‖ * ‖y b‖ -/ exact norm_mul_le _ _

lemma power_le [DecidableEq α] {E P : Matrix α α K2} {c : K2} {η q h p Λ C : ℝ} {n : ℕ} (h1 : fn (P * E - c • P) ≤ η)
    (h2 : fn (E * P - c • P) ≤ η) (h3 : fn (P * P - P) ≤ η) (hq : fn (E - P) ≤ q) (q1 : q ≤ 1) (hh : fn (1 - P) ≤ h)
    (hp : fn P ≤ p) (hc : ‖c‖ ≤ Λ) (Λ1 : 1 ≤ Λ) (hC : C = Λ ^ n * p + 1) {S : ℝ} (hS : S = ∑ k ∈ range n, (q ^ k * h + C))
    (small : η * S * (3 + Λ ^ n) ≤ 1) : fn (E ^ n - c ^ n • P) ≤ q ^ n * h + η * S * (3 + Λ ^ n) := by
  have η0 := (fn_nonneg _).trans h1; have q0 := (fn_nonneg _).trans hq
  --> η0 : 0 ≤ η;  q0 : 0 ≤ q
  have h0 := (fn_nonneg _).trans hh; have p0 := (fn_nonneg _).trans hp
  --> h0 : 0 ≤ h;  p0 : 0 ≤ p
  have C0 : 0 ≤ C := by rw [hC]; /-> ⊢ 0 ≤ Λ ^ n * p + 1 -/ positivity
  have sm : ∀ {X : Matrix α α K2} {b}, fn X ≤ b → fn (c • X) ≤ Λ * b := fun k =>
    (fn_smul _ _).trans (mul_le_mul hc k (fn_nonneg _) (by linarith))
  have sp : ∀ k, E ^ k - c ^ k • P = (1 - P) * E ^ k + (P * E ^ k - c ^ k • P) := fun k => by rw [sub_mul, one_mul]; /-> k : ℕ  ⊢ E ^ k - c ^ k • P = E ^ k - P * E ^ k + (P * E ^ k - c ^ k • P) -/ abel
  obtain ⟨s, s0, s1, sp', sn, rfl⟩ : ∃ s : ℕ → ℝ, s 0 = 0 ∧ (∀ k, s (k + 1) = s k + (q ^ k * h + C)) ∧ (∀ k, 0 ≤ s k) ∧ (∀ k ≤ n, s k ≤ s n) ∧ S = s n :=
    ⟨fun n => ∑ k ∈ range n, (q ^ k * h + C), rfl, sum_range_succ _, fun _ => by positivity,
      fun k hk => sum_le_sum_of_subset_of_nonneg (range_subset_range.2 hk) fun _ _ _ => by positivity, hS⟩
  --> ⊢ fn (E ^ n - c ^ n • P) ≤ q ^ n * h + η * s n * (3 + Λ ^ n)
  have : ∀ k ≤ n, fn ((1 - P) * E ^ k) ≤ q ^ k * h + 3 * (η * s k) ∧ fn (P * E ^ k - c ^ k • P) ≤ Λ ^ k * (η * s k) ∧
      fn (c ^ k • P) ≤ Λ ^ k * p := fun k => by
    --> k : ℕ
    --> ⊢ k ≤ n → fn ((1 - P) * E ^ k) ≤ q ^ k * h + 3 * (η * s k) ∧ fn (P * E ^ k - c ^ k • P) ≤ Λ ^ k * (η * s k) ∧ fn (c ^ k • P) ≤ Λ ^ k * p
    induction k with
    --> ⊢ 0 ≤ n → fn ((1 - P) * E ^ 0) ≤ q ^ 0 * h + 3 * (η * s 0) ∧ fn (P * E ^ 0 - c ^ 0 • P) ≤ Λ ^ 0 * (η * s 0) ∧ fn (c ^ 0 • P) ≤ Λ ^ 0 * p
    | zero => simp [hh, hp, s0]
    | succ k ih =>
      --> ih : k ≤ n → fn ((1 - P) * E ^ k) ≤ q ^ k * h + 3 * (η * s k) ∧ fn (P * E ^ k - c ^ k • P) ≤ Λ ^ k * (η * s k) ∧ fn (c ^ k • P) ≤ Λ ^ k * p
      --> ⊢ k + 1 ≤ n → fn ((1 - P) * E ^ (k + 1)) ≤ q ^ (k + 1) * h + 3 * (η * s (k + 1)) ∧ fn (P * E ^ (k + 1) - c ^ (k + 1) • P) ≤ Λ ^ (k + 1) * (η * s (k + 1)) ∧ fn (c ^ (k + 1) • P) ≤ Λ ^ (k + 1) * p
      intro hk
      --> hk : k + 1 ≤ n
      have kn : k ≤ n := by omega
      obtain ⟨a, b, d⟩ := ih kn
      --> a : fn ((1 - P) * E ^ k) ≤ q ^ k * h + 3 * (η * s k)
      --> b : fn (P * E ^ k - c ^ k • P) ≤ Λ ^ k * (η * s k);  d : fn (c ^ k • P) ≤ Λ ^ k * p
      have sk := sn k kn; have := sp' k
      --> sk : s k ≤ s n;  this : 0 ≤ s k
      have e : fn (E ^ k) ≤ q ^ k * h + C := by
        rw [eq_add_of_sub_eq (sp k)]
        --> ⊢ fn ((1 - P) * E ^ k + (P * E ^ k - c ^ k • P) + c ^ k • P) ≤ q ^ k * h + C
        refine (fn_add _ _).trans ((add_le_add ((fn_add _ _).trans (add_le_add a b)) d).trans ?_)
        --> ⊢ q ^ k * h + 3 * (η * s k) + Λ ^ k * (η * s k) + Λ ^ k * p ≤ q ^ k * h + C
        calc _ ≤ q ^ k * h + 3 * (η * s n) + Λ ^ n * (η * s n) + Λ ^ n * p := by gcongr
          _ ≤ _ := by linarith
      refine ⟨?_, ?_, by rw [pow_succ', pow_succ', mul_smul, mul_assoc]; /-> ⊢ fn (c • c ^ k • P) ≤ Λ * (Λ ^ k * p) -/ exact sm d⟩
      --> ⊢ fn ((1 - P) * E ^ (k + 1)) ≤ q ^ (k + 1) * h + 3 * (η * s (k + 1))
      · rw [show (1 - P) * E ^ (k + 1) = (E - P) * ((1 - P) * E ^ k) + (E * P - c • P - (P * E - c • P) - (P * P - P)) * E ^ k by
          rw [pow_succ']; generalize c • P = X; generalize E ^ k = Y; /-> X Y : Matrix α α K2  ⊢ (1 - P) * (E * Y) = (E - P) * ((1 - P) * Y) + (E * P - X - (P * E - X) - (P * P - P)) * Y -/ noncomm_ring]
        --> ⊢ fn ((E - P) * ((1 - P) * E ^ k) + (E * P - c • P - (P * E - c • P) - (P * P - P)) * E ^ k) ≤ …
        refine (fn_add _ _).trans ((add_le_add (fn_mul' hq a) (fn_mul' ((fn_sub _ _).trans
          (add_le_add ((fn_sub _ _).trans (add_le_add h2 h1)) h3)) e)).trans ?_)
        --> ⊢ q * (q ^ k * h + 3 * (η * s k)) + (η + η + η) * (q ^ k * h + C) ≤ q ^ (k + 1) * h + 3 * (η * s (k + 1))
        rw [s1, pow_succ]
        --> ⊢ … ≤ q ^ k * q * h + 3 * (η * (s k + (q ^ k * h + C)))
        linarith [mul_le_mul_of_nonneg_right q1 (by positivity : 0 ≤ η * s k)]
      --> ⊢ fn (P * E ^ (k + 1) - c ^ (k + 1) • P) ≤ Λ ^ (k + 1) * (η * s (k + 1))
      · rw [show P * E ^ (k + 1) - c ^ (k + 1) • P = c • (P * E ^ k - c ^ k • P) + (P * E - c • P) * E ^ k by
          rw [pow_succ', pow_succ', smul_sub, sub_mul, mul_smul, Matrix.smul_mul, mul_assoc]; /-> ⊢ P * (E * E ^ k) - c • c ^ k • P = c • (P * E ^ k) - c • c ^ k • P + (P * (E * E ^ k) - c • (P * E ^ k)) -/ abel]
        --> ⊢ fn (c • (P * E ^ k - c ^ k • P) + (P * E - c • P) * E ^ k) ≤ Λ ^ (k + 1) * (η * s (k + 1))
        refine (fn_add _ _).trans ((add_le_add (sm b) ((fn_mul' h1 e).trans
          (le_mul_of_one_le_left (by positivity) (one_le_pow₀ (n := k + 1) Λ1)))).trans_eq (by rw [s1]; /-> ⊢ Λ * (Λ ^ k * (η * s k)) + Λ ^ (k + 1) * (η * (q ^ k * h + C)) = Λ ^ (k + 1) * (η * (s k + (q ^ k * h + C))) -/ ring))
  obtain ⟨a, b, -⟩ := this n le_rfl
  --> a : fn ((1 - P) * E ^ n) ≤ q ^ n * h + 3 * (η * s n)
  --> b : fn (P * E ^ n - c ^ n • P) ≤ Λ ^ n * (η * s n)
  rw [sp]; /-> ⊢ fn ((1 - P) * E ^ n + (P * E ^ n - c ^ n • P)) ≤ q ^ n * h + η * s n * (3 + Λ ^ n) -/ exact (fn_add _ _).trans (by linarith)

/-- The infinitesimal part. -/
def nil : K2 →ₗ[ℝ] K2 := LinearMap.id - (c2 0 0).smulRight 1
lemma nil_eq (x) : nil x = x - c2 0 0 x • 1 := rfl
lemma c2_mul0 (x y : K2) : c2 0 0 (x * y) = c2 0 0 x * c2 0 0 y := by simp [c2_mul]
lemma nil_mul (x y) : nil (x * y) = nil x * y + x * nil y - nil x * nil y := by
  simp only [nil_eq, c2_mul0, Algebra.smul_def, map_mul]; /-> ⊢ x * y - (algebraMap ℝ K2) ((c2 0 0) x) * (algebraMap ℝ K2) ((c2 0 0) y) * 1 = (x - (algebraMap ℝ K2) ((c2 0 0) x) * 1) * y + x * (y - (algebraMap ℝ K2) ((c2 0 0) y) * 1) - (x - (algebraMap ℝ K2) ((c2 0 0) x) * 1) * (y - (algebraMap ℝ K2) ((c2 0 0) y) * 1) -/ ring
lemma c2_nil (s t x) : c2 s t (nil x) = if s + t = 0 then 0 else c2 s t x := by
  cases s <;> cases t <;> simp [nil_eq, c2_one]
lemma fn_real (X : Matrix α β K2) : fn X ≤ √(∑ a, ∑ b, c2 0 0 (X a b) ^ 2) + fn (X.map nil) := by
  conv_lhs => rw [← sub_add_cancel X (X.map nil)]
  --> ⊢ fn (X - X.map ⇑nil + X.map ⇑nil) ≤ √(∑ a, ∑ b, (c2 0 0) (X a b) ^ 2) + fn (X.map ⇑nil)
  refine (fn_add _ _).trans_eq ?_
  --> ⊢ fn (X - X.map ⇑nil) + fn (X.map ⇑nil) = √(∑ a, ∑ b, (c2 0 0) (X a b) ^ 2) + fn (X.map ⇑nil)
  congr 1; /-> ⊢ fn (X - X.map ⇑nil) = √(∑ a, ∑ b, (c2 0 0) (X a b) ^ 2) -/ simp [fn, vn, nil_eq, K2.norm, c2_one, Fintype.sum_prod_type]
lemma fn_three {X Y Z : Matrix α β K2} {a b c} (x : fn X ≤ a) (y : fn Y ≤ b) (z : fn Z ≤ c) : fn (X + Y - Z) ≤ a + b + c :=
  (fn_sub _ _).trans (add_le_add ((fn_add _ _).trans (add_le_add x y)) z)
lemma K2.norm' (x : K2) : ‖x‖ = ∑ t ∈ range 2, ∑ s ∈ range 2, |c2 s t x| := by simp [K2.norm, sum_range_succ]
lemma c2_le {s t} (h : s < 2) (k : t < 2) (x) : |c2 s t x| ≤ ‖x‖ := by
  rw [K2.norm]
  --> ⊢ |(c2 s t) x| ≤ |(c2 0 0) x| + |(c2 1 0) x| + (|(c2 0 1) x| + |(c2 1 1) x|)
  interval_cases s <;> interval_cases t <;>
    linarith [abs_nonneg (c2 0 0 x), abs_nonneg (c2 1 0 x), abs_nonneg (c2 0 1 x), abs_nonneg (c2 1 1 x)]

def n1 (X : Matrix α α K1) : ℝ := √(∑ a, ∑ b, (|c1 0 (X a b)| + |c1 1 (X a b)|) ^ 2)
lemma fn_dbl [DecidableEq α] (X Y : Matrix α α K1) : fn (dbl X Y) ≤ n1 X * n1 Y := by
  refine le_of_sq_le_sq ?_ (by unfold n1; /-> ⊢ 0 ≤ √(∑ a, ∑ b, (|(c1 0) (X a b)| + |(c1 1) (X a b)|) ^ 2) * √(∑ a, ∑ b, (|(c1 0) (Y a b)| + |(c1 1) (Y a b)|) ^ 2) -/ positivity)
  --> ⊢ fn (dbl X Y) ^ 2 ≤ (n1 X * n1 Y) ^ 2
  rw [mul_pow, fn_sq, n1, n1, Real.sq_sqrt (by positivity), Real.sq_sqrt (by positivity)]
  --> ⊢ ∑ a, ∑ b, ‖dbl X Y a b‖ ^ 2 ≤ (∑ a, ∑ b, (|(c1 0) (X a b)| + |(c1 1) (X a b)|) ^ 2) * ∑ a, ∑ b, (|(c1 0) (Y a b)| + |(c1 1) (Y a b)|) ^ 2
  simp only [sum_mul_sum, Fintype.sum_prod_type, ← mul_pow, dbl_ap]
  --> ⊢ ∑ x, ∑ x_1, ∑ x_2, ∑ x_3, ‖i1 (X x x_2) * i2 (Y x_1 x_3)‖ ^ 2 ≤ ∑ x, ∑ x_1, ∑ x_2, ∑ x_3, ((|(c1 0) (X x x_2)| + |(c1 1) (X x x_2)|) * (|(c1 0) (Y x_1 x_3)| + |(c1 1) (Y x_1 x_3)|)) ^ 2
  gcongr; /-> x✝² : α;  a✝³ : x✝² ∈ univ;  x✝¹ : α;  a✝² : x✝¹ ∈ univ;  x✝ : α;  a✝¹ : x✝ ∈ univ;  x : α;  a✝ : x ∈ univ  ⊢ ‖i1 (X x✝² x✝) * i2 (Y x✝¹ x)‖ ≤ (|(c1 0) (X x✝² x✝)| + |(c1 1) (X x✝² x✝)|) * (|(c1 0) (Y x✝¹ x)| + |(c1 1) (Y x✝¹ x)|) -/ exact (norm_mul_le _ _).trans_eq (by simp [K2.norm, c2_i1, c2_i2])
end

variable {L : ℕ} [NeZero L]

lemma trial_of_local {V Ψ R : SF (ZMod L)} {E a v n : ℝ} (inv : Ψ ∈ Invt L) (lΨ : Ψ ∈ L2 volume) (lR : R ∈ L2 volume)
    (eq : Hop V Ψ - E • Ψ = ∑ b, τ b R) (n0 : 0 < n) (hn : n ≤ ∫ x, Ψ x * Ψ x) (ha : |∫ x, Ψ x * R x| ≤ a)
    (hv : ∫ x, R x * R x ≤ v) {a' : ℝ} (ha' : L * a / n ≤ a') :
    Trial V ((√(∫ x, Ψ x * Ψ x))⁻¹ • Ψ) E a' (L ^ 2 * v / n) := by
  have N0 := n0.trans_le hn
  --> N0 : 0 < ∫ (x : ZMod L → ℝ), Ψ x * Ψ x
  have lτ : ∀ b, τ b R ∈ L2 volume := fun b => L2_iff.2 ((τ_flat b _).1 (L2_iff.1 lR))
  have sc : ∀ f g : SF (ZMod L), ∫ x, ((√(∫ x, Ψ x * Ψ x))⁻¹ • f) x * ((√(∫ x, Ψ x * Ψ x))⁻¹ • g) x =
      (∫ x, f x * g x) / ∫ x, Ψ x * Ψ x := fun f g => by
    --> f g : SF (ZMod L)
    --> ⊢ ∫ (x : ZMod L → ℝ), (… • f) x * ((√(∫ (x : ZMod L → ℝ), Ψ x * Ψ x))⁻¹ • g) x = (∫ (x : ZMod L → ℝ), f x * g x) / ∫ (x : ZMod L → ℝ), Ψ x * Ψ x
    simp only [SF.smul_ap, mul_mul_mul_comm _ (f _), integral_const_mul]
    --> ⊢ … * … * ∫ (a : ZMod L → ℝ), f a * g a = …
    rw [← mul_inv, Real.mul_self_sqrt N0.le, inv_mul_eq_div]
  have e : ∀ c : ℝ, Hop V (c • Ψ) - E • c • Ψ = c • ∑ b, τ b R := fun c => by rw [← eq, map_smul, smul_sub, smul_comm]
  refine ⟨Submodule.smul_mem _ _ lΨ, ?_, by rw [sc, div_self N0.ne'], ?_, ?_⟩ <;> rw [e]
  --> ⊢ (√(∫ (x : ZMod L → ℝ), Ψ x * Ψ x))⁻¹ • ∑ b, (τ b) R ∈ L2 volume
  · exact Submodule.smul_mem _ _ (sum_mem fun b _ => lτ b)
  --> ⊢ |∫ (x : ZMod L → ℝ), … x * ((√(∫ (x : ZMod L → ℝ), Ψ x * Ψ x))⁻¹ • ∑ b, (τ b) R) x| ≤ a'
  · have : ∀ b, ∫ x, Ψ x * τ b R x = ∫ x, Ψ x * R x := fun b => by
      --> b : ZMod L  ⊢ ∫ (x : ZMod L → ℝ), Ψ x * ((τ b) R) x = ∫ (x : ZMod L → ℝ), Ψ x * R x
      simpa only [← τ_ap, inv b] using (τ_flat b fun x => Ψ x * R x).2
    have a0 := (abs_nonneg _).trans ha
    --> a0 : 0 ≤ a
    rw [sc]; simp only [SF.sum_ap, Finset.mul_sum]
    --> ⊢ |(∫ (x : ZMod L → ℝ), ∑ i, Ψ x * ((τ i) R) x) / ∫ (x : ZMod L → ℝ), Ψ x * Ψ x| ≤ a'
    rw [integral_finsetSum _ fun b _ => L2_mul lΨ (lτ b)]
    --> ⊢ |(∑ i, ∫ (a : ZMod L → ℝ), Ψ a * ((τ i) R) a ∂volume) / ∫ (x : ZMod L → ℝ), Ψ x * Ψ x| ≤ a'
    simp only [this, sum_const, card_univ, ZMod.card, nsmul_eq_mul, abs_div, abs_mul, abs_of_pos N0, Nat.abs_cast]
    --> ⊢ ↑L * |∫ (x : ZMod L → ℝ), Ψ x * R x| / ∫ (x : ZMod L → ℝ), Ψ x * Ψ x ≤ a'
    exact le_trans (by gcongr) ha'
  --> ⊢ ∫ (x : ZMod L → ℝ), (… • ∑ b, (τ b) R) x * ((√(∫ (x : ZMod L → ℝ), Ψ x * Ψ x))⁻¹ • ∑ b, (τ b) R) x ≤ ↑L ^ 2 * v / n
  · have R0 : 0 ≤ ∫ x, R x * R x := integral_nonneg fun x => mul_self_nonneg _
    have : ∀ b c, ∫ x, τ b R x * τ c R x ≤ v := fun b c => le_trans (le_of_sq_le_sq ((L2_cs (lτ b) (lτ c)).trans_eq (by
      --> b c : ZMod L
      --> ⊢ (∫ (x : ZMod L → ℝ), ((τ b) R) x ^ 2 ∂volume) * ∫ (x : ZMod L → ℝ), ((τ c) R) x ^ 2 ∂volume = (∫ (x : ZMod L → ℝ), R x * R x) ^ 2
      simp only [τ_ap, sq, fun b => (τ_flat b fun x => R x * R x).2])) R0) hv
    have v0 := R0.trans hv
    --> v0 : 0 ≤ v
    rw [sc]; gcongr
    --> ⊢ ∫ (x : ZMod L → ℝ), (∑ b, (τ b) R) x * (∑ b, (τ b) R) x ≤ ↑L ^ 2 * v
    simp only [SF.sum_ap, sum_mul_sum]
    --> ⊢ ∫ (x : ZMod L → ℝ), ∑ i, ∑ j, ((τ i) R) x * ((τ j) R) x ≤ ↑L ^ 2 * v
    rw [integral_finsetSum _ fun b _ => integrable_finsetSum _ fun c _ => L2_mul (lτ b) (lτ c)]
    --> ⊢ ∑ i, ∫ (a : ZMod L → ℝ), ∑ i_1, ((τ i) R) a * ((τ i_1) R) a ∂volume ≤ ↑L ^ 2 * v
    refine (sum_le_sum fun b _ => (integral_finsetSum _ fun c _ => L2_mul (lτ b) (lτ c)).trans_le
      (sum_le_sum fun c _ => this b c)).trans_eq (by simp; /-> ⊢ ↑L * (↑L * v) = ↑L ^ 2 * v -/ ring)

end Gap
end

/-! The tables of `numerics.py` describe two trial states. -/
noncomputable section
namespace Gap
open MeasureTheory Matrix Finset Numerics
open scoped ContDiff
set_option maxHeartbeats 400000

lemma sum_parity {h : ℕ} (p : ℕ) {f : ℕ → ℝ} (z : ∀ a < 2 * h, (p + a) % 2 ≠ 0 → f a = 0) :
    ∑ a ∈ range (2 * h), f a = ∑ c ∈ range h, f (2 * c + p % 2) := by
  induction h with
  --> z : ∀ a < 2 * 0, (p + a) % 2 ≠ 0 → f a = 0
  --> ⊢ ∑ a ∈ range (2 * 0), f a = ∑ c ∈ range 0, f (2 * c + p % 2)
  | zero => rfl
  | succ h ih =>
    --> ih : (∀ a < 2 * h, (p + a) % 2 ≠ 0 → f a = 0) → ∑ a ∈ range (2 * h), f a = ∑ c ∈ range h, f (2 * c + p % 2)
    --> z : ∀ a < 2 * (h + 1), (p + a) % 2 ≠ 0 → f a = 0
    --> ⊢ ∑ a ∈ range (2 * (h + 1)), f a = ∑ c ∈ range (h + 1), f (2 * c + p % 2)
    rw [mul_add, sum_range_succ, sum_range_succ, sum_range_succ, ih fun a k => z a (by omega)]
    --> ⊢ ∑ c ∈ range h, f (2 * c + p % 2) + f (2 * h) + f (2 * h + 1) = ∑ x ∈ range h, f (2 * x + p % 2) + f (2 * h + p % 2)
    rcases Nat.mod_two_eq_zero_or_one p with k | k
    --> k : p % 2 = 0
    · simp [k, z (2 * h + 1) (by omega) (by omega)]
    --> k : p % 2 = 1
    · simp [k, z (2 * h) (by omega) (by omega)]
lemma sum_sparse (p q : ℕ) (f g : ℕ → ℝ) :
    ∑ a : Fin bond, (if (p + a) % 2 = 0 then f (a / 2) else 0) * (if (q + a) % 2 = 0 then g (a / 2) else 0) =
      if (p + q) % 2 = 0 then ∑ c ∈ range hd, f c * g c else 0 := by
  rw [← sum_range fun a => (if (p + a) % 2 = 0 then f (a / 2) else 0) * (if (q + a) % 2 = 0 then g (a / 2) else 0),
    bond, sum_parity p fun a _ h => by rw [if_neg h, zero_mul]]
  --> ⊢ (∑ c ∈ range hd, (if (p + (2 * c + p % 2)) % 2 = 0 then f ((2 * c + p % 2) / 2) else 0) * if (q + (2 * c + p % 2)) % 2 = 0 then g ((2 * c + p % 2) / 2) else 0) = …
  split_ifs with h
  --> h : (p + q) % 2 = 0  ⊢ … = ∑ c ∈ range hd, f c * g c
  · exact sum_congr rfl fun c _ => by rw [if_pos (by omega), if_pos (by omega), show (2 * c + p % 2) / 2 = c by omega]
  --> h : ¬(p + q) % 2 = 0
  --> ⊢ (∑ c ∈ range hd, (if (p + (2 * c + p % 2)) % 2 = 0 then f ((2 * c + p % 2) / 2) else 0) * if (q + (2 * c + p % 2)) % 2 = 0 then g ((2 * c + p % 2) / 2) else 0) = 0
  · exact sum_eq_zero fun c _ => mul_eq_zero_of_right _ (if_neg (by omega))

def mat (j : ℕ) : Matrix (Fin bond) (Fin bond) K1 := Matrix.of fun a b => mk1 fun s => MM j s a b
def vec (a : Fin bond × Fin bond) : K2 := mk2 fun s t => rr s t a.1 a.2
def tra (P Q : ℕ) := ∑ j ∈ range (2 * half P), ∑ k ∈ range (2 * half Q), O P Q j k • dbl (mat j) (mat k)
lemma c1_mat {s} (h : s < 2) (j a b) : c1 s (mat j a b) = MM j s a b := c1_mk h _
lemma c2_vec {s t} (h : s < 2) (k : t < 2) (a) : c2 s t (vec a) = rr s t a.1 a.2 := c2_mk h k _
lemma half0 : 2 * half 0 = loc := by simp [half, loc]
lemma O_symm (P Q j k) : O P Q j k = O Q P k j := by simp only [O, mul_comm (cf P j _)]
lemma tra_ap (P Q a b) : tra P Q a b = ∑ j ∈ range (2 * half P), ∑ k ∈ range (2 * half Q),
    O P Q j k • (i1 (mat j a.1 b.1) * i2 (mat k a.2 b.2)) := by simp only [tra, Matrix.sum_apply, Matrix.smul_apply, dbl_ap]
lemma MM_eq (j s a b) : MM j s a b = if (j + s + b + a) % 2 = 0 then full j s a b else 0 := by
  unfold MM Mc; split_ifs with h
  --> h : (j + s + b + a) % 2 = 0  ⊢ full j s (2 * (a / 2) + (j + s + b) % 2) b = full j s a b
  · rw [show 2 * (a / 2) + (j + s + b) % 2 = a by omega]
  --> h : ¬(j + s + b + a) % 2 = 0  ⊢ 0 = 0
  · rfl
lemma sy_symm (j a b) : sy j a b = sy j b a := by rw [sy, sy, min_comm, max_comm]
lemma mat_symm {j} (h : j < loc) (a b) : mat j a b = mat j b a := K1.ext fun s hs => by
  --> ⊢ (c1 s) (mat j a b) = (c1 s) (mat j b a)
  simp only [c1_mat hs, MM_eq, full, h, if_true, sy_symm j a, add_right_comm (j + s) a.1]
lemma mat_anti {j} (h : j < loc) (a b) : mat (loc + j) a b + mat (loc + j) b a = -g0 • count (mat j a b) := K1.ext fun s hs => by
  --> ⊢ (c1 s) (mat (loc + j) a b + mat (loc + j) b a) = (c1 s) (-g0 • count (mat j a b))
  have e : ∀ a b, (loc + j + s + b + a) % 2 = (j + s + b + a) % 2 := fun a b => by rw [loc]; /-> a b : ℕ  ⊢ (2 * hp + j + s + b + a) % 2 = (j + s + b + a) % 2 -/ omega
  simp only [map_add, map_smul, c1_count hs, c1_mat hs, MM_eq, e]
  --> ⊢ ((if (j + s + ↑b + ↑a) % 2 = 0 then full (loc + j) s ↑a ↑b else 0) + if (j + s + ↑a + ↑b) % 2 = 0 then full (loc + j) s ↑b ↑a else 0) = -g0 • (↑s * if (j + s + ↑b + ↑a) % 2 = 0 then full j s ↑a ↑b else 0)
  simp [full, h, add_right_comm (j + s) a.1, sy_symm j b]
  --> ⊢ ((if (j + s + ↑b + ↑a) % 2 = 0 then lower j ↑a ↑b - lower j ↑b ↑a - g0 / 2 * ↑s * sy j ↑a ↑b else 0) + if (j + s + ↑b + ↑a) % 2 = 0 then lower j ↑b ↑a - lower j ↑a ↑b - g0 / 2 * ↑s * sy j ↑a ↑b else 0) = if (j + s + ↑b + ↑a) % 2 = 0 then -(g0 * (↑s * sy j ↑a ↑b)) else 0
  split_ifs <;> ring
lemma rr_symm (s t a b) : rr s t a b = rr t s b a := by
  unfold rr rc; split_ifs with h k k
  --> h : (s + t + a + b) % 2 = 0;  k : (t + s + b + a) % 2 = 0
  --> ⊢ fix s t a (2 * (b / 2) + (s + t + a) % 2) + fix t s (2 * (b / 2) + (s + t + a) % 2) a = fix t s b (2 * (a / 2) + (t + s + b) % 2) + fix s t (2 * (a / 2) + (t + s + b) % 2) b
  · rw [show 2 * (b / 2) + (s + t + a) % 2 = b by omega, show 2 * (a / 2) + (t + s + b) % 2 = a by omega, add_comm]
  --> h : (s + t + a + b) % 2 = 0;  k : ¬(t + s + b + a) % 2 = 0
  --> ⊢ fix s t a (2 * (b / 2) + (s + t + a) % 2) + fix t s (2 * (b / 2) + (s + t + a) % 2) a = 0
  · omega
  --> h : ¬(s + t + a + b) % 2 = 0;  k : (t + s + b + a) % 2 = 0
  --> ⊢ 0 = fix t s b (2 * (a / 2) + (t + s + b) % 2) + fix s t (2 * (a / 2) + (t + s + b) % 2) b
  · omega
  --> h : ¬(s + t + a + b) % 2 = 0;  k : ¬(t + s + b + a) % 2 = 0  ⊢ 0 = 0
  · rfl

lemma tensors (σ0 : 0 < sig ∧ ∀ j < loc, ∀ n < nh, (j + n) % 2 = 0 ∨ hu j n = 0) : ∃ T, Tensors m2 lam e0 g0 T tra := by
  obtain ⟨e, H⟩ := exists_herm σ0.1
  --> e : ℕ → ℝ → ℝ;  H : Herm sig e
  have x1 : ∀ k j, xs (k + 1) j = ladder sig sig (xs k j) := fun k j => by ext n; rw [xs]; /-> k j n : ℕ  ⊢ (if k + 1 = 0 then if n < nh then hu j n else 0 else (sig * if n = 0 then 0 else xs (k + 1 - 1) j (n - 1)) + sig * ((↑n + 1) * xs (k + 1 - 1) j (n + 1))) = ladder sig sig (xs k j) n -/ simp [ladder]
  have d0 : ∀ j, ds 0 j = xs 0 j := fun j => by ext n; rw [ds]; /-> j n : ℕ  ⊢ (if 0 = 0 then xs 0 j n else (-(1 / (2 * sig)) * if n = 0 then 0 else ds (0 - 1) j (n - 1)) + 1 / (2 * sig) * ((↑n + 1) * ds (0 - 1) j (n + 1))) = xs 0 j n -/ simp
  have d1 : ∀ k j, ds (k + 1) j = ladder (-(1 / (2 * sig))) (1 / (2 * sig)) (ds k j) := fun k j => by ext n; rw [ds]; /-> k j n : ℕ  ⊢ (if k + 1 = 0 then xs 0 j n else (-(1 / (2 * sig)) * if n = 0 then 0 else ds (k + 1 - 1) j (n - 1)) + 1 / (2 * sig) * ((↑n + 1) * ds (k + 1 - 1) j (n + 1))) = ladder (-(1 / (2 * sig))) (1 / (2 * sig)) (ds k j) n -/ simp [ladder]
  have xz : ∀ j k, ∀ n ≥ nh + k, xs k j n = 0 := fun j k => by
    --> j k : ℕ  ⊢ ∀ n ≥ nh + k, xs k j n = 0
    induction k with
    --> ⊢ ∀ n ≥ nh + 0, xs 0 j n = 0
    | zero => intro n h; /-> n : ℕ;  h : n ≥ nh + 0 -/ rw [xs, if_pos rfl, if_neg (by omega)]
    --> ih : ∀ n ≥ nh + k, xs k j n = 0  ⊢ ∀ n ≥ nh + (k + 1), xs (k + 1) j n = 0
    | succ k ih => rw [x1]; /-> ⊢ ∀ n ≥ nh + (k + 1), ladder sig sig (xs k j) n = 0 -/ exact ladder_supp ih
  have dz : ∀ j k, ∀ n ≥ nh + k, ds k j n = 0 := fun j k => by
    --> j k : ℕ  ⊢ ∀ n ≥ nh + k, ds k j n = 0
    induction k with
    --> ⊢ ∀ n ≥ nh + 0, ds 0 j n = 0
    | zero => rw [d0]; /-> ⊢ ∀ n ≥ nh + 0, xs 0 j n = 0 -/ exact xz j 0
    --> ih : ∀ n ≥ nh + k, ds k j n = 0  ⊢ ∀ n ≥ nh + (k + 1), ds (k + 1) j n = 0
    | succ k ih => rw [d1]; /-> ⊢ ∀ n ≥ nh + (k + 1), ladder (-(1 / (2 * sig))) (1 / (2 * sig)) (ds k j) n = 0 -/ exact ladder_supp ih
  have xe : ∀ j x, ∀ k ≤ 4, series e (nh + 4) (xs k j) x = x ^ k * series e (nh + 4) (ds 0 j) x := fun j x k => by
    --> j : ℕ;  x : ℝ;  k : ℕ  ⊢ k ≤ 4 → series e (nh + 4) (xs k j) x = x ^ k * series e (nh + 4) (ds 0 j) x
    induction k with
    --> ⊢ 0 ≤ 4 → series e (nh + 4) (xs 0 j) x = x ^ 0 * series e (nh + 4) (ds 0 j) x
    | zero => simp [d0]
    --> ih : k ≤ 4 → series e (nh + 4) (xs k j) x = x ^ k * series e (nh + 4) (ds 0 j) x
    --> ⊢ k + 1 ≤ 4 → series e (nh + 4) (xs (k + 1) j) x = x ^ (k + 1) * series e (nh + 4) (ds 0 j) x
    | succ k ih => intro h; rw [x1, H.series_mul (xz j k) (by omega), ih (by omega)]; /-> h : k + 1 ≤ 4  ⊢ x * (x ^ k * series e (nh + 4) (ds 0 j) x) = x ^ (k + 1) * series e (nh + 4) (ds 0 j) x -/ ring
  let A : ℕ → ℝ → Matrix (Fin bond) (Fin bond) K1 := fun k x => ∑ j ∈ range loc, series e (nh + 4) (ds k j) x • mat j
  let T : ℕ → ℝ → Matrix (Fin bond) (Fin bond) K1 := fun P x => ∑ j ∈ range (2 * half P), series e (nh + 4) (cf P j) x • mat j
  have low : ∀ P < 2, ∀ x, T P x = x ^ P • A 0 x := fun P h x => by
    --> P : ℕ;  h : P < 2;  x : ℝ  ⊢ T P x = x ^ P • A 0 x
    simp only [T, A, Finset.smul_sum, smul_smul]
    --> ⊢ ∑ j ∈ range (2 * half P), series e (nh + 4) (cf P j) x • mat j = ∑ x_1 ∈ range loc, (x ^ P * series e (nh + 4) (ds 0 x_1) x) • mat x_1
    refine sum_congr (by simp [half, h, loc]) fun j hj => ?_
    --> j : ℕ;  hj : j ∈ range loc
    --> ⊢ series e (nh + 4) (cf P j) x • mat j = (x ^ P * series e (nh + 4) (ds 0 j) x) • mat j
    rw [← xe j x P (by omega)]; congr 2; ext n; /-> n : ℕ  ⊢ cf P j n = xs P j n -/ simp only [cf, mem_range.1 hj, h, if_true]
  have T0 : T 0 = A 0 := funext fun x => by simpa using low 0 (by simp) x
  have dA : ∀ k < 4, ∀ (Λ : Matrix (Fin bond) (Fin bond) K1 →ₗ[ℝ] ℝ) x, HasDerivAt (fun x => Λ (A k x)) (Λ (A (k + 1) x)) x := by
    intro k h Λ x
    --> k : ℕ;  h : k < 4;  Λ : Matrix (Fin bond) (Fin bond) K1 →ₗ[ℝ] ℝ;  x : ℝ
    simp only [A, map_sum, map_smul, smul_eq_mul, d1]
    --> ⊢ HasDerivAt (fun x => ∑ x_1 ∈ range loc, series e (nh + 4) (ds k x_1) x * Λ (mat x_1)) (∑ x_1 ∈ range loc, series e (nh + 4) (ladder (-(1 / (2 * sig))) (1 / (2 * sig)) (ds k x_1)) x * Λ (mat x_1)) x
    exact HasDerivAt.fun_sum fun j _ => (H.series_der (dz j k) (by omega) x).mul_const _
  refine ⟨T, fun P Λ => ?_, fun P Q => ?_, fun x => ?_, ⟨fun a => (-1) ^ a.1, fun a => by simp [← mul_pow], fun x a b s hs => ?_⟩,
    fun x => by simpa [T0] using low 1 (by simp) x,
    A 1, A 2, T0 ▸ dA 0 (by simp), dA 1 (by simp), fun x => ?_⟩
  --> P : ℕ;  Λ : Matrix (Fin bond) (Fin bond) K1 →ₗ[ℝ] ℝ  ⊢ ContDiff ℝ ∞ fun x => Λ (T P x)
  · simp only [T, map_sum, map_smul, smul_eq_mul]
    --> ⊢ ContDiff ℝ ∞ fun x => ∑ x_1 ∈ range (2 * half P), series e (nh + 4) (cf P x_1) x * Λ (mat x_1)
    exact ContDiff.sum fun j _ => (H.series_sm _ _).mul contDiff_const
  --> P Q : ℕ  ⊢ HasInt (fun x => dbl (T P x) (T Q x)) (tra P Q)
  · have := hasInt_sum (s := range (2 * half P)) fun j _ => hasInt_sum (s := range (2 * half Q)) fun k _ =>
      hasInt_smul (H.series_int (nh + 4) (cf P j) (cf Q k)).1 (dbl (mat j) (mat k))
    --> this : HasInt (fun x => ∑ a ∈ range (2 * half P), ∑ a_1 ∈ range (2 * half Q), (series e (nh + 4) (cf P a) x * series e (nh + 4) (cf Q a_1) x) • dbl (mat a) (mat a_1)) (∑ a ∈ range (2 * half P), ∑ a_1 ∈ range (2 * half Q), (∫ (x : ℝ), series e (nh + 4) (cf P a) x * series e (nh + 4) (cf Q a_1) x) • dbl (mat a) (mat a_1))
    simp only [fun a b => (H.series_int (nh + 4) a b).2] at this
    --> this : HasInt … (∑ x ∈ range (2 * half P), ∑ x_1 ∈ range (2 * half Q), (∑ n ∈ range (nh + 4), ↑n.factorial * (cf P x n * cf Q x_1 n)) • dbl (mat x) (mat x_1))
    refine (congrArg (HasInt · _) (funext fun x => ?_)).mpr this
    --> x : ℝ
    --> ⊢ dbl (T P x) (T Q x) = ∑ a ∈ range (2 * half P), ∑ a_1 ∈ range (2 * half Q), (series e (nh + 4) (cf P a) x * series e (nh + 4) (cf Q a_1) x) • dbl (mat a) (mat a_1)
    ext a b
    --> a b : Fin bond × Fin bond  ⊢ dbl (T P x) (T Q x) a b = (∑ a ∈ range (2 * half P), …) a b
    simp only [T, dbl_ap, Matrix.sum_apply, Matrix.smul_apply, map_sum, map_smul, sum_mul_sum, smul_mul_smul_comm]
  --> x : ℝ  ⊢ (T 0 x)ᵀ = T 0 x
  · rw [T0]; ext a b
    --> a b : Fin bond  ⊢ (A 0 x)ᵀ a b = A 0 x a b
    simp only [A, transpose_apply, Matrix.sum_apply, Matrix.smul_apply]
    --> ⊢ ∑ x_1 ∈ range loc, series e (nh + 4) (ds 0 x_1) x • mat x_1 b a = ∑ x_1 ∈ range loc, series e (nh + 4) (ds 0 x_1) x • mat x_1 a b
    exact sum_congr rfl fun j h => by rw [mat_symm (mem_range.1 h)]
  --> x : ℝ;  a b : Fin bond;  s : ℕ;  hs : s < 2
  --> ⊢ (c1 s) (T 0 (-x) a b) = (-1) ^ s * ((fun a => (-1) ^ ↑a) a * (fun a => (-1) ^ ↑a) b) * (c1 s) (T 0 x a b)
  · simp only [T0, A, series, Matrix.sum_apply, Matrix.smul_apply, map_sum, map_smul, smul_eq_mul, c1_mat hs, Finset.mul_sum, Finset.sum_mul, H.par, d0]
    --> ⊢ ∑ x_1 ∈ range loc, ∑ i ∈ range (nh + 4), xs 0 x_1 i * ((-1) ^ i * e i x) * MM x_1 s ↑a ↑b = ∑ x_1 ∈ range loc, ∑ i ∈ range (nh + 4), (-1) ^ s * ((-1) ^ ↑a * (-1) ^ ↑b) * (xs 0 x_1 i * e i x * MM x_1 s ↑a ↑b)
    refine sum_congr rfl fun j hj => sum_congr rfl fun n _ => ?_
    --> j : ℕ;  hj : j ∈ range loc;  n : ℕ;  x✝ : n ∈ range (nh + 4)
    --> ⊢ xs 0 j n * ((-1) ^ n * e n x) * MM j s ↑a ↑b = (-1) ^ s * ((-1) ^ ↑a * (-1) ^ ↑b) * (xs 0 j n * e n x * MM j s ↑a ↑b)
    rw [xs, if_pos rfl, MM]
    --> ⊢ ((if n < nh then hu j n else 0) * ((-1) ^ n * e n x) * if (j + s + ↑b + ↑a) % 2 = 0 then Mc j s (↑b) (↑a / 2) else 0) = (-1) ^ s * ((-1) ^ ↑a * (-1) ^ ↑b) * ((if n < nh then hu j n else 0) * e n x * if (j + s + ↑b + ↑a) % 2 = 0 then Mc j s (↑b) (↑a / 2) else 0)
    split_ifs with h k <;> try simp only [mul_zero, zero_mul]
    --> h : n < nh;  k : (j + s + ↑b + ↑a) % 2 = 0
    --> ⊢ hu j n * ((-1) ^ n * e n x) * Mc j s (↑b) (↑a / 2) = (-1) ^ s * ((-1) ^ ↑a * (-1) ^ ↑b) * (hu j n * e n x * Mc j s (↑b) (↑a / 2))
    rcases σ0.2 j (mem_range.1 hj) n h with p | p
    --> p : (j + n) % 2 = 0
    · rw [neg_one_pow_eq_pow_mod_two (n := n), show n % 2 = (s + a + b) % 2 by omega, ← neg_one_pow_eq_pow_mod_two]; /-> ⊢ hu j n * ((-1) ^ (s + ↑a + ↑b) * e n x) * Mc j s (↑b) (↑a / 2) = … -/ ring
    --> p : hu j n = 0
    · simp [p]
  --> x : ℝ
  --> ⊢ T 2 x + (T 2 x)ᵀ = ((m2 / 2 + 1) * x ^ 2 + lam / 4 * x ^ 4 - e0) • T 0 x - (1 / 2) • A 2 x - g0 • (T 0 x).map ⇑count
  · rw [T0]; ext a b
    --> a b : Fin bond
    --> ⊢ (T 2 x + (T 2 x)ᵀ) a b = (… • A 0 x - (1 / 2) • A 2 x - g0 • (A 0 x).map ⇑count) a b
    simp only [T, A, Matrix.add_apply, Matrix.sub_apply, Matrix.map_apply, transpose_apply, Matrix.sum_apply, Matrix.smul_apply,
      map_sum, map_smul, Finset.smul_sum, show 2 * half 2 = loc + loc by simp [half, two_mul], sum_range_add]
    simp only [← sum_add_distrib, ← sum_sub_distrib]
    refine sum_congr rfl fun j h => ?_
    --> j : ℕ;  h : j ∈ range loc
    --> ⊢ series e (nh + 4) (cf 2 j) x • mat j a b + series e (nh + 4) (cf 2 (loc + j)) x • mat (loc + j) a b + (series e (nh + 4) (cf 2 j) x • mat j b a + series e (nh + 4) (cf 2 (loc + j)) x • mat (loc + j) b a) = … • series e (nh + 4) (ds 0 j) x • mat j a b - (1 / 2) • series e (nh + 4) (ds 2 j) x • mat j a b - g0 • series e (nh + 4) (ds 0 j) x • count (mat j a b)
    rw [mem_range] at h
    --> h : j < loc
    have : series e (nh + 4) (cf 2 j) x = (m2 / 2 + 1) / 2 * series e (nh + 4) (xs 2 j) x + lam / 8 * series e (nh + 4) (xs 4 j) x -
        e0 / 2 * series e (nh + 4) (xs 0 j) x - 1 / 4 * series e (nh + 4) (ds 2 j) x := by
      simp only [series, Finset.mul_sum, ← sum_add_distrib, ← sum_sub_distrib, cf, h, if_true, lt_irrefl, if_false]
      --> ⊢ ∑ x_1 ∈ range (nh + 4), ((m2 / 2 + 1) / 2 * xs 2 j x_1 + lam / 8 * xs 4 j x_1 - e0 / 2 * xs 0 j x_1 - 1 / 4 * ds 2 j x_1) * e x_1 x = ∑ x_1 ∈ range (nh + 4), ((m2 / 2 + 1) / 2 * (xs 2 j x_1 * e x_1 x) + lam / 8 * (xs 4 j x_1 * e x_1 x) - e0 / 2 * (xs 0 j x_1 * e x_1 x) - 1 / 4 * (ds 2 j x_1 * e x_1 x))
      exact sum_congr rfl fun n _ => by ring
    rw [this, show cf 2 (loc + j) = xs 0 j by ext n; simp [cf], xe j x 2 (by simp), xe j x 4 le_rfl, ← d0,
      eq_sub_of_add_eq (mat_anti h a b), mat_symm h b a]
    module

def Graded : Prop := ∀ P < 3, ∀ Q < 3, ∀ j < 2 * half P, ∀ k < 2 * half Q, (P + Q + k + j) % 2 = 0 ∨ O P Q j k = 0

def Sparse : Prop := ∀ a < bond, ∀ j < 2 * loc, ∀ s < 2, used j s a ≤ hd ∧ (∀ c < hd, c < used j s a ∨ Mc j s a c = 0) ∧
  ∀ b < a + 1, used j s a ≤ reach j b
structure Shape : Prop where
  graded : Graded
  sparse : Sparse
  blocks : bond = nz * nb
  field : tra 1 0 = tra 0 1

lemma tra_field (σ0 : 0 < sig ∧ ∀ j < loc, ∀ n < nh, (j + n) % 2 = 0 ∨ hu j n = 0) : tra 1 0 = tra 0 1 := by
  obtain ⟨T, H⟩ := tensors σ0
  --> T : ℕ → ℝ → Matrix (Fin bond) (Fin bond) K1;  H : Tensors m2 lam e0 g0 T tra
  ext a b
  --> a b : Fin bond × Fin bond  ⊢ tra 1 0 a b = tra 0 1 a b
  refine K2.ext fun s _ t _ => ?_
  --> s : ℕ;  x✝¹ : s < 2;  t : ℕ;  x✝ : t < 2  ⊢ (c2 s t) (tra 1 0 a b) = (c2 s t) (tra 0 1 a b)
  have h : ∀ P Q, ∫ x, c2 s t (dbl (T P x) (T Q x) a b) = c2 s t (tra P Q a b) := fun P Q =>
    (H.int P Q (c2 s t ∘ₗ entryLinearMap ℝ K2 a b)).2
  simp only [← h, dbl_ap, H.field, Matrix.smul_apply, map_smul, smul_mul_assoc, mul_smul_comm]

lemma Shape.short (G : Shape) {j s} (hj : j < 2 * loc) (hs : s < 2) (a : Fin bond) (f : ℕ → ℝ) :
    ∑ c ∈ range hd, Mc j s a c * f c = ∑ c ∈ range (used j s a), Mc j s a c * f c := by
  obtain ⟨h, k, -⟩ := G.sparse a a.2 j hj s hs
  --> h : used j s ↑a ≤ hd;  k : ∀ c < hd, c < used j s ↑a ∨ Mc j s (↑a) c = 0
  exact (sum_subset (range_subset_range.2 h) fun c p q => by
    --> c : ℕ;  p : c ∈ range hd;  q : c ∉ range (used j s ↑a)  ⊢ Mc j s (↑a) c * f c = 0
    rw [(k c (mem_range.1 p)).resolve_left (mem_range.not.1 q), zero_mul]).symm
lemma half_le (P) : half P ≤ loc := by unfold half loc; /-> ⊢ (if P < 2 then hp else 2 * hp) ≤ 2 * hp -/ split <;> omega

/-- The inner tables of `miss`. -/
def Tc (k s t b c : ℕ) : ℝ := ∑ v ∈ range (t + 1), ∑ e ∈ range (used k v b), Mc k v b e * rc s (t - v) (2 * c + (k + s + t + b) % 2) e
def Wc (P Q s t j b c : ℕ) : ℝ := if j < 2 * half P ∧ c < reach j b then
  ∑ e ∈ range (half Q), O P Q j (2 * e + (P + Q + j) % 2) * Tc (2 * e + (P + Q + j) % 2) s t b c else 0
def Hu (P Q s t a b : ℕ) : ℝ := if b ≤ a ∧ (P + Q + s + t + a + b) % 2 = 0 ∧ ¬(P = 1 ∧ Q = 0) then
  ∑ j ∈ range (2 * half P), ∑ u ∈ range (s + 1), ∑ c ∈ range (used j u a), Mc j u a c * Wc P Q (s - u) t j b c else 0
def Gu (P Q s t a b : ℕ) : ℝ := if P = 1 ∧ Q = 0 then Hu 0 1 s t a b else Hu P Q s t a b
def GG (P Q s t a b : ℕ) : ℝ := if b ≤ a then Gu P Q s t a b else Gu Q P t s b a
def tri (z : ℕ) (f : ℕ → ℕ → ℝ) : ℝ := ∑ i ∈ range nb, ∑ a ∈ range bond,
  if a < z * nb + i then 0 else (if z * nb + i < a then 1 else 1 / 2) * f a (z * nb + i)
def cnv (G : ℕ → ℕ → ℕ → ℕ → ℕ → ℕ → ℝ) (P R Q S s t a b : ℕ) : ℝ :=
  ∑ u ∈ range (s + 1), ∑ v ∈ range (t + 1), G P Q u v a b * G R S (s - u) (t - v) a b
def defect (G : ℕ → ℕ → ℕ → ℕ → ℕ → ℕ → ℝ) (a b : ℕ) : ℝ :=
  (∑ t ∈ range 2, ∑ s ∈ range 2, |G 0 0 s t a b - (rr s t a b + if s + t = 2 then nu * rr 0 0 a b else 0)|) ^ 2
lemma tri_congr {f g : ℕ → ℕ → ℝ} (h : ∀ a b, b ≤ a → f a b = g a b) (z) : tri z f = tri z g :=
  sum_congr rfl fun _ _ => sum_congr rfl fun _ _ => ite_congr rfl (fun _ => rfl) fun k => by rw [h _ _ (not_lt.1 k)]
lemma missed_eq (z) : missed z = ∑ P ∈ range 3, ∑ R ∈ range 3, ∑ Q ∈ range 3, ∑ S ∈ range 3, ∑ s ∈ range 2, ∑ t ∈ range 2,
    (tri z (cnv GG P R Q S s t) - claimed z P R Q S s t) ^ 2 + 2 * tri z (defect GG) := by
  have a : ∀ P R Q S s t, tri z (cnv GG P R Q S s t) = tri z (cnv Gu P R Q S s t) := fun _ _ _ _ _ _ =>
    tri_congr (fun a b h => by simp only [cnv, GG, h, if_true]) z
  simp only [a]
  --> ⊢ missed z = ∑ x ∈ range 3, ∑ x_1 ∈ range 3, ∑ x_2 ∈ range 3, ∑ x_3 ∈ range 3, ∑ x_4 ∈ range 2, ∑ x_5 ∈ range 2, (tri z (cnv Gu x x_1 x_2 x_3 x_4 x_5) - claimed z x x_1 x_2 x_3 x_4 x_5) ^ 2 + 2 * tri z (defect GG)
  rw [tri_congr (f := defect GG) (g := defect Gu) fun a b h => by simp only [defect, GG, h, if_true]]
  --> ⊢ missed z = … + 2 * tri z (defect Gu)
  unfold missed miss tri cnv defect Gu Hu Wc Tc
  with_reducible rfl

lemma c2_Tc (G : Shape) {s t k} (hs : s < 2) (ht : t < 2) (hk : k < 2 * loc) (a b : Fin bond) :
    c2 s t (∑ i, i2 (mat k i b) * vec (a, i)) = if (k + s + t + b + a) % 2 = 0 then Tc k s t b (a / 2) else 0 := by
  simp only [map_sum, c2_i2_mul hs ht]
  --> ⊢ ∑ x, ∑ v ∈ range (t + 1), (c1 v) (mat k x b) * (c2 s (t - v)) (vec (a, x)) = …
  rw [sum_comm, sum_congr rfl (g := fun v => if (k + s + t + b + a) % 2 = 0 then ∑ i ∈ range (used k v b), Mc k v b i * rc s (t - v) a i else 0)]
  --> ⊢ (∑ v ∈ range (t + 1), if (k + s + t + ↑b + ↑a) % 2 = 0 then ∑ i ∈ range (used k v ↑b), Mc k v (↑b) i * rc s (t - v) (↑a) i else 0) = …
  · split_ifs with h
    --> h : (k + s + t + ↑b + ↑a) % 2 = 0
    --> ⊢ ∑ x ∈ range (t + 1), ∑ i ∈ range (used k x ↑b), Mc k x (↑b) i * rc s (t - x) (↑a) i = Tc k s t (↑b) (↑a / 2)
    · rw [Tc, show 2 * (a.1 / 2) + (k + s + t + b) % 2 = a by omega]
    --> h : ¬(k + s + t + ↑b + ↑a) % 2 = 0  ⊢ ∑ x ∈ range (t + 1), 0 = 0
    · simp
  --> ⊢ ∀ x ∈ range (t + 1), ∑ x_1, (c1 x) (mat k x_1 b) * (c2 s (t - x)) (vec (a, x_1)) = if (k + s + t + ↑b + ↑a) % 2 = 0 then ∑ i ∈ range (used k x ↑b), Mc k x (↑b) i * rc s (t - x) (↑a) i else 0
  intro v hv
  --> v : ℕ;  hv : v ∈ range (t + 1)
  --> ⊢ ∑ x, (c1 v) (mat k x b) * (c2 s (t - v)) (vec (a, x)) = if (k + s + t + ↑b + ↑a) % 2 = 0 then ∑ i ∈ range (used k v ↑b), Mc k v (↑b) i * rc s (t - v) (↑a) i else 0
  rw [mem_range] at hv
  --> hv : v < t + 1
  simp only [c1_mat (by omega : v < 2), c2_vec hs (by omega : t - v < 2), MM, rr]
  --> ⊢ (∑ x, (if (k + v + ↑b + ↑x) % 2 = 0 then Mc k v (↑b) (↑x / 2) else 0) * if (s + (t - v) + ↑a + ↑x) % 2 = 0 then rc s (t - v) (↑a) (↑x / 2) else 0) = …
  rw [sum_sparse]; /-> ⊢ (if (k + v + ↑b + (s + (t - v) + ↑a)) % 2 = 0 then ∑ c ∈ range hd, Mc k v (↑b) c * rc s (t - v) (↑a) c else 0) = … -/ exact if_congr (by omega) (G.short hk (by omega) _ _) rfl

lemma c2_Wc (G : Shape) {P Q s t j} (hP : P < 3) (hQ : Q < 3) (hs : s < 2) (ht : t < 2) (hj : j < 2 * half P) (i b : Fin bond) :
    c2 s t (∑ k ∈ range (2 * half Q), O P Q j k • ∑ l, i2 (mat k l b) * vec (i, l)) = if (P + Q + j + s + t + b + i) % 2 = 0 then
      ∑ e ∈ range (half Q), O P Q j (2 * e + (P + Q + j) % 2) * Tc (2 * e + (P + Q + j) % 2) s t b (i / 2) else 0 := by
  have := half_le Q
  --> this : half Q ≤ loc
  rw [map_sum]; simp only [map_smul, smul_eq_mul]
  --> ⊢ ∑ x ∈ range (2 * half Q), O P Q j x * (c2 s t) (∑ l, i2 (mat x l b) * vec (i, l)) = …
  rw [sum_parity (P + Q + j) fun k hk h => by rw [(G.graded P hP Q hQ j hj k hk).resolve_left (by omega), zero_mul]]
  --> ⊢ ∑ c ∈ range (half Q), O P Q j (2 * c + (P + Q + j) % 2) * (c2 s t) (∑ l, i2 (mat (2 * c + (P + Q + j) % 2) l b) * vec (i, l)) = …
  split_ifs with h
  --> h : (P + Q + j + s + t + ↑b + ↑i) % 2 = 0
  --> ⊢ ∑ c ∈ range (half Q), O P Q j (2 * c + (P + Q + j) % 2) * (c2 s t) (∑ l, i2 (mat (2 * c + (P + Q + j) % 2) l b) * vec (i, l)) = ∑ e ∈ range (half Q), O P Q j (2 * e + (P + Q + j) % 2) * Tc (2 * e + (P + Q + j) % 2) s t (↑b) (↑i / 2)
  · exact sum_congr rfl fun e he => by rw [mem_range] at he; /-> e : ℕ;  he : e < half Q  ⊢ O P Q j (2 * e + (P + Q + j) % 2) * (c2 s t) (∑ l, i2 (mat (2 * e + (P + Q + j) % 2) l b) * vec (i, l)) = … -/ rw [c2_Tc G hs ht (by omega), if_pos (by omega)]
  --> h : ¬(P + Q + j + s + t + ↑b + ↑i) % 2 = 0
  --> ⊢ ∑ c ∈ range (half Q), O P Q j (2 * c + (P + Q + j) % 2) * (c2 s t) (∑ l, i2 (mat (2 * c + (P + Q + j) % 2) l b) * vec (i, l)) = 0
  · exact sum_eq_zero fun e he => by rw [mem_range] at he; /-> e : ℕ;  he : e < half Q  ⊢ O P Q j (2 * e + (P + Q + j) % 2) * (c2 s t) (∑ l, i2 (mat (2 * e + (P + Q + j) % 2) l b) * vec (i, l)) = 0 -/ rw [c2_Tc G hs ht (by omega), if_neg (by omega), mul_zero]

lemma c2_swap {s t} (hs : s < 2) (ht : t < 2) (P Q a b) : c2 s t ((vec ᵥ* tra P Q) (a, b)) = c2 t s ((vec ᵥ* tra Q P) (b, a)) := by
  simp only [vecMul, dotProduct, Fintype.sum_prod_type, tra_ap, Finset.mul_sum, map_sum]
  --> ⊢ ∑ x, ∑ x_1, ∑ x_2 ∈ range (2 * half P), ∑ x_3 ∈ range (2 * half Q), (c2 s t) (vec (x, x_1) * O P Q x_2 x_3 • (i1 (mat x_2 x a) * i2 (mat x_3 x_1 b))) = ∑ x, ∑ x_1, ∑ x_2 ∈ range (2 * half Q), ∑ x_3 ∈ range (2 * half P), (c2 t s) (vec (x, x_1) * O Q P x_2 x_3 • (i1 (mat x_2 x b) * i2 (mat x_3 x_1 a)))
  rw [sum_comm]
  --> ⊢ ∑ y, ∑ x, ∑ x_1 ∈ range (2 * half P), ∑ x_2 ∈ range (2 * half Q), (c2 s t) (vec (x, y) * O P Q x_1 x_2 • (i1 (mat x_1 x a) * i2 (mat x_2 y b))) = …
  refine sum_congr rfl fun i _ => sum_congr rfl fun l _ => ?_
  --> i : Fin bond;  x✝¹ : i ∈ univ;  l : Fin bond;  x✝ : l ∈ univ
  --> ⊢ ∑ x ∈ range (2 * half P), ∑ x_1 ∈ range (2 * half Q), (c2 s t) (vec (l, i) * O P Q x x_1 • (i1 (mat x l a) * i2 (mat x_1 i b))) = ∑ x ∈ range (2 * half Q), ∑ x_1 ∈ range (2 * half P), (c2 t s) (vec (i, l) * O Q P x x_1 • (i1 (mat x i b) * i2 (mat x_1 l a)))
  rw [sum_comm]
  --> ⊢ ∑ y ∈ range (2 * half Q), ∑ x ∈ range (2 * half P), (c2 s t) (vec (l, i) * O P Q x y • (i1 (mat x l a) * i2 (mat y i b))) = …
  refine sum_congr rfl fun k _ => sum_congr rfl fun j _ => ?_
  --> k : ℕ;  x✝¹ : k ∈ range (2 * half Q);  j : ℕ;  x✝ : j ∈ range (2 * half P)
  --> ⊢ (c2 s t) (vec (l, i) * O P Q j k • (i1 (mat j l a) * i2 (mat k i b))) = (c2 t s) (vec (i, l) * O Q P k j • (i1 (mat k i b) * i2 (mat j l a)))
  rw [O_symm, mul_smul_comm, mul_smul_comm, map_smul, map_smul, c2_mul hs ht, c2_mul ht hs, sum_comm]
  --> ⊢ O Q P k j • ∑ y ∈ range (t + 1), ∑ x ∈ range (s + 1), (c2 x y) (vec (l, i)) * (c2 (s - x) (t - y)) (i1 (mat j l a) * i2 (mat k i b)) = O Q P k j • ∑ u ∈ range (t + 1), ∑ v ∈ range (s + 1), (c2 u v) (vec (i, l)) * (c2 (t - u) (s - v)) (i1 (mat k i b) * i2 (mat j l a))
  refine congrArg _ (sum_congr rfl fun v hv => sum_congr rfl fun u hu => ?_)
  --> v : ℕ;  hv : v ∈ range (t + 1);  u : ℕ;  hu : u ∈ range (s + 1)
  --> ⊢ (c2 u v) (vec (l, i)) * (c2 (s - u) (t - v)) (i1 (mat j l a) * i2 (mat k i b)) = (c2 v u) (vec (i, l)) * (c2 (t - v) (s - u)) (i1 (mat k i b) * i2 (mat j l a))
  rw [mem_range] at hu hv
  --> hv : v < t + 1;  hu : u < s + 1
  rw [c2_vec (by omega) (by omega), c2_vec (by omega) (by omega), c2_pair (by omega) (by omega),
    c2_pair (by omega) (by omega), rr_symm, mul_comm (c1 _ _)]

lemma c2_GG (G : Shape) {P Q s t} (hP : P < 3) (hQ : Q < 3) (hs : s < 2) (ht : t < 2) (b) :
    c2 s t ((vec ᵥ* tra P Q) b) = GG P Q s t b.1 b.2 := by
  have most : ∀ {P Q s t}, P < 3 → Q < 3 → s < 2 → t < 2 → ∀ a b : Fin bond, b.1 ≤ a.1 → ¬(P = 1 ∧ Q = 0) →
      c2 s t ((vec ᵥ* tra P Q) (a, b)) = Hu P Q s t a b := by
    intro P Q s t hP hQ hs ht a b h n
    --> hP✝ : P✝ < 3;  hQ✝ : Q✝ < 3;  hs✝ : s✝ < 2;  ht✝ : t✝ < 2;  a b : Fin bond;  h : ↑b ≤ ↑a
    --> n : ¬(P = 1 ∧ Q = 0)
    have : (vec ᵥ* tra P Q) (a, b) = ∑ j ∈ range (2 * half P), ∑ i,
        i1 (mat j i a) * ∑ k ∈ range (2 * half Q), O P Q j k • ∑ l, i2 (mat k l b) * vec (i, l) := by
      rw [vecMul, dotProduct, Fintype.sum_prod_type, sum_comm (s := range _)]
      --> ⊢ ∑ x, ∑ y, vec (x, y) * tra P Q (x, y) (a, b) = ∑ y, ∑ x ∈ range (2 * half P), i1 (mat x y a) * ∑ k ∈ range (2 * half Q), O P Q x k • ∑ l, i2 (mat k l b) * vec (y, l)
      refine sum_congr rfl fun i _ => ?_
      --> i : Fin bond;  x✝ : i ∈ univ
      --> ⊢ ∑ y, vec (i, y) * tra P Q (i, y) (a, b) = ∑ x ∈ range (2 * half P), i1 (mat x i a) * ∑ k ∈ range (2 * half Q), O P Q x k • ∑ l, i2 (mat k l b) * vec (i, l)
      simp only [tra_ap, Finset.mul_sum, Finset.smul_sum]
      --> ⊢ ∑ x, ∑ x_1 ∈ range (2 * half P), ∑ i_1 ∈ range (2 * half Q), vec (i, x) * O P Q x_1 i_1 • (i1 (mat x_1 i a) * i2 (mat i_1 x b)) = ∑ x ∈ range (2 * half P), ∑ x_1 ∈ range (2 * half Q), ∑ i_1, i1 (mat x i a) * O P Q x x_1 • (i2 (mat x_1 i_1 b) * vec (i, i_1))
      rw [sum_comm]
      --> ⊢ ∑ y ∈ range (2 * half P), ∑ x, ∑ i_1 ∈ range (2 * half Q), vec (i, x) * O P Q y i_1 • (i1 (mat y i a) * i2 (mat i_1 x b)) = …
      refine sum_congr rfl fun j _ => ?_
      --> j : ℕ;  x✝ : j ∈ range (2 * half P)
      --> ⊢ ∑ x, ∑ i_1 ∈ range (2 * half Q), vec (i, x) * O P Q j i_1 • (i1 (mat j i a) * i2 (mat i_1 x b)) = ∑ x ∈ range (2 * half Q), ∑ i_1, i1 (mat j i a) * O P Q j x • (i2 (mat x i_1 b) * vec (i, i_1))
      rw [sum_comm]
      --> ⊢ ∑ y ∈ range (2 * half Q), ∑ x, vec (i, x) * O P Q j y • (i1 (mat j i a) * i2 (mat y x b)) = …
      exact sum_congr rfl fun k _ => sum_congr rfl fun l _ => by simp only [Algebra.smul_def]; /-> k : ℕ;  x✝¹ : k ∈ range (2 * half Q);  l : Fin bond;  x✝ : l ∈ univ  ⊢ vec (i, l) * ((algebraMap ℝ K2) (O P Q j k) * (i1 (mat j i a) * i2 (mat k l b))) = i1 (mat j i a) * ((algebraMap ℝ K2) (O P Q j k) * (i2 (mat k l b) * vec (i, l))) -/ ring
    rw [this, map_sum, sum_congr rfl (g := fun j => ∑ u ∈ range (s + 1),
      if (P + Q + s + t + a + b) % 2 = 0 then ∑ c ∈ range (used j u a), Mc j u a c * Wc P Q (s - u) t j b c else 0)]
    --> ⊢ (∑ j ∈ range (2 * half P), ∑ u ∈ range (s + 1), if (P + Q + s + t + ↑a + ↑b) % 2 = 0 then ∑ c ∈ range (used j u ↑a), Mc j u (↑a) c * Wc P Q (s - u) t j (↑b) c else 0) = Hu P Q s t ↑a ↑b
    · simp only [Hu, h, n, true_and, not_false_eq_true, and_true]; /-> ⊢ … = if (P + Q + s + t + ↑a + ↑b) % 2 = 0 then ∑ j ∈ range (2 * half P), ∑ u ∈ range (s + 1), ∑ c ∈ range (used j u ↑a), Mc j u (↑a) c * Wc P Q (s - u) t j (↑b) c else 0 -/ split_ifs <;> simp
    --> ⊢ ∀ x ∈ range (2 * half P), (c2 s t) (∑ i, i1 (mat x i a) * ∑ k ∈ range (2 * half Q), O P Q x k • ∑ l, i2 (mat k l b) * vec (i, l)) = ∑ u ∈ range (s + 1), if (P + Q + s + t + ↑a + ↑b) % 2 = 0 then ∑ c ∈ range (used x u ↑a), Mc x u (↑a) c * Wc P Q (s - u) t x (↑b) c else 0
    intro j hj
    --> j : ℕ;  hj : j ∈ range (2 * half P)
    --> ⊢ (c2 s t) (∑ i, i1 (mat j i a) * ∑ k ∈ range (2 * half Q), O P Q j k • ∑ l, i2 (mat k l b) * vec (i, l)) = ∑ u ∈ range (s + 1), if (P + Q + s + t + ↑a + ↑b) % 2 = 0 then ∑ c ∈ range (used j u ↑a), Mc j u (↑a) c * Wc P Q (s - u) t j (↑b) c else 0
    rw [map_sum]; simp only [c2_i1_mul hs ht]
    --> ⊢ ∑ x, ∑ u ∈ range (s + 1), (c1 u) (mat j x a) * (c2 (s - u) t) (∑ k ∈ range (2 * half Q), O P Q j k • ∑ l, i2 (mat k l b) * vec (x, l)) = …
    rw [sum_comm]
    --> ⊢ ∑ y ∈ range (s + 1), ∑ x, (c1 y) (mat j x a) * (c2 (s - y) t) … = …
    refine sum_congr rfl fun u hu => ?_
    --> u : ℕ;  hu : u ∈ range (s + 1)  ⊢ ∑ x, (c1 u) (mat j x a) * (c2 (s - u) t) … = …
    rw [mem_range] at hu hj
    --> hj : j < 2 * half P;  hu : u < s + 1
    have jl : j < 2 * loc := by have := half_le P; /-> this : half P ≤ loc -/ omega
    simp only [c1_mat (by omega : u < 2), c2_Wc G hP hQ (by omega : s - u < 2) ht hj, MM]
    --> ⊢ (∑ x, (if (j + u + ↑a + ↑x) % 2 = 0 then Mc j u (↑a) (↑x / 2) else 0) * if (P + Q + j + (s - u) + t + ↑b + ↑x) % 2 = 0 then ∑ e ∈ range (half Q), O P Q j (2 * e + (P + Q + j) % 2) * Tc (2 * e + (P + Q + j) % 2) (s - u) t (↑b) (↑x / 2) else 0) = …
    rw [sum_sparse _ _ _ fun c => ∑ e ∈ range (half Q), O P Q j (2 * e + (P + Q + j) % 2) * Tc (2 * e + (P + Q + j) % 2) (s - u) t b c,
      G.short jl (by omega)]
    --> ⊢ (if (j + u + ↑a + (P + Q + j + (s - u) + t + ↑b)) % 2 = 0 then ∑ c ∈ range (used j u ↑a), Mc j u (↑a) c * ∑ e ∈ range (half Q), O P Q j (2 * e + (P + Q + j) % 2) * Tc (2 * e + (P + Q + j) % 2) (s - u) t (↑b) c else 0) = …
    exact if_congr (by omega) (sum_congr rfl fun c hc => by
      --> c : ℕ;  hc : c ∈ range (used j u ↑a)
      --> ⊢ Mc j u (↑a) c * ∑ e ∈ range (half Q), O P Q j (2 * e + (P + Q + j) % 2) * Tc (2 * e + (P + Q + j) % 2) (s - u) t (↑b) c = Mc j u (↑a) c * Wc P Q (s - u) t j (↑b) c
      rw [Wc, if_pos ⟨hj, (mem_range.1 hc).trans_le ((G.sparse a a.2 j jl u (by omega)).2.2 b (by omega))⟩]) rfl
  have up : ∀ {P Q s t}, P < 3 → Q < 3 → s < 2 → t < 2 → ∀ a b : Fin bond, b.1 ≤ a.1 →
      c2 s t ((vec ᵥ* tra P Q) (a, b)) = Gu P Q s t a b := fun hP hQ hs ht a b h => by
    --> hP : P✝ < 3;  hQ : Q✝ < 3;  hs : s✝ < 2;  ht : t✝ < 2;  a b : Fin bond;  h : ↑b ≤ ↑a
    --> ⊢ (c2 s✝ t✝) ((vec ᵥ* tra P✝ Q✝) (a, b)) = Gu P✝ Q✝ s✝ t✝ ↑a ↑b
    unfold Gu; split_ifs with n
    --> n : P✝ = 1 ∧ Q✝ = 0  ⊢ (c2 s✝ t✝) ((vec ᵥ* tra P✝ Q✝) (a, b)) = Hu 0 1 s✝ t✝ ↑a ↑b
    · rw [n.1, n.2, G.field]; /-> ⊢ (c2 s✝ t✝) ((vec ᵥ* tra 0 1) (a, b)) = Hu 0 1 s✝ t✝ ↑a ↑b -/ exact most three_pos (by simp) hs ht a b h (by simp)
    --> n : ¬(P✝ = 1 ∧ Q✝ = 0)  ⊢ (c2 s✝ t✝) ((vec ᵥ* tra P✝ Q✝) (a, b)) = Hu P✝ Q✝ s✝ t✝ ↑a ↑b
    · exact most hP hQ hs ht a b h n
  obtain ⟨a, b⟩ := b
  --> a b : Fin bond  ⊢ (c2 s t) ((vec ᵥ* tra P Q) (a, b)) = GG P Q s t ↑(a, b).1 ↑(a, b).2
  unfold GG; split_ifs with h
  --> h : ↑(a, b).2 ≤ ↑(a, b).1  ⊢ (c2 s t) ((vec ᵥ* tra P Q) (a, b)) = Gu P Q s t ↑(a, b).1 ↑(a, b).2
  · exact up hP hQ hs ht a b h
  --> h : ¬↑(a, b).2 ≤ ↑(a, b).1  ⊢ (c2 s t) ((vec ᵥ* tra P Q) (a, b)) = Gu Q P t s ↑(a, b).2 ↑(a, b).1
  rw [← up hQ hP ht hs b a (not_le.1 h).le, c2_swap hs ht]
lemma GG_swap (G : Shape) {P Q s t} (hP : P < 3) (hQ : Q < 3) (hs : s < 2) (ht : t < 2) {a b} (ha : a < bond) (hb : b < bond) :
    GG P Q s t a b = GG Q P t s b a :=
  (c2_GG G hP hQ hs ht (⟨a, ha⟩, ⟨b, hb⟩)).symm.trans ((c2_swap hs ht _ _ _ _).trans (c2_GG G hQ hP ht hs _))

lemma sum_tri (G : Shape) {f g : ℕ → ℕ → ℝ} (h : ∀ a < bond, ∀ b < bond, f a b = g b a) :
    ∑ a ∈ range bond, ∑ b ∈ range bond, f a b = ∑ z ∈ range nz, (tri z f + tri z g) := by
  have bl : ∀ (F : ℕ → ℝ) n, ∑ z ∈ range n, ∑ i ∈ range nb, F (z * nb + i) = ∑ b ∈ range (n * nb), F b := fun F n => by
    --> F : ℕ → ℝ;  n : ℕ  ⊢ ∑ z ∈ range n, ∑ i ∈ range nb, F (z * nb + i) = ∑ b ∈ range (n * nb), F b
    induction n with
    --> ⊢ ∑ z ∈ range 0, ∑ i ∈ range nb, F (z * nb + i) = ∑ b ∈ range (0 * nb), F b
    | zero => simp
    --> ih : ∑ z ∈ range n, ∑ i ∈ range nb, F (z * nb + i) = ∑ b ∈ range (n * nb), F b
    --> ⊢ ∑ z ∈ range (n + 1), ∑ i ∈ range nb, F (z * nb + i) = ∑ b ∈ range ((n + 1) * nb), F b
    | succ n ih => rw [sum_range_succ, ih, add_one_mul, sum_range_add]
  have := fun f : ℕ → ℕ → ℝ => bl (fun b => ∑ a ∈ range bond, if a < b then 0 else (if b < a then 1 else 1 / 2) * f a b) nz
  --> this : ∀ (f : ℕ → ℕ → ℝ), (∑ z ∈ range nz, ∑ i ∈ range nb, ∑ a ∈ range bond, if a < z * nb + i then 0 else (if z * nb + i < a then 1 else 1 / 2) * f a (z * nb + i)) = ∑ b ∈ range (nz * nb), ∑ a ∈ range bond, if a < b then 0 else (if b < a then 1 else 1 / 2) * f a b
  rw [sum_add_distrib]; unfold tri
  --> ⊢ … = (∑ x ∈ range nz, ∑ i ∈ range nb, ∑ a ∈ range bond, if a < x * nb + i then 0 else (if x * nb + i < a then 1 else 1 / 2) * f a (x * nb + i)) + ∑ x ∈ range nz, ∑ i ∈ range nb, ∑ a ∈ range bond, if a < x * nb + i then 0 else (if x * nb + i < a then 1 else 1 / 2) * g a (x * nb + i)
  rw [this f, this g, ← G.blocks, sum_comm (f := fun b a => if a < b then 0 else _ * f a b), ← sum_add_distrib]
  --> ⊢ … = ∑ x ∈ range bond, ((∑ x_1 ∈ range bond, if x < x_1 then 0 else (if x_1 < x then 1 else 1 / 2) * f x x_1) + ∑ a ∈ range bond, if a < x then 0 else (if x < a then 1 else 1 / 2) * g a x)
  refine sum_congr rfl fun a ha => ?_
  --> a : ℕ;  ha : a ∈ range bond
  --> ⊢ ∑ b ∈ range bond, f a b = (∑ x ∈ range bond, if a < x then 0 else (if x < a then 1 else 1 / 2) * f a x) + ∑ a_1 ∈ range bond, if a_1 < a then 0 else (if a < a_1 then 1 else 1 / 2) * g a_1 a
  rw [← sum_add_distrib]
  --> ⊢ ∑ b ∈ range bond, f a b = ∑ x ∈ range bond, ((if a < x then 0 else …) + if x < a then 0 else (if a < x then 1 else 1 / 2) * g x a)
  refine sum_congr rfl fun b hb => ?_
  --> b : ℕ;  hb : b ∈ range bond
  --> ⊢ f a b = (if a < b then 0 else (if b < a then 1 else 1 / 2) * f a b) + if b < a then 0 else (if a < b then 1 else 1 / 2) * g b a
  rw [h a (mem_range.1 ha) b (mem_range.1 hb)]
  --> ⊢ g b a = (if a < b then 0 else (if b < a then 1 else 1 / 2) * g b a) + …
  split_ifs <;> first | omega | ring1
lemma tri_defect (z) : 0 ≤ tri z (defect GG) := sum_nonneg fun _ _ => sum_nonneg fun _ _ =>
  ite_nonneg le_rfl (mul_nonneg (by split <;> norm_num) (sq_nonneg _))
lemma six_sum (f : ℕ → ℕ → ℕ → ℕ → ℕ → ℕ → ℝ) {P R Q S s t} (hP : P < 3) (hR : R < 3) (hQ : Q < 3) (hS : S < 3) (hs : s < 2) (ht : t < 2) :
    f P R Q S s t ^ 2 ≤ ∑ P ∈ range 3, ∑ R ∈ range 3, ∑ Q ∈ range 3, ∑ S ∈ range 3, ∑ s ∈ range 2, ∑ t ∈ range 2, f P R Q S s t ^ 2 := by
  have one : ∀ {n i} {g : ℕ → ℝ} {x}, i < n → (∀ i, 0 ≤ g i) → x ≤ g i → x ≤ ∑ i ∈ range n, g i :=
    fun h p k => k.trans (single_le_sum (fun i _ => p i) (mem_range.2 h))
  exact one hP (fun _ => by positivity) (one hR (fun _ => by positivity) (one hQ (fun _ => by positivity)
    (one hS (fun _ => by positivity) (one hs (fun _ => by positivity) (one ht (fun _ => by positivity) le_rfl)))))
lemma missed_ge (z) : 2 * tri z (defect GG) ≤ missed z := by
  rw [missed_eq]
  --> ⊢ 2 * tri z (defect GG) ≤ ∑ P ∈ range 3, ∑ R ∈ range 3, ∑ Q ∈ range 3, ∑ S ∈ range 3, ∑ s ∈ range 2, ∑ t ∈ range 2, (tri z (cnv GG P R Q S s t) - claimed z P R Q S s t) ^ 2 + 2 * tri z (defect GG)
  exact le_add_of_nonneg_left ((sq_nonneg _).trans (six_sum (fun P R Q S s t => tri z (cnv GG P R Q S s t) - claimed z P R Q S s t)
    three_pos three_pos three_pos three_pos two_pos two_pos))
lemma defect_le (G : Shape) : √(∑ a ∈ range bond, ∑ b ∈ range bond, defect GG a b) ≤ rho := by
  rw [sum_tri G (g := defect GG) fun a ha b hb => by
    --> a : ℕ;  ha : a < bond;  b : ℕ;  hb : b < bond  ⊢ defect GG a b = defect GG b a
    unfold defect; rw [sum_comm]
    --> ⊢ (∑ y ∈ range 2, ∑ x ∈ range 2, |GG 0 0 y x a b - (rr y x a b + if y + x = 2 then nu * rr 0 0 a b else 0)|) ^ 2 = (∑ t ∈ range 2, ∑ s ∈ range 2, |GG 0 0 s t b a - (rr s t b a + if s + t = 2 then nu * rr 0 0 b a else 0)|) ^ 2
    exact congrArg (· ^ 2) (sum_congr rfl fun s hs => sum_congr rfl fun t ht => by
      --> s : ℕ;  hs : s ∈ range 2;  t : ℕ;  ht : t ∈ range 2
      --> ⊢ |GG 0 0 s t a b - (rr s t a b + if s + t = 2 then nu * rr 0 0 a b else 0)| = |GG 0 0 t s b a - (rr t s b a + if t + s = 2 then nu * rr 0 0 b a else 0)|
      rw [GG_swap G three_pos three_pos (mem_range.1 hs) (mem_range.1 ht) ha hb, rr_symm s, rr_symm 0 0 a, add_comm s])]
  --> ⊢ √(∑ z ∈ range nz, (tri z (defect GG) + tri z (defect GG))) ≤ rho
  exact Real.sqrt_le_sqrt (sum_le_sum fun z _ => (two_mul _).ge.trans (missed_ge z))
lemma dot_near (G : Shape) {P R Q S s t} (hP : P < 3) (hR : R < 3) (hQ : Q < 3) (hS : S < 3) (hs : s < 2) (ht : t < 2) :
    |∑ a ∈ range bond, ∑ b ∈ range bond, cnv GG P R Q S s t a b - dot P R Q S s t| ≤ 2 * nz * rho := by
  have one : ∀ {P R Q S s t}, P < 3 → R < 3 → Q < 3 → S < 3 → s < 2 → t < 2 → ∀ z ∈ range nz,
      |tri z (cnv GG P R Q S s t) - claimed z P R Q S s t| ≤ rho := fun hP hR hQ hS hs ht z hz =>
    Real.abs_le_sqrt (le_trans (by
      --> hP : P✝ < 3;  hR : R✝ < 3;  hQ : Q✝ < 3;  hS : S✝ < 3;  hs : s✝ < 2;  ht : t✝ < 2;  z : ℕ
      --> hz : z ∈ range nz  ⊢ (tri z (cnv GG P✝ R✝ Q✝ S✝ s✝ t✝) - claimed z P✝ R✝ Q✝ S✝ s✝ t✝) ^ 2 ≤ missed z
      rw [missed_eq]
      --> ⊢ … ≤ ∑ P ∈ range 3, ∑ R ∈ range 3, ∑ Q ∈ range 3, ∑ S ∈ range 3, ∑ s ∈ range 2, ∑ t ∈ range 2, (tri z (cnv GG P R Q S s t) - claimed z P R Q S s t) ^ 2 + 2 * tri z (defect GG)
      exact le_add_of_le_of_nonneg (six_sum (fun P R Q S s t => tri z (cnv GG P R Q S s t) - claimed z P R Q S s t) hP hR hQ hS hs ht)
        (mul_nonneg two_pos.le (tri_defect z)))
      (single_le_sum (f := missed) (fun z _ => (mul_nonneg two_pos.le (tri_defect z)).trans (missed_ge z)) hz))
  rw [sum_tri G (g := cnv GG Q S P R t s) fun a ha b hb => by
    --> a : ℕ;  ha : a < bond;  b : ℕ;  hb : b < bond  ⊢ cnv GG P R Q S s t a b = cnv GG Q S P R t s b a
    unfold cnv; rw [sum_comm]
    --> ⊢ ∑ y ∈ range (t + 1), ∑ x ∈ range (s + 1), GG P Q x y a b * GG R S (s - x) (t - y) a b = ∑ u ∈ range (t + 1), ∑ v ∈ range (s + 1), GG Q P u v b a * GG S R (t - u) (s - v) b a
    refine sum_congr rfl fun v hv => sum_congr rfl fun u hu => ?_
    --> v : ℕ;  hv : v ∈ range (t + 1);  u : ℕ;  hu : u ∈ range (s + 1)
    --> ⊢ GG P Q u v a b * GG R S (s - u) (t - v) a b = GG Q P v u b a * GG S R (t - v) (s - u) b a
    rw [mem_range] at hu hv
    --> hv : v < t + 1;  hu : u < s + 1
    rw [GG_swap G hP hQ (by omega) (by omega) ha hb, GG_swap G hR hS (by omega) (by omega) ha hb], dot, ← sum_sub_distrib]
  --> ⊢ |∑ x ∈ range nz, (tri x (cnv GG P R Q S s t) + tri x (cnv GG Q S P R t s) - (claimed x P R Q S s t + claimed x Q S P R t s))| ≤ 2 * ↑nz * rho
  refine (abs_sum_le_sum_abs _ _).trans ((sum_le_sum (g := fun _ => rho + rho) fun z hz => ?_).trans_eq (by simp; /-> ⊢ ↑nz * rho + ↑nz * rho = 2 * ↑nz * rho -/ ring))
  --> z : ℕ;  hz : z ∈ range nz
  --> ⊢ |tri z (cnv GG P R Q S s t) + tri z (cnv GG Q S P R t s) - (claimed z P R Q S s t + claimed z Q S P R t s)| ≤ rho + rho
  rw [add_sub_add_comm]
  --> ⊢ |tri z (cnv GG P R Q S s t) - claimed z P R Q S s t + (tri z (cnv GG Q S P R t s) - claimed z Q S P R t s)| ≤ rho + rho
  exact (abs_add_le _ _).trans (add_le_add (one hP hR hQ hS hs ht z hz) (one hQ hS hP hR ht hs z hz))

lemma c2_dot {x y : Fin bond × Fin bond → K2} {f g : ℕ → ℕ → ℕ → ℕ → ℝ}
    (hx : ∀ {s t}, s < 2 → t < 2 → ∀ a, c2 s t (x a) = f s t a.1 a.2) (hy : ∀ {s t}, s < 2 → t < 2 → ∀ a, c2 s t (y a) = g s t a.1 a.2)
    {s t} (hs : s < 2) (ht : t < 2) : c2 s t (x ⬝ᵥ y) =
      ∑ a ∈ range bond, ∑ b ∈ range bond, ∑ u ∈ range (s + 1), ∑ v ∈ range (t + 1), f u v a b * g (s - u) (t - v) a b := by
  simp only [dotProduct, map_sum, Fintype.sum_prod_type, sum_range (n := bond), c2_mul hs ht]
  --> ⊢ ∑ x_1, ∑ x_2, ∑ u ∈ range (s + 1), ∑ v ∈ range (t + 1), (c2 u v) (x (x_1, x_2)) * (c2 (s - u) (t - v)) (y (x_1, x_2)) = ∑ i, ∑ i_1, ∑ u ∈ range (s + 1), ∑ v ∈ range (t + 1), f u v ↑i ↑i_1 * g (s - u) (t - v) ↑i ↑i_1
  refine sum_congr rfl fun a _ => sum_congr rfl fun b _ => sum_congr rfl fun u hu => sum_congr rfl fun v hv => ?_
  --> a : Fin bond;  x✝¹ : a ∈ univ;  b : Fin bond;  x✝ : b ∈ univ;  u : ℕ;  hu : u ∈ range (s + 1);  v : ℕ
  --> hv : v ∈ range (t + 1)
  --> ⊢ (c2 u v) (x (a, b)) * (c2 (s - u) (t - v)) (y (a, b)) = f u v ↑a ↑b * g (s - u) (t - v) ↑a ↑b
  rw [mem_range] at hu hv
  --> hu : u < s + 1;  hv : v < t + 1
  rw [hx (by omega) (by omega), hy (by omega) (by omega)]
lemma vn_table {x : Fin bond × Fin bond → K2} (f : ℕ → ℕ → ℕ → ℕ → ℝ) (hx : ∀ s < 2, ∀ t < 2, ∀ a, c2 s t (x a) = f s t a.1 a.2) :
    vn x = √(∑ a ∈ range bond, ∑ b ∈ range bond, (∑ t ∈ range 2, ∑ s ∈ range 2, |f s t a b|) ^ 2) := by
  simp only [vn, Fintype.sum_prod_type, sum_range (n := bond)]
  --> ⊢ √(∑ x_1, ∑ y, ‖x (x_1, y)‖ ^ 2) = √(∑ i, ∑ i_1, (∑ t ∈ range 2, ∑ s ∈ range 2, |f s t ↑i ↑i_1|) ^ 2)
  simp [K2.norm, sum_range_succ, hx]
lemma vn_vec : vn vec = rn := vn_table rr fun _ h _ k => c2_vec h k
lemma n1_mat (j) : n1 (mat j) = mn j := by simp [n1, mn, sum_range (n := bond), c1_mat]
lemma n1_count (j) : n1 ((mat j).map count) = bn j := by simp [n1, bn, sum_range (n := bond), c1_mat, c1_count]

def flat (X : Matrix (Fin bond) (Fin bond) ℝ) : Matrix (Fin bond) (Fin bond) K1 := X.map (algebraMap ℝ K1)
def real (j : ℕ) : Matrix (Fin bond) (Fin bond) ℝ := Matrix.of fun a b => MM j 0 a b
lemma dbl_flat (X a b) : dbl (flat X) (flat X) a b = (X a.1 b.1 * X a.2 b.2) • (1 : K2) := by
  simp only [dbl_ap, flat, Matrix.map_apply, AlgHom.commutes, Algebra.smul_def, map_mul, mul_one]

lemma near_square (hl : nl ≤ loc) : ∃ S, S.map nil = 0 ∧ fn S = √fourth ∧ fn (tra 0 0 * tra 0 0 - S) ≤ off := by
  have fl : ∀ j a b, flat (real j) a b = mat j a b - count (mat j a b) := fun j a b => K1.ext fun s h => by
    --> j : ℕ;  a b : Fin bond;  s : ℕ;  h : s < 2
    --> ⊢ (c1 s) (flat (real j) a b) = (c1 s) (mat j a b - count (mat j a b))
    interval_cases s <;> simp [flat, real, Algebra.algebraMap_eq_smul_one, c1_one, c1_count, c1_mat]
  have nf : ∀ j, n1 (flat (real j)) ≤ mn j := fun j => by
    --> j : ℕ  ⊢ n1 (flat (real j)) ≤ mn j
    rw [← n1_mat]
    --> ⊢ n1 (flat (real j)) ≤ n1 (mat j)
    exact Real.sqrt_le_sqrt (sum_le_sum fun a _ => sum_le_sum fun b _ => pow_le_pow_left₀ (add_nonneg (abs_nonneg _) (abs_nonneg _))
      (by simp [fl, c1_count]) 2)
  have db : ∀ {X Y : Matrix (Fin bond) (Fin bond) K1} {a b}, n1 X ≤ a → n1 Y ≤ b → fn (dbl X Y) ≤ a * b := fun h k =>
    (fn_dbl _ _).trans (mul_le_mul h k (Real.sqrt_nonneg _) ((Real.sqrt_nonneg _).trans h))
  obtain ⟨T, hT⟩ : ∃ T, T = ∑ j ∈ range nl, dbl (flat (real j)) (flat (real j)) := ⟨_, rfl⟩
  have t : fn T ≤ top := hT ▸ fn_sum _ fun j _ => db (nf j) (nf j)
  have r : fn (tra 0 0 - T) ≤ rest := by
    have a : tra 0 0 - ∑ j ∈ range nl, dbl (mat j) (mat j) =
        ∑ j ∈ range loc, ∑ k ∈ range loc, (O 0 0 j k - ((if k = j ∧ j < nl then 1 else 0 : ℕ) : ℝ)) • dbl (mat j) (mat k) := by
      simp only [sub_smul, sum_sub_distrib, tra, half0]
      --> ⊢ ∑ x ∈ range loc, ∑ x_1 ∈ range loc, O 0 0 x x_1 • dbl (mat x) (mat x_1) - ∑ j ∈ range nl, dbl (mat j) (mat j) = ∑ x ∈ range loc, ∑ x_1 ∈ range loc, O 0 0 x x_1 • dbl (mat x) (mat x_1) - ∑ x ∈ range loc, ∑ x_1 ∈ range loc, ↑(if x_1 = x ∧ x < nl then 1 else 0) • dbl (mat x) (mat x_1)
      refine congrArg _ (sum_subset_zero_on_sdiff (range_subset_range.2 hl) (fun j h => ?_) fun j h => ?_)
      --> j : ℕ;  h : j ∈ range loc \ range nl
      --> ⊢ ∑ x ∈ range loc, ↑(if x = j ∧ j < nl then 1 else 0) • dbl (mat j) (mat x) = 0
      · simp [mem_range.not.1 (mem_sdiff.1 h).2]
      --> j : ℕ;  h : j ∈ range nl
      --> ⊢ dbl (mat j) (mat j) = ∑ x ∈ range loc, ↑(if x = j ∧ j < nl then 1 else 0) • dbl (mat j) (mat x)
      · simp [mem_range.1 h, (mem_range.1 h).trans_le hl]
    have b : ∑ j ∈ range nl, dbl (mat j) (mat j) - T = ∑ j ∈ range nl, (dbl ((mat j).map count) (mat j) + dbl (flat (real j)) ((mat j).map count)) := by
      rw [hT, ← sum_sub_distrib]
      --> ⊢ ∑ x ∈ range nl, (dbl (mat x) (mat x) - dbl (flat (real x)) (flat (real x))) = …
      exact sum_congr rfl fun j _ => by ext x y; simp only [Matrix.sub_apply, Matrix.add_apply, dbl_ap, fl, map_sub, Matrix.map_apply]; /-> j : ℕ;  x✝ : j ∈ range nl;  x y : Fin bond × Fin bond  ⊢ i1 (mat j x.1 y.1) * i2 (mat j x.2 y.2) - (i1 (mat j x.1 y.1) - i1 (count (mat j x.1 y.1))) * (i2 (mat j x.2 y.2) - i2 (count (mat j x.2 y.2))) = i1 (count (mat j x.1 y.1)) * i2 (mat j x.2 y.2) + (i1 (mat j x.1 y.1) - i1 (count (mat j x.1 y.1))) * i2 (count (mat j x.2 y.2)) -/ ring
    rw [← sub_add_sub_cancel _ (∑ j ∈ range nl, dbl (mat j) (mat j)), a, b]
    --> ⊢ fn (∑ j ∈ range loc, ∑ k ∈ range loc, (O 0 0 j k - ↑(if k = j ∧ j < nl then 1 else 0)) • dbl (mat j) (mat k) + ∑ j ∈ range nl, (dbl ((mat j).map ⇑count) (mat j) + dbl (flat (real j)) ((mat j).map ⇑count))) ≤ rest
    exact (fn_add _ _).trans (add_le_add (fn_sum _ fun j _ => fn_sum _ fun k _ => (fn_rsmul _ _).trans_le
      (mul_le_mul_of_nonneg_left (db (n1_mat j).le (n1_mat k).le) (abs_nonneg _)))
      (fn_sum _ fun j _ => (fn_add _ _).trans (add_le_add (db (n1_count j).le (n1_mat j).le) (db (nf j) (n1_count j).le))))
  have sq' : ∀ a b, (T * T) a b = (∑ w ∈ range (nl * nl), word w a.1 b.1 * word w a.2 b.2) • (1 : K2) := fun a b => by
    --> a b : Fin bond × Fin bond
    --> ⊢ (T * T) a b = (∑ w ∈ range (nl * nl), word w ↑a.1 ↑b.1 * word w ↑a.2 ↑b.2) • 1
    have w : ∀ w (a b : Fin bond), w < nl * nl → word w a b = (real (w / nl) * real (w % nl)) a b := fun w a b h => by
      --> w : ℕ;  a b : Fin bond;  h : w < nl * nl  ⊢ word w ↑a ↑b = (real (w / nl) * real (w % nl)) a b
      have e : ∀ c : Fin bond, MM (w / nl) 0 a c = MM (w / nl) 0 c a := fun c => by
        --> c : Fin bond  ⊢ MM (w / nl) 0 ↑a ↑c = MM (w / nl) 0 ↑c ↑a
        rw [← c1_mat two_pos, mat_symm ((Nat.div_lt_of_lt_mul h).trans_le hl), c1_mat two_pos]
      simp only [Matrix.mul_apply, real, Matrix.of_apply, e]
      --> ⊢ word w ↑a ↑b = ∑ j, MM (w / nl) 0 ↑j ↑a * MM (w % nl) 0 ↑j ↑b
      simp only [MM]; /-> ⊢ word w ↑a ↑b = ∑ j, (if (w / nl + 0 + ↑a + ↑j) % 2 = 0 then Mc (w / nl) 0 (↑a) (↑j / 2) else 0) * if (w % nl + 0 + ↑b + ↑j) % 2 = 0 then Mc (w % nl) 0 (↑b) (↑j / 2) else 0 -/ rw [sum_sparse, word]
    simp only [hT, sum_mul_sum, ← dbl_mul, show ∀ X Y, flat X * flat Y = flat (X * Y) from fun X Y => Matrix.map_mul.symm,
      Matrix.sum_apply, dbl_flat, ← Finset.sum_smul]
    --> ⊢ (∑ i ∈ range nl, ∑ i_1 ∈ range nl, (real i * real i_1) a.1 b.1 * (real i * real i_1) a.2 b.2) • 1 = …
    congr 1
    --> ⊢ ∑ i ∈ range nl, … = ∑ w ∈ range (nl * nl), word w ↑a.1 ↑b.1 * word w ↑a.2 ↑b.2
    rw [sum_range (n := nl * nl), ← finProdFinEquiv.sum_comp, Fintype.sum_prod_type, sum_range]
    --> ⊢ ∑ i, ∑ i_1 ∈ range nl, (real ↑i * real i_1) a.1 b.1 * (real ↑i * real i_1) a.2 b.2 = ∑ x, ∑ y, word ↑(finProdFinEquiv (x, y)) ↑a.1 ↑b.1 * word ↑(finProdFinEquiv (x, y)) ↑a.2 ↑b.2
    refine sum_congr rfl fun i _ => (sum_range _).trans (sum_congr rfl fun j _ => ?_)
    --> i : Fin nl;  x✝¹ : i ∈ univ;  j : Fin nl;  x✝ : j ∈ univ
    --> ⊢ (real ↑i * real ↑j) a.1 b.1 * (real ↑i * real ↑j) a.2 b.2 = word ↑(finProdFinEquiv (i, j)) ↑a.1 ↑b.1 * word ↑(finProdFinEquiv (i, j)) ↑a.2 ↑b.2
    rw [w _ _ _ (Fin.isLt _), w _ _ _ (Fin.isLt _)]
    --> ⊢ … = (real (↑(finProdFinEquiv (i, j)) / nl) * real (↑(finProdFinEquiv (i, j)) % nl)) a.1 b.1 * (real (↑(finProdFinEquiv (i, j)) / nl) * real (↑(finProdFinEquiv (i, j)) % nl)) a.2 b.2
    simp [Nat.add_mul_div_left _ _ j.pos, Nat.div_eq_of_lt j.2, Nat.mod_eq_of_lt j.2]
  refine ⟨T * T, by ext a b; simp [sq', nil_eq, c2_one], ?_, ?_⟩
  --> ⊢ fn (T * T) = √fourth
  · rw [← Real.sqrt_sq (fn_nonneg _), fn_sq]; congr 1
    --> ⊢ ∑ a, ∑ b, ‖(T * T) a b‖ ^ 2 = fourth
    simp only [sq', norm_smul, show ‖(1 : K2)‖ = 1 by simp [K2.norm, c2_one], mul_one, Real.norm_eq_abs, sq_abs]
    --> ⊢ ∑ x, ∑ x_1, (∑ w ∈ range (nl * nl), word w ↑x.1 ↑x_1.1 * word w ↑x.2 ↑x_1.2) ^ 2 = fourth
    simp only [fourth, sq, sum_mul_sum, sum_comm (s := (univ : Finset (Fin bond × Fin bond))) (t := range (nl * nl))]
    --> ⊢ ∑ x ∈ range (nl * nl), ∑ y ∈ range (nl * nl), ∑ x_1, ∑ x_2, word x ↑x_1.1 ↑x_2.1 * word x ↑x_1.2 ↑x_2.2 * (word y ↑x_1.1 ↑x_2.1 * word y ↑x_1.2 ↑x_2.2) = ∑ x ∈ range (nl * nl), ∑ x_1 ∈ range (nl * nl), ∑ x_2 ∈ range bond, ∑ x_3 ∈ range bond, ∑ i ∈ range bond, ∑ j ∈ range bond, word x x_2 i * word x_1 x_2 i * (word x x_3 j * word x_1 x_3 j)
    simp only [Fintype.sum_prod_type, sum_range (n := bond)]
    --> ⊢ ∑ x ∈ range (nl * nl), ∑ x_1 ∈ range (nl * nl), ∑ x_2, ∑ x_3, ∑ x_4, ∑ x_5, word x ↑x_2 ↑x_4 * word x ↑x_3 ↑x_5 * (word x_1 ↑x_2 ↑x_4 * word x_1 ↑x_3 ↑x_5) = ∑ x ∈ range (nl * nl), ∑ x_1 ∈ range (nl * nl), ∑ i, ∑ i_1, ∑ i_2, ∑ i_3, word x ↑i ↑i_2 * word x_1 ↑i ↑i_2 * (word x ↑i_1 ↑i_3 * word x_1 ↑i_1 ↑i_3)
    exact sum_congr rfl fun _ _ => sum_congr rfl fun _ _ => sum_congr rfl fun _ _ => sum_congr rfl fun _ _ =>
      sum_congr rfl fun _ _ => sum_congr rfl fun _ _ => by ring
  --> ⊢ fn (tra 0 0 * tra 0 0 - T * T) ≤ off
  rw [show tra 0 0 * tra 0 0 - T * T = (tra 0 0 - T) * (T + (tra 0 0 - T)) + T * (tra 0 0 - T) by noncomm_ring]
  --> ⊢ fn ((tra 0 0 - T) * (T + (tra 0 0 - T)) + T * (tra 0 0 - T)) ≤ off
  exact (fn_add _ _).trans (add_le_add (fn_mul' r ((fn_add _ _).trans (add_le_add t r))) (fn_mul' t r))

lemma contraction (hl : nl ≤ loc) (h : rsq 0 0 - eta * bond ≤ c2 0 0 (vecMulVec vec vec * (tra 0 0 * tra 0 0)).trace) :
    fn (tra 0 0 * tra 0 0 - vecMulVec vec vec) ≤ qq := by
  obtain ⟨S, S0, S1, S2⟩ := near_square hl
  --> S : Matrix (Fin bond × Fin bond) (Fin bond × Fin bond) K2;  S0 : S.map ⇑nil = 0;  S1 : fn S = √fourth
  --> S2 : fn (tra 0 0 * tra 0 0 - S) ≤ off
  generalize tra 0 0 * tra 0 0 = E at h S2
  --> E : Matrix (Fin bond × Fin bond) (Fin bond × Fin bond) K2
  --> h : rsq 0 0 - eta * ↑bond ≤ (c2 0 0) (vecMulVec vec vec * E).trace;  S2 : fn (E - S) ≤ off
  --> ⊢ fn (E - vecMulVec vec vec) ≤ qq
  have re : ∀ {X : Matrix (Fin bond × Fin bond) (Fin bond × Fin bond) K2} {x}, fn X ≤ x → ∑ a, ∑ b, c2 0 0 (X a b) ^ 2 ≤ x ^ 2 := fun k =>
    le_trans (by rw [fn_sq]; /-> x✝ : ℝ;  k : fn X✝ ≤ x✝  ⊢ ∑ a, ∑ b, (c2 0 0) (X✝ a b) ^ 2 ≤ ∑ a, ∑ b, ‖X✝ a b‖ ^ 2 -/ exact sum_le_sum fun _ _ => sum_le_sum fun _ _ => sq_le_sq.2 ((c2_le two_pos two_pos _).trans (le_abs_self _)))
      (pow_le_pow_left₀ (fn_nonneg _) k 2)
  refine (fn_real _).trans (add_le_add (Real.sqrt_le_sqrt ?_) ?_)
  --> ⊢ ∑ a, ∑ b, (c2 0 0) ((E - vecMulVec vec vec) a b) ^ 2 ≤ (√fourth + off) ^ 2 - 2 * (rsq 0 0 - eta * ↑bond) + (rn * rn) ^ 2
  · simp only [Matrix.sub_apply, map_sub, sub_sq, sum_add_distrib, sum_sub_distrib]
    --> ⊢ ∑ x, ∑ x_1, (c2 0 0) (E x x_1) ^ 2 - ∑ x, ∑ x_1, 2 * (c2 0 0) (E x x_1) * (c2 0 0) (vecMulVec vec vec x x_1) + ∑ x, ∑ x_1, (c2 0 0) (vecMulVec vec vec x x_1) ^ 2 ≤ …
    refine add_le_add (sub_le_sub (re ?_) ((mul_le_mul_of_nonneg_left h two_pos.le).trans_eq ?_)) (re (vn_vec ▸ fn_outer _ _))
    --> ⊢ fn E ≤ √fourth + off
    · rw [← add_sub_cancel S E]; /-> ⊢ fn (S + (E - S)) ≤ √fourth + off -/ exact (fn_add _ _).trans (add_le_add S1.le S2)
    --> ⊢ 2 * (c2 0 0) (vecMulVec vec vec * E).trace = …
    simp only [trace, diag_apply, Matrix.mul_apply, vecMulVec_apply, map_sum, c2_mul0, Finset.mul_sum]
    --> ⊢ ∑ x, ∑ i, 2 * ((c2 0 0) (vec x) * (c2 0 0) (vec i) * (c2 0 0) (E i x)) = ∑ x, ∑ x_1, 2 * (c2 0 0) (E x x_1) * ((c2 0 0) (vec x) * (c2 0 0) (vec x_1))
    rw [sum_comm]; /-> ⊢ ∑ y, ∑ x, 2 * ((c2 0 0) (vec x) * (c2 0 0) (vec y) * (c2 0 0) (E y x)) = … -/ exact sum_congr rfl fun _ _ => sum_congr rfl fun _ _ => by ring
  --> ⊢ fn ((E - vecMulVec vec vec).map ⇑nil) ≤ off + (rd * rn + rn * rd + rd * rd)
  have r : vn (nil ∘ vec) = rd := vn_table (fun s t a b => if s + t = 0 then 0 else rr s t a b) fun s h t k a => by
    --> s : ℕ;  h : s < 2;  t : ℕ;  k : t < 2;  a : Fin bond × Fin bond
    --> ⊢ (c2 s t) ((⇑nil ∘ vec) a) = if s + t = 0 then 0 else rr s t ↑a.1 ↑a.2
    simp only [Function.comp_apply, c2_nil, c2_vec h k]
  rw [show (E - vecMulVec vec vec).map nil = (E - S).map nil -
      (vecMulVec (nil ∘ vec) vec + vecMulVec vec (nil ∘ vec) - vecMulVec (nil ∘ vec) (nil ∘ vec)) by
    ext x y
    --> x y : Fin bond × Fin bond  ⊢ (E - vecMulVec vec vec).map (⇑nil) x y = ((E - S).map ⇑nil - …) x y
    simp only [Matrix.map_apply, Matrix.sub_apply, Matrix.add_apply, map_sub, nil_mul, vecMulVec_apply, Function.comp_apply,
      show nil (S x y) = 0 from congrFun₂ S0 x y, sub_zero], ← r, ← vn_vec]
  --> ⊢ fn ((E - S).map ⇑nil - (vecMulVec (⇑nil ∘ vec) vec + vecMulVec vec (⇑nil ∘ vec) - vecMulVec (⇑nil ∘ vec) (⇑nil ∘ vec))) ≤ off + (vn (⇑nil ∘ vec) * vn vec + vn vec * vn (⇑nil ∘ vec) + vn (⇑nil ∘ vec) * vn (⇑nil ∘ vec))
  refine (fn_sub _ _).trans (add_le_add (le_trans ?_ S2) (fn_three (fn_outer _ _) (fn_outer _ _) (fn_outer _ _)))
  --> ⊢ fn ((E - S).map ⇑nil) ≤ fn (E - S)
  have n : ∀ x : K2, ‖nil x‖ ≤ ‖x‖ := fun x => by simp [K2.norm, c2_nil]
  exact Real.sqrt_le_sqrt (sum_le_sum fun _ _ => pow_le_pow_left₀ (norm_nonneg _) (n _) 2)

def Converges : Prop := nl ≤ loc ∧ qq ≤ 1 ∧ eta * chain * (3 + growth) ≤ 1 ∧
  ∀ P < 3, ∀ Q < 3, ∑ j ∈ range (2 * half P), ∑ k ∈ range (2 * half Q), |O P Q j k| * (mn j * mn k) ≤ eb

lemma ring_value (G : Shape) (F : Converges) {P R Q S s t} (hP : P < 3) (hR : R < 3)
    (hQ : Q < 3) (hS : S < 3) (hs : s < 2) (ht : t < 2) :
    |c2 s t (tra P Q * (tra R S)ᵀ * tra 0 0 ^ nn).trace - val P R Q S s t| ≤ er := by
  let c : K2 := mk2 fun s t => if s + t = 0 then 1 else if s + t = 2 then nu else 0
  have cm : ∀ s < 2, ∀ t < 2, ∀ x, c2 s t (c * x) = c2 s t x + if s + t = 2 then nu * c2 0 0 x else 0 := fun s h t k x => by
    --> hs : s✝ < 2;  ht : t✝ < 2;  h : s < 2;  k : t < 2;  x : K2
    --> ⊢ (c2 s t) (c * x) = (c2 s t) x + if s + t = 2 then nu * (c2 0 0) x else 0
    interval_cases s <;> interval_cases t <;> simp [c, c2_mul, c2_mk, sum_range_succ]
  have cn : ‖c‖ ≤ 1 + |nu| := by simp [c, K2.norm, c2_mk]
  clear_value c
  have cp : ∀ x (n : ℕ), ∀ s < 2, ∀ t < 2, c2 s t (c ^ n * x) = c2 s t x + if s + t = 2 then n * nu * c2 0 0 x else 0 := fun x n => by
    --> x : K2;  n : ℕ
    --> ⊢ ∀ s < 2, ∀ t < 2, (c2 s t) (c ^ n * x) = (c2 s t) x + if s + t = 2 then ↑n * nu * (c2 0 0) x else 0
    induction n with
    --> ⊢ ∀ s < 2, ∀ t < 2, (c2 s t) (c ^ 0 * x) = (c2 s t) x + if s + t = 2 then ↑0 * nu * (c2 0 0) x else 0
    | zero => simp
    | succ n ih =>
      --> ih : ∀ s < 2, ∀ t < 2, (c2 s t) (c ^ n * x) = (c2 s t) x + if s + t = 2 then ↑n * nu * (c2 0 0) x else 0
      --> ⊢ ∀ s < 2, ∀ t < 2, (c2 s t) (c ^ (n + 1) * x) = (c2 s t) x + if s + t = 2 then ↑(n + 1) * nu * (c2 0 0) x else 0
      intro s h t k
      --> hs : s✝ < 2;  ht : t✝ < 2;  h : s < 2;  k : t < 2
      rw [pow_succ', mul_assoc, cm s h t k, ih s h t k, ih 0 two_pos 0 two_pos, if_neg (by simp : ¬0 + 0 = 2)]
      --> ⊢ (((c2 s t) x + if s + t = 2 then ↑n * nu * (c2 0 0) x else 0) + if s + t = 2 then nu * ((c2 0 0) x + 0) else 0) = …
      split_ifs <;> push_cast <;> ring
  have sym : (tra 0 0)ᵀ = tra 0 0 := by
    ext a b; simp only [transpose_apply, tra_ap, half0]
    --> a b : Fin bond × Fin bond
    --> ⊢ ∑ x ∈ range loc, ∑ x_1 ∈ range loc, O 0 0 x x_1 • (i1 (mat x b.1 a.1) * i2 (mat x_1 b.2 a.2)) = ∑ x ∈ range loc, ∑ x_1 ∈ range loc, O 0 0 x x_1 • (i1 (mat x a.1 b.1) * i2 (mat x_1 a.2 b.2))
    exact sum_congr rfl fun j h => sum_congr rfl fun k h' => by rw [mat_symm (mem_range.1 h), mat_symm (mem_range.1 h') b.2]
  have rP : fn (vecMulVec vec vec) ≤ rn * rn := vn_vec ▸ fn_outer _ _
  have h0 : vn (vec ᵥ* tra 0 0 - c • vec) ≤ rho := by
    refine (vn_table (fun s t a b => GG 0 0 s t a b - (rr s t a b + if s + t = 2 then nu * rr 0 0 a b else 0))
      fun s h t k a => ?_).trans_le (defect_le G)
    --> hs : s✝ < 2;  ht : t✝ < 2;  h : s < 2;  k : t < 2;  a : Fin bond × Fin bond
    --> ⊢ (c2 s t) ((vec ᵥ* tra 0 0 - c • vec) a) = GG 0 0 s t ↑a.1 ↑a.2 - (rr s t ↑a.1 ↑a.2 + if s + t = 2 then nu * rr 0 0 ↑a.1 ↑a.2 else 0)
    simp only [Pi.sub_apply, Pi.smul_apply, smul_eq_mul, map_sub, cm s h t k, c2_GG G three_pos three_pos h k, c2_vec h k, c2_vec two_pos two_pos]
  have eb' : ∀ {P Q}, P < 3 → Q < 3 → fn (tra P Q) ≤ eb := fun {P Q} hP hQ => by
    --> hP✝ : P✝ < 3;  hQ✝ : Q✝ < 3  ⊢ fn (tra P Q) ≤ eb
    refine le_trans ?_ (F.2.2.2 P hP Q hQ)
    --> ⊢ fn (tra P Q) ≤ ∑ j ∈ range (2 * half P), ∑ k ∈ range (2 * half Q), |O P Q j k| * (mn j * mn k)
    simp only [← n1_mat]
    --> ⊢ fn (tra P Q) ≤ ∑ x ∈ range (2 * half P), ∑ x_1 ∈ range (2 * half Q), |O P Q x x_1| * (n1 (mat x) * n1 (mat x_1))
    exact fn_sum _ fun j _ => fn_sum _ fun k _ => (fn_rsmul _ _).trans_le (mul_le_mul_of_nonneg_left (fn_dbl _ _) (abs_nonneg _))
  have h1' : fn (vecMulVec vec vec * tra 0 0 - c • vecMulVec vec vec) ≤ rn * rho := by
    rw [vecMulVec_mul, ← vecMulVec_smul, ← vecMulVec_sub]
    --> ⊢ fn (vecMulVec vec (vec ᵥ* tra 0 0 - c • vec)) ≤ rn * rho
    exact (fn_outer _ _).trans (vn_vec ▸ mul_le_mul_of_nonneg_left h0 (vn_nonneg _))
  have h1 : fn (vecMulVec vec vec * (tra 0 0 * tra 0 0) - (c * c) • vecMulVec vec vec) ≤ eta := by
    rw [show ∀ X E : Matrix (Fin bond × Fin bond) (Fin bond × Fin bond) K2, X * (E * E) - (c * c) • X = (X * E - c • X) * E + c • (X * E - c • X) from
      fun X E => by rw [sub_mul, smul_sub, Matrix.smul_mul, mul_smul, mul_assoc, sub_add_sub_cancel]]
    --> ⊢ fn ((vecMulVec vec vec * tra 0 0 - c • vecMulVec vec vec) * tra 0 0 + c • (vecMulVec vec vec * tra 0 0 - c • vecMulVec vec vec)) ≤ eta
    exact (fn_add _ _).trans (le_max_of_le_left (add_le_add (fn_mul' h1' (eb' three_pos three_pos))
      ((fn_smul _ _).trans (mul_le_mul cn h1' (fn_nonneg _) ((norm_nonneg _).trans cn)))))
  have one : fn (1 : Matrix (Fin bond × Fin bond) (Fin bond × Fin bond) K2) ≤ bond := by
    have : ‖(1 : K2)‖ = 1 := by simp [K2.norm, c2_one]
    refine le_of_sq_le_sq ?_ (by positivity)
    --> ⊢ fn 1 ^ 2 ≤ ↑bond ^ 2
    rw [fn_sq]; /-> ⊢ ∑ a, ∑ b, ‖1 a b‖ ^ 2 ≤ ↑bond ^ 2 -/ simp [Matrix.one_apply, apply_ite (‖·‖), this, sq]
  have h2 : rsq 0 0 - eta * bond ≤ c2 0 0 (vecMulVec vec vec * (tra 0 0 * tra 0 0)).trace := by
    have := (abs_le.1 ((c2_le two_pos two_pos _).trans ((fn_trace _ _).trans
      (mul_le_mul h1 one (fn_nonneg _) ((fn_nonneg _).trans h1))))).1
    --> this : -(eta * ↑bond) ≤ (c2 0 0) ((vecMulVec vec vec * (tra 0 0 * tra 0 0) - (c * c) • vecMulVec vec vec) * 1).trace
    rw [mul_one, trace_sub, trace_smul, trace_vecMulVec, map_sub, smul_eq_mul, ← sq c, cp _ _ 0 two_pos 0 two_pos, if_neg (by simp),
      show _ = rsq 0 0 from c2_dot c2_vec c2_vec two_pos two_pos] at this
    --> this : -(eta * ↑bond) ≤ (c2 0 0) (vecMulVec vec vec * (tra 0 0 * tra 0 0)).trace - (rsq 0 0 + 0)
    linarith
  have pw := power_le (n := pairs) (h := bond + rn * rn) (C := cap) (S := chain) h1
    (by rw [← fn_tr]; /-> ⊢ fn (tra 0 0 * tra 0 0 * vecMulVec vec vec - (c * c) • vecMulVec vec vec)ᵀ ≤ eta -/ simpa only [transpose_sub, transpose_mul, transpose_smul, transpose_vecMulVec, sym] using h1)
    (by
      --> ⊢ fn (vecMulVec vec vec * vecMulVec vec vec - vecMulVec vec vec) ≤ eta
      rw [show vecMulVec vec vec * vecMulVec vec vec - vecMulVec vec vec = (vec ⬝ᵥ vec - 1) • vecMulVec vec vec by
        rw [vecMulVec_mul_vecMulVec, vecMulVec_smul, sub_smul, one_smul]]
      --> ⊢ fn ((vec ⬝ᵥ vec - 1) • vecMulVec vec vec) ≤ eta
      refine (fn_smul _ _).trans (le_max_of_le_right ((mul_le_mul_of_nonneg_left rP (norm_nonneg _)).trans_eq (congrArg (· * _) ?_)))
      --> ⊢ ‖vec ⬝ᵥ vec - 1‖ = ∑ t ∈ range 2, ∑ s ∈ range 2, |rsq s t - ↑(if s + t = 0 then 1 else 0)|
      rw [K2.norm']
      --> ⊢ ∑ t ∈ range 2, ∑ s ∈ range 2, |(c2 s t) (vec ⬝ᵥ vec - 1)| = …
      refine sum_congr rfl fun t k => sum_congr rfl fun s h => ?_
      --> hs : s✝ < 2;  ht : t✝ < 2;  k : t ∈ range 2;  h : s ∈ range 2
      --> ⊢ |(c2 s t) (vec ⬝ᵥ vec - 1)| = |rsq s t - ↑(if s + t = 0 then 1 else 0)|
      rw [map_sub, c2_dot c2_vec c2_vec (mem_range.1 h) (mem_range.1 k)]; /-> ⊢ |∑ a ∈ range bond, ∑ b ∈ range bond, ∑ u ∈ range (s + 1), ∑ v ∈ range (t + 1), rr u v a b * rr (s - u) (t - v) a b - (c2 s t) 1| = … -/ simp [rsq, c2_one])
    (contraction F.1 h2) F.2.1 ((fn_sub _ _).trans (add_le_add one rP)) rP (norm_mul_le_of_le cn cn)
    (one_le_mul_of_one_le_of_one_le (by simp) (by simp)) rfl rfl F.2.2.1
  --> pw : fn ((tra 0 0 * tra 0 0) ^ pairs - (c * c) ^ pairs • vecMulVec vec vec) ≤ qq ^ pairs * (↑bond + rn * rn) + eta * chain * (3 + ((1 + |nu|) * (1 + |nu|)) ^ pairs)
  rw [← sq c, ← sq (tra 0 0), ← pow_mul, ← pow_mul, ← nn] at pw
  --> pw : fn (tra 0 0 ^ nn - c ^ nn • vecMulVec vec vec) ≤ …
  have v : |c2 s t (tra P Q * (tra R S)ᵀ * c ^ nn • vecMulVec vec vec).trace - val P R Q S s t| ≤ (1 + nn * |nu|) * (2 * nz * rho) := by
    rw [Matrix.mul_smul, trace_smul, smul_eq_mul, mul_vecMulVec, trace_vecMulVec, dotProduct_comm, ← mulVec_mulVec,
      mulVec_transpose, dotProduct_mulVec, cp _ _ s hs t ht, c2_dot (c2_GG G hP hQ) (c2_GG G hR hS) hs ht,
      c2_dot (c2_GG G hP hQ) (c2_GG G hR hS) two_pos two_pos, Numerics.val, add_sub_add_comm, one_add_mul]
    --> ⊢ |∑ a ∈ range bond, ∑ b ∈ range bond, ∑ u ∈ range (s + 1), ∑ v ∈ range (t + 1), GG P Q u v a b * GG R S (s - u) (t - v) a b - dot P R Q S s t + ((if s + t = 2 then ↑nn * nu * ∑ a ∈ range bond, ∑ b ∈ range bond, ∑ u ∈ range (0 + 1), ∑ v ∈ range (0 + 1), GG P Q u v a b * GG R S (0 - u) (0 - v) a b else 0) - if s + t = 2 then ↑nn * nu * dot P R Q S 0 0 else 0)| ≤ 2 * ↑nz * rho + ↑nn * |nu| * (2 * ↑nz * rho)
    have z := dot_near G hP hR hQ hS two_pos two_pos
    --> z : |∑ a ∈ range bond, ∑ b ∈ range bond, cnv GG P R Q S 0 0 a b - dot P R Q S 0 0| ≤ 2 * ↑nz * rho
    have p := mul_nonneg (Nat.cast_nonneg (α := ℝ) nn) (abs_nonneg nu)
    --> p : 0 ≤ ↑nn * |nu|
    refine (abs_add_le _ _).trans (add_le_add (dot_near G hP hR hQ hS hs ht) ?_)
    --> ⊢ |… - …| ≤ ↑nn * |nu| * (2 * ↑nz * rho)
    split_ifs
    --> h✝ : s + t = 2  ⊢ |… - ↑nn * nu * dot P R Q S 0 0| ≤ ↑nn * |nu| * (2 * ↑nz * rho)
    · rw [← mul_sub, abs_mul, abs_mul, Nat.abs_cast]; /-> ⊢ ↑nn * |nu| * |… - dot P R Q S 0 0| ≤ ↑nn * |nu| * (2 * ↑nz * rho) -/ exact mul_le_mul_of_nonneg_left z p
    --> h✝ : ¬s + t = 2  ⊢ |0 - 0| ≤ ↑nn * |nu| * (2 * ↑nz * rho)
    · rw [sub_self, abs_zero]; /-> ⊢ 0 ≤ ↑nn * |nu| * (2 * ↑nz * rho) -/ exact mul_nonneg p ((abs_nonneg _).trans z)
  refine (abs_sub_le _ _ _).trans (add_le_add ?_ v)
  --> ⊢ |… - (c2 s t) (tra P Q * (tra R S)ᵀ * c ^ nn • vecMulVec vec vec).trace| ≤ eb * eb * (qq ^ pairs * (↑bond + rn * rn) + eta * chain * (3 + growth))
  rw [← map_sub, ← trace_sub, ← Matrix.mul_sub]
  --> ⊢ |(c2 s t) (tra P Q * (tra R S)ᵀ * (tra 0 0 ^ nn - c ^ nn • vecMulVec vec vec)).trace| ≤ …
  have X := fn_mul' (eb' hP hQ) ((fn_tr _).trans_le (eb' hR hS))
  --> X : fn (tra P Q * (tra R S)ᵀ) ≤ eb * eb
  exact (c2_le hs ht _).trans ((fn_trace _ _).trans (mul_le_mul X pw (fn_nonneg _) ((fn_nonneg _).trans X)))

instance : NeZero Numerics.L := ⟨by simp [Numerics.L]⟩

theorem trial_states (σ0 : 0 < sig ∧ ∀ j < loc, ∀ n < nh, (j + n) % 2 = 0 ∨ hu j n = 0) (G : Shape) 
    (F : Converges) (N : ∀ s < 2, er < nrm s)
    (T0 : 0 ≤ TT) : ∃ Ψ0 Ψ1 : SF (ZMod L), Trial (ringV m2 lam L) Ψ0 (L * (e0 + move 0)) aa (spread 0) ∧
      Trial (ringV m2 lam L) Ψ1 (L * (e0 + move 0) + gap) aa (spread 1) ∧ flp Ψ0 = Ψ0 ∧ Ψ1 ∈ Sect L ∧ co 0 * Ψ1 ∈ L2 volume ∧
      ∫ x, (co 0 * Ψ1 : SF (ZMod L)) x * (co 0 * Ψ1 : SF (ZMod L)) x ≤ PP ∧ TT ≤ ∫ x, Ψ0 x * (co 0 * Ψ1 : SF (ZMod L)) x := by
  obtain ⟨T, H⟩ := tensors σ0
  --> T : ℕ → ℝ → Matrix (Fin bond) (Fin bond) K1;  H : Tensors m2 lam e0 g0 T tra
  obtain ⟨W, inv, fld, par, eq, int⟩ := H.states (L := L) (n := nn) rfl
  --> W : ℕ → ℕ → ℕ → SF (ZMod L);  inv : ∀ (s : ℕ), W s 0 0 ∈ Invt L
  --> fld : ∀ (s : ℕ), W s 1 0 = co 0 * W s 0 0;  par : ∀ s < 2, flp (W s 0 0) = (-1) ^ s • W s 0 0
  --> eq : ∀ s < 2, (Hop (ringV m2 lam L)) (W s 0 0) - (↑L * e0 + ↑s * g0) • W s 0 0 = ∑ a, (τ a) (W s 0 2 - W s 1 1 + W s 2 0)
  --> int : ∀ s < 2, ∀ t < 2, ∀ (P P' Q Q' : ℕ), Integrable (fun x => (W s P P') x * (W t Q Q') x) volume ∧ ∫ (x : ZMod L → ℝ), (W s P P') x * (W t Q Q') x = (c2 s t) (tra P Q * (tra P' Q')ᵀ * tra 0 0 ^ nn).trace
  have l2 : ∀ s < 2, ∀ P R, W s P R ∈ L2 volume := fun s h P R => L2_iff.2 (by simpa only [sq] using (int s h s h P R P R).1)
  have V : ∀ s < 2, ∀ t < 2, ∀ P < 3, ∀ R < 3, ∀ Q < 3, ∀ S < 3, |(∫ x, W s P R x * W t Q S x) - val P R Q S s t| ≤ er :=
    fun s h t k P hP R hR Q hQ S hS => by rw [(int s h t k P R Q S).2]; /-> s : ℕ;  h : s < 2;  t : ℕ;  k : t < 2;  P : ℕ;  hP : P < 3;  R : ℕ;  hR : R < 3;  Q : ℕ;  hQ : Q < 3;  S : ℕ;  hS : S < 3  ⊢ |(c2 s t) (tra P Q * (tra R S)ᵀ * tra 0 0 ^ nn).trace - Numerics.val P R Q S s t| ≤ er -/ exact ring_value G F hP hR hQ hS h k
  have n : ∀ s < 2, nrm s - er ≤ ∫ x, W s 0 0 x * W s 0 0 x ∧ ∫ x, W s 0 0 x * W s 0 0 x ≤ nrm s + er := fun s h => by
    --> s : ℕ;  h : s < 2
    --> ⊢ nrm s - er ≤ ∫ (x : ZMod L → ℝ), (W s 0 0) x * (W s 0 0) x ∧ ∫ (x : ZMod L → ℝ), (W s 0 0) x * (W s 0 0) x ≤ nrm s + er
    have := abs_le.1 (V s h s h 0 three_pos 0 three_pos 0 three_pos 0 three_pos)
    --> this : -er ≤ (∫ (x : ZMod L → ℝ), (W s 0 0) x * (W s 0 0) x) - Numerics.val 0 0 0 0 s s ∧ (∫ (x : ZMod L → ℝ), (W s 0 0) x * (W s 0 0) x) - Numerics.val 0 0 0 0 s s ≤ er
    unfold nrm; /-> ⊢ Numerics.val 0 0 0 0 s s - er ≤ … ∧ … ≤ Numerics.val 0 0 0 0 s s + er -/ constructor <;> linarith [this.1, this.2]
  have tr : ∀ s < 2, Trial (ringV m2 lam L) ((√(∫ x, W s 0 0 x * W s 0 0 x))⁻¹ • W s 0 0) (L * (e0 + move s) + s * g0) aa (spread s) := by
    intro s h
    --> s : ℕ;  h : s < 2
    have i := fun P R Q S => (int s h s h P R Q S).1
    --> i : ∀ (P R Q S : ℕ), Integrable (fun x => (W s P R) x * (W s Q S) x) volume
    refine trial_of_local (R := ∑ k ∈ range 4, wt s k • W s (k % 3) (2 - k)) (inv s) (l2 s h 0 0)
      (sum_mem fun k _ => Submodule.smul_mem _ _ (l2 s h _ _)) ?_ (sub_pos.2 (N s h)) (n s h).1 ?_ ?_
      (show bias s ≤ aa by interval_cases s; /-> h : 0 < 2;  i : ∀ (P R Q S : ℕ), Integrable (fun x => (W 0 P R) x * (W 0 Q S) x) volume  ⊢ bias 0 ≤ aa -/ exacts [le_max_left _ _, le_max_right _ _])
    --> ⊢ (Hop (ringV m2 lam L)) (W s 0 0) - (↑L * (e0 + move s) + ↑s * g0) • W s 0 0 = ∑ b, (τ b) (∑ k ∈ range 4, wt s k • W s (k % 3) (2 - k))
    · rw [show ∑ k ∈ range 4, wt s k • W s (k % 3) (2 - k) = (W s 0 2 - W s 1 1 + W s 2 0) - move s • W s 0 0 by
        simp [sum_range_succ, wt, sub_eq_add_neg]]
      --> ⊢ … = ∑ b, (τ b) (W s 0 2 - W s 1 1 + W s 2 0 - move s • W s 0 0)
      simp only [map_sub _ _ (move s • _), sum_sub_distrib, ← eq s h, map_smul, inv s _]
      --> ⊢ … = (Hop (ringV m2 lam L)) (W s 0 0) - (↑L * e0 + ↑s * g0) • W s 0 0 - ∑ x, move s • W s 0 0
      ext x; simp only [SF.sub_ap, SF.smul_ap, SF.sum_ap]; simp; /-> x : ZMod L → ℝ  ⊢ ((Hop (ringV m2 lam L)) (W s 0 0)) x - (↑L * (e0 + move s) + ↑s * g0) * (W s 0 0) x = ((Hop (ringV m2 lam L)) (W s 0 0)) x - (↑L * e0 + ↑s * g0) * (W s 0 0) x - ↑L * (move s * (W s 0 0) x) -/ ring
    --> ⊢ |∫ (x : ZMod L → ℝ), (W s 0 0) x * (∑ k ∈ range 4, wt s k • W s (k % 3) (2 - k)) x| ≤ |∑ k ∈ range 4, wt s k * Numerics.val 0 0 (k % 3) (2 - k) s s| + ∑ k ∈ range 4, |wt s k| * er
    · simp only [SF.sum_ap, SF.smul_ap, Finset.mul_sum, mul_left_comm _ (wt s _)]
      --> ⊢ |∫ (x : ZMod L → ℝ), ∑ x_1 ∈ range 4, wt s x_1 * ((W s 0 0) x * (W s (x_1 % 3) (2 - x_1)) x)| ≤ …
      rw [integral_finsetSum _ fun k _ => (i _ _ _ _).const_mul _, ← sub_le_iff_le_add']
      --> ⊢ |∑ i ∈ range 4, ∫ (a : ZMod L → ℝ), wt s i * ((W s 0 0) a * (W s (i % 3) (2 - i)) a) ∂volume| - … ≤ ∑ k ∈ range 4, |wt s k| * er
      refine (abs_sub_abs_le_abs_sub _ _).trans ?_
      --> ⊢ |… - …| ≤ ∑ k ∈ range 4, |wt s k| * er
      rw [← sum_sub_distrib]
      --> ⊢ |∑ x ∈ range 4, (∫ (a : ZMod L → ℝ), wt s x * ((W s 0 0) a * (W s (x % 3) (2 - x)) a) ∂volume - wt s x * Numerics.val 0 0 (x % 3) (2 - x) s s)| ≤ ∑ k ∈ range 4, |wt s k| * er
      refine (abs_sum_le_sum_abs _ _).trans (sum_le_sum fun k _ => ?_)
      --> k : ℕ;  x✝ : k ∈ range 4
      --> ⊢ |∫ (a : ZMod L → ℝ), wt s k * ((W s 0 0) a * (W s (k % 3) (2 - k)) a) ∂volume - wt s k * Numerics.val 0 0 (k % 3) (2 - k) s s| ≤ |wt s k| * er
      rw [integral_const_mul, ← mul_sub, abs_mul]; gcongr; /-> ⊢ |∫ (a : ZMod L → ℝ), (W s 0 0) a * (W s (k % 3) (2 - k)) a ∂volume - …| ≤ er -/ apply V <;> omega
    --> ⊢ ∫ (x : ZMod L → ℝ), (∑ k ∈ range 4, wt s k • W s (k % 3) (2 - k)) x * (∑ k ∈ range 4, wt s k • W s (k % 3) (2 - k)) x ≤ ∑ j ∈ range 4, ∑ k ∈ range 4, (wt s j * wt s k * Numerics.val (j % 3) (2 - j) (k % 3) (2 - k) s s + |wt s j * wt s k| * er)
    · simp only [SF.sum_ap, SF.smul_ap, sum_mul_sum, mul_mul_mul_comm (wt s _) (W _ _ _ _)]
      --> ⊢ ∫ (x : ZMod L → ℝ), ∑ x_1 ∈ range 4, ∑ x_2 ∈ range 4, wt s x_1 * wt s x_2 * ((W s (x_1 % 3) (2 - x_1)) x * (W s (x_2 % 3) (2 - x_2)) x) ≤ …
      rw [integral_finsetSum _ fun j _ => integrable_finsetSum _ fun k _ => (i _ _ _ _).const_mul _]
      --> ⊢ ∑ i ∈ range 4, ∫ (a : ZMod L → ℝ), ∑ i_1 ∈ range 4, wt s i * wt s i_1 * ((W s (i % 3) (2 - i)) a * (W s (i_1 % 3) (2 - i_1)) a) ∂volume ≤ …
      refine sum_le_sum fun j _ => (integral_finsetSum _ fun k _ => (i _ _ _ _).const_mul _).trans_le (sum_le_sum fun k _ => ?_)
      --> j : ℕ;  x✝¹ : j ∈ range 4;  k : ℕ;  x✝ : k ∈ range 4
      --> ⊢ ∫ (a : ZMod L → ℝ), wt s j * wt s k * ((W s (j % 3) (2 - j)) a * (W s (k % 3) (2 - k)) a) ∂volume ≤ … + |wt s j * wt s k| * er
      rw [integral_const_mul, ← sub_le_iff_le_add', ← mul_sub]
      --> ⊢ wt s j * wt s k * (∫ (a : ZMod L → ℝ), (W s (j % 3) (2 - j)) a * (W s (k % 3) (2 - k)) a ∂volume - …) ≤ |wt s j * wt s k| * er
      refine (le_abs_self _).trans ?_
      --> ⊢ |…| ≤ |wt s j * wt s k| * er
      rw [abs_mul]; gcongr; /-> ⊢ |… - …| ≤ er -/ apply V <;> omega
  have p : ∀ s < 2, 0 < ∫ x, W s 0 0 x * W s 0 0 x := fun s h => (sub_pos.2 (N s h)).trans_le (n s h).1
  have p0 := p 0 two_pos; have p1 := p 1 one_lt_two
  --> p0 : 0 < ∫ (x : ZMod L → ℝ), (W 0 0 0) x * (W 0 0 0) x
  --> p1 : 0 < ∫ (x : ZMod L → ℝ), (W 1 0 0) x * (W 1 0 0) x
  have t0 := tr 0 two_pos; have t1 := tr 1 one_lt_two
  --> t0 : Trial (ringV m2 lam L) ((√(∫ (x : ZMod L → ℝ), (W 0 0 0) x * (W 0 0 0) x))⁻¹ • W 0 0 0) (↑L * (e0 + move 0) + ↑0 * g0) aa (spread 0)
  --> t1 : Trial (ringV m2 lam L) ((√(∫ (x : ZMod L → ℝ), (W 1 0 0) x * (W 1 0 0) x))⁻¹ • W 1 0 0) (↑L * (e0 + move 1) + ↑1 * g0) aa (spread 1)
  rw [Nat.cast_zero, zero_mul, add_zero] at t0
  --> t0 : Trial (ringV m2 lam L) … (↑L * (e0 + move 0)) aa (spread 0)
  rw [show L * (e0 + move 1) + (1 : ℕ) * g0 = L * (e0 + move 0) + gap by unfold gap; push_cast; ring] at t1
  --> t1 : Trial (ringV m2 lam L) … (↑L * (e0 + move 0) + gap) aa (spread 1)
  refine ⟨_, _, t0, t1, by rw [map_smul, par 0 two_pos, pow_zero, one_smul],
    Submodule.smul_mem _ _ ⟨inv 1, by simpa using par 1 one_lt_two⟩, ?_⟩
  rw [mul_smul_comm, ← fld]
  --> ⊢ (√(∫ (x : ZMod L → ℝ), (W 1 0 0) x * (W 1 0 0) x))⁻¹ • W 1 1 0 ∈ L2 volume ∧ ∫ (x : ZMod L → ℝ), ((√(∫ (x : ZMod L → ℝ), (W 1 0 0) x * (W 1 0 0) x))⁻¹ • W 1 1 0) x * ((√(∫ (x : ZMod L → ℝ), (W 1 0 0) x * (W 1 0 0) x))⁻¹ • W 1 1 0) x ≤ PP ∧ TT ≤ ∫ (x : ZMod L → ℝ), ((√(∫ (x : ZMod L → ℝ), (W 0 0 0) x * (W 0 0 0) x))⁻¹ • W 0 0 0) x * ((√(∫ (x : ZMod L → ℝ), (W 1 0 0) x * (W 1 0 0) x))⁻¹ • W 1 1 0) x
  simp only [SF.smul_ap, mul_mul_mul_comm _ (W _ _ _ _), integral_const_mul, ← mul_inv]
  --> ⊢ … ∧ (√… * √…)⁻¹ * ∫ (a : ZMod L → ℝ), (W 1 1 0) a * (W 1 1 0) a ≤ PP ∧ TT ≤ (√… * √…)⁻¹ * ∫ (a : ZMod L → ℝ), (W 0 0 0) a * (W 1 1 0) a
  rw [Real.mul_self_sqrt p1.le, inv_mul_eq_div, inv_mul_eq_div]
  --> ⊢ … ∧ (∫ (a : ZMod L → ℝ), (W 1 1 0) a * (W 1 1 0) a) / ∫ (x : ZMod L → ℝ), (W 1 0 0) x * (W 1 0 0) x ≤ PP ∧ TT ≤ (∫ (a : ZMod L → ℝ), (W 0 0 0) a * (W 1 1 0) a) / …
  refine ⟨Submodule.smul_mem _ _ (l2 1 one_lt_two _ _), ?_, ?_⟩
  --> ⊢ (∫ (a : ZMod L → ℝ), (W 1 1 0) a * (W 1 1 0) a) / ∫ (x : ZMod L → ℝ), (W 1 0 0) x * (W 1 0 0) x ≤ PP
  · have := sub_le_iff_le_add'.1 (abs_le.1 (V 1 one_lt_two 1 one_lt_two 1 (by simp) 0 three_pos 1 (by simp) 0 three_pos)).2
    --> this : ∫ (x : ZMod L → ℝ), (W 1 1 0) x * (W 1 1 0) x ≤ Numerics.val 1 0 1 0 1 1 + er
    exact div_le_div₀ ((integral_nonneg fun x => mul_self_nonneg _).trans this) this (sub_pos.2 (N 1 one_lt_two)) (n 1 one_lt_two).1
  --> ⊢ TT ≤ (∫ (a : ZMod L → ℝ), (W 0 0 0) a * (W 1 1 0) a) / (√(∫ (x : ZMod L → ℝ), (W 0 0 0) x * (W 0 0 0) x) * √(∫ (x : ZMod L → ℝ), (W 1 0 0) x * (W 1 0 0) x))
  · have := (abs_le.1 (V 0 two_pos 1 one_lt_two 0 three_pos 0 three_pos 1 (by simp) 0 three_pos)).1
    --> this : -er ≤ (∫ (x : ZMod L → ℝ), (W 0 0 0) x * (W 1 1 0) x) - Numerics.val 0 0 1 0 0 1
    have u0 := (n 0 two_pos).2; have u1 := (n 1 one_lt_two).2
    --> u0 : ∫ (x : ZMod L → ℝ), (W 0 0 0) x * (W 0 0 0) x ≤ nrm 0 + er
    --> u1 : ∫ (x : ZMod L → ℝ), (W 1 0 0) x * (W 1 0 0) x ≤ nrm 1 + er
    have q0 := p0.trans_le u0; have q1 := p1.trans_le u1
    --> q0 : 0 < nrm 0 + er;  q1 : 0 < nrm 1 + er
    unfold TT at T0 ⊢
    --> T0 : 0 ≤ (Numerics.val 0 0 1 0 0 1 - er) / (√(nrm 0 + er) * √(nrm 1 + er))
    --> ⊢ (Numerics.val 0 0 1 0 0 1 - er) / (√(nrm 0 + er) * √(nrm 1 + er)) ≤ …
    rw [le_div_iff₀ (by positivity), zero_mul] at T0
    --> T0 : 0 ≤ Numerics.val 0 0 1 0 0 1 - er
    exact div_le_div₀ (by linarith) (by linarith) (by positivity) (by gcongr)

end Gap
end

/-! The moment bootstrap for the ground energy. -/
noncomputable section
namespace Gap
open MeasureTheory Finset Numerics
attribute [local irreducible] Lop Lap
variable {N : ℕ} [NeZero N] {M : Model (ZMod N)}

def mono (α : ℕ → ℕ) : SF (ZMod N) := ∏ i ∈ range nw, co (i : ZMod N) ^ α i
lemma mono_pol (α) : mono α ∈ Pol (ZMod N) := prod_mem fun _ _ => pow_mem (co_pol _) _
lemma mono_mul (α β) : (mono α * mono β : SF (ZMod N)) = mono fun i => α i + β i := by
  simp only [mono, pow_add, prod_mul_distrib]
lemma mono_pow {j} (h : j < nw) (c) : (mono fun i => c * unit j i) = co (j : ZMod N) ^ c := by
  simp [mono, unit, h]
lemma mono_unit {j} (h : j < nw) : mono (unit j) = co (j : ZMod N) := by simpa using mono_pow (N := N) h 1
lemma mono_congr {α β} (h : ∀ i < nw, α i = β i) : (mono α : SF (ZMod N)) = mono β :=
  prod_congr rfl fun i k => by rw [h i (mem_range.1 k)]
lemma D_prod (α : ℕ → ℕ) {s : Finset ℕ} {x : ZMod N} (h : ∀ i ∈ s, (i : ZMod N) ≠ x) : D x (∏ i ∈ s, co (i : ZMod N) ^ α i) = 0 :=
  prod_induction _ (fun f => D x f = 0) (fun a b p q => by simp [p, q]) (by simp) fun i k => by simp [D_pow, h i k]
lemma cast_inj' (hN : nw ≤ N) {i j} (hi : i < nw) (hj : j < nw) (e : (i : ZMod N) = j) : i = j := by
  rw [← ZMod.val_cast_of_lt (hi.trans_le hN), e, ZMod.val_cast_of_lt (hj.trans_le hN)]
lemma D_mono (hN : nw ≤ N) {j} (h : j < nw) (α) : D (j : ZMod N) (mono α) = (α j : ℝ) • mono fun i => α i - unit j i := by
  rw [mono, mono, ← mul_prod_erase _ _ (mem_range.2 h), ← mul_prod_erase _ _ (mem_range.2 h), D_mul,
    D_prod α fun i k e => ne_of_mem_erase k (cast_inj' hN (mem_range.1 (mem_of_mem_erase k)) h e),
    prod_congr (s₁ := (range nw).erase j) rfl fun (i : ℕ) k => show co (i : ZMod N) ^ (α i - unit j i) = co (i : ZMod N) ^ α i by simp [unit, ne_of_mem_erase k]]
  --> ⊢ (D ↑j) (co ↑j ^ α j) * ∏ x ∈ (range nw).erase j, co ↑x ^ α x + co ↑j ^ α j * 0 = ↑(α j) • (co ↑j ^ (α j - unit j j) * ∏ i ∈ (range nw).erase j, co ↑i ^ α i)
  simp [D_pow, unit]
lemma mono_shift {α β : ℕ → ℕ} {s : ℕ} (h : ∀ i < s + nw, (if i < nw then α i else 0) = if i < s then 0 else β (i - s)) :
    mono α = τ (s : ZMod N) (mono β) := by
  have := prod_congr (s₁ := range (s + nw)) rfl fun i k => congrArg (co (i : ZMod N) ^ ·) (h i (mem_range.1 k))
  --> this : (∏ i ∈ range (s + nw), co ↑i ^ if i < nw then α i else 0) = ∏ i ∈ range (s + nw), co ↑i ^ if i < s then 0 else β (i - s)
  conv_lhs at this => rw [add_comm, prod_range_add]
  --> this : ((∏ x ∈ range nw, co ↑x ^ if x < nw then α x else 0) * ∏ x ∈ range s, co ↑(nw + x) ^ if nw + x < nw then α (nw + x) else 0) = …
  rw [prod_range_add] at this
  --> this : … = (∏ x ∈ range s, co ↑x ^ if x < s then 0 else β (x - s)) * ∏ x ∈ range nw, co ↑(s + x) ^ if s + x < s then 0 else β (s + x - s)
  simp +contextual [-pow_ite] at this
  --> this : … = … * ∏ x ∈ range nw, co (↑s + ↑x) ^ β x
  refine Eq.trans (prod_congr rfl fun i k => ?_) (this.trans ?_)
  --> i : ℕ;  k : i ∈ range nw  ⊢ co ↑i ^ α i = co ↑i ^ if i < nw then α i else 0
  · simp [mem_range.1 k]
  --> ⊢ (∏ x ∈ range s, co ↑x ^ if x < s then 0 else β (x - s)) * ∏ x ∈ range nw, co (↑s + ↑x) ^ β x = (τ ↑s) (mono β)
  rw [prod_eq_one fun i k => by simp [mem_range.1 k]]
  --> ⊢ 1 * ∏ x ∈ range nw, co (↑s + ↑x) ^ β x = (τ ↑s) (mono β)
  simp [mono, add_comm]

lemma IsRing.moment {m l} (R : IsRing M m l) (i) (n : ℕ) :
    M.Ex (co i ^ (2 * n)) ≤ ∏ j ∈ range n, (2 * (j : ℝ) + 1) / (2 * M.κ) := by
  have κ0 := M.κ0
  --> κ0 : 0 < M.κ
  obtain ⟨f, s⟩ := M.sol_exists le_rfl (M.pol_L2 (co_pol i))
  --> f : SF (ZMod N);  s : M.Sol 0 f (co i)
  have b := s.lip le_rfl M.super_one (A := M.κ⁻¹) (by positivity) (fun j x => by simp [κ0.ne']; split <;> simp) i
  --> b : ∀ (x : ZMod N → ℝ), |((D i) f) x| ≤ M.κ⁻¹ * 1
  obtain ⟨d, c, e⟩ := s
  --> d : f ∈ M.Dom;  c : ℝ;  e : (Lop M.U) f = co i - 0 • f + c • 1
  induction n with
  --> ⊢ M.Ex (co i ^ (2 * 0)) ≤ ∏ j ∈ range 0, (2 * ↑j + 1) / (2 * M.κ)
  | zero => simp
  | succ n ih =>
    --> ih : M.Ex (co i ^ (2 * n)) ≤ ∏ j ∈ range n, (2 * ↑j + 1) / (2 * M.κ)
    --> ⊢ M.Ex (co i ^ (2 * (n + 1))) ≤ ∏ j ∈ range (n + 1), (2 * ↑j + 1) / (2 * M.κ)
    have H := M.pol_H1 (pow_mem (co_pol i) (2 * n + 1))
    --> H : M.H1 (co i ^ (2 * n + 1))
    have g := M.green H d
    --> g : (M.cv (co i ^ (2 * n + 1))) ((Lop M.U) f) = M.en (co i ^ (2 * n + 1)) f
    rw [e, Model.en, sum_eq_single i (fun j _ h => by simp [D_pow, h.symm]) (by simp)] at g
    --> g : (M.cv (co i ^ (2 * n + 1))) (co i - 0 • f + c • 1) = M.Ex ((D i) (co i ^ (2 * n + 1)) * (D i) f) / 2
    simp only [zero_smul, sub_zero, map_add, map_smul, M.cv_one, smul_zero, add_zero] at g
    --> g : (M.cv (co i ^ (2 * n + 1))) (co i) = M.Ex ((D i) (co i ^ (2 * n + 1)) * (D i) f) / 2
    rw [M.cv_eq, R.Ex_co, mul_zero, sub_zero, ← pow_succ] at g
    --> g : M.Ex (co i ^ (2 * n + 1 + 1)) = M.Ex ((D i) (co i ^ (2 * n + 1)) * (D i) f) / 2
    have := M.Ex_mono (f := D i (co i ^ (2 * n + 1)) * D i f) (g := ((2 * n + 1) / M.κ) • co i ^ (2 * n))
      (by simpa only [SF.mul_ap] using L2_mul (H.2 i) ((M.dom_H1 d).2 i))
      (M.pol_int (Subalgebra.smul_mem _ (pow_mem (co_pol i) _) _)) fun x => by
        --> x : ZMod N → ℝ
        --> ⊢ ((D i) (co i ^ (2 * n + 1)) * (D i) f) x ≤ (((2 * ↑n + 1) / M.κ) • co i ^ (2 * n)) x
        have := mul_le_mul_of_nonneg_left (abs_le.1 (b x)).2 (by rw [pow_mul]; positivity : 0 ≤ (2 * n + 1) * x i ^ (2 * n))
        --> this : (2 * ↑n + 1) * x i ^ (2 * n) * ((D i) f) x ≤ (2 * ↑n + 1) * x i ^ (2 * n) * (M.κ⁻¹ * 1)
        simp [D_pow, div_eq_mul_inv]; /-> ⊢ (2 * ↑n + 1) * (x i ^ (2 * n) * ((D i) f) x) ≤ (2 * ↑n + 1) * M.κ⁻¹ * x i ^ (2 * n) -/ linarith
    --> this : M.Ex ((D i) (co i ^ (2 * n + 1)) * (D i) f) ≤ M.Ex (((2 * ↑n + 1) / M.κ) • co i ^ (2 * n))
    rw [prod_range_succ, show 2 * (n + 1) = 2 * n + 1 + 1 by ring, g]
    --> ⊢ M.Ex ((D i) (co i ^ (2 * n + 1)) * (D i) f) / 2 ≤ (∏ x ∈ range n, (2 * ↑x + 1) / (2 * M.κ)) * ((2 * ↑n + 1) / (2 * M.κ))
    rw [map_smul, smul_eq_mul] at this
    --> this : M.Ex ((D i) (co i ^ (2 * n + 1)) * (D i) f) ≤ (2 * ↑n + 1) / M.κ * M.Ex (co i ^ (2 * n))
    calc _ ≤ (2 * n + 1) / M.κ * M.Ex (co i ^ (2 * n)) / 2 := by gcongr
      _ = M.Ex (co i ^ (2 * n)) * ((2 * n + 1) / (2 * M.κ)) := by ring
      _ ≤ _ := by gcongr

lemma IsRing.box {m l} (R : IsRing M m l) (w0 : 0 < nw) {α : ℕ → ℕ} {n} (h : ∑ i ∈ range nw, α i = 2 * n) :
    |M.Ex (mono α)| ≤ nw * ∏ j ∈ range n, (2 * (j : ℝ) + 1) / (2 * M.κ) := by
  have p : ∑ i ∈ range nw, co (i : ZMod N) ^ (2 * n) ∈ Pol _ := sum_mem fun _ _ => pow_mem (co_pol _) _
  --> p : ∑ i ∈ range nw, co ↑i ^ (2 * n) ∈ Pol (ZMod N)
  rw [M.Ex_eq (M.pol_int (mono_pol α)), ← Real.norm_eq_abs]
  --> ⊢ ‖∫ (x : ZMod N → ℝ), (mono α) x ∂M.μ‖ ≤ ↑nw * ∏ j ∈ range n, (2 * ↑j + 1) / (2 * M.κ)
  refine (norm_integral_le_of_norm_le (M.pol_int p) (ae_of_all _ fun x => ?_)).trans ?_
  --> x : ZMod N → ℝ  ⊢ ‖(mono α) x‖ ≤ (∑ i ∈ range nw, co ↑i ^ (2 * n)) x
  · obtain ⟨j, hj, mx⟩ := exists_max_image (range nw) (fun i : ℕ => |x i|) ⟨0, mem_range.2 w0⟩
    --> j : ℕ;  hj : j ∈ range nw;  mx : ∀ x' ∈ range nw, |x ↑x'| ≤ |x ↑j|
    simp only [mono, SF.prod_ap, SF.sum_ap, SF.pow_ap, co_ap, Real.norm_eq_abs, abs_prod, abs_pow]
    --> ⊢ ∏ x_1 ∈ range nw, |x ↑x_1| ^ α x_1 ≤ ∑ a ∈ range nw, x ↑a ^ (2 * n)
    refine (prod_le_prod (fun _ _ => by positivity) fun i k => pow_le_pow_left₀ (abs_nonneg _) (mx i k) _).trans ?_
    --> ⊢ ∏ i ∈ range nw, |x ↑j| ^ α i ≤ ∑ a ∈ range nw, x ↑a ^ (2 * n)
    rw [prod_pow_eq_pow_sum, h, (even_two_mul n).pow_abs]
    --> ⊢ x ↑j ^ (2 * n) ≤ ∑ a ∈ range nw, x ↑a ^ (2 * n)
    exact single_le_sum (f := fun i : ℕ => x i ^ (2 * n)) (fun _ _ => (even_two_mul n).pow_nonneg _) hj
  --> ⊢ ∫ (x : ZMod N → ℝ), (∑ i ∈ range nw, co ↑i ^ (2 * n)) x ∂M.μ ≤ ↑nw * ∏ j ∈ range n, (2 * ↑j + 1) / (2 * M.κ)
  rw [← M.Ex_eq (M.pol_int p), map_sum]
  --> ⊢ ∑ x ∈ range nw, M.Ex (co ↑x ^ (2 * n)) ≤ ↑nw * ∏ j ∈ range n, (2 * ↑j + 1) / (2 * M.κ)
  exact (sum_le_sum fun i _ => R.moment _ n).trans_eq (by rw [sum_const, card_range, nsmul_eq_mul])

lemma by_parts {p} (h : M.H1 p) (i) : M.Ex (p * D i M.U) = M.Ex (D i p) / 2 := by
  rw [← M.Lop_co, M.green' h (M.co_dom i)]; /-> ⊢ M.en p (co i) = M.Ex ((D i) p) / 2 -/ simp [Model.en, apply_ite M.Ex]
lemma en_force {p} (h : M.H1 p) (i) : M.en (D i M.U) p = M.Ex (p * D i M.V) := by
  rw [← M.G.force, M.green' h (M.force_dom i)]; /-> ⊢ M.en ((D i) M.U) p = M.en p ((D i) M.U) -/ simp only [Model.en, mul_comm]
lemma virial (i j) : M.Ex (D i M.U * D j M.U) = M.Ex (co j * D i M.V) := by
  rw [by_parts (M.dom_H1 (M.force_dom i)), ← en_force (M.pol_H1 (co_pol j))]; /-> ⊢ M.Ex ((D j) ((D i) M.U)) / 2 = M.en ((D i) M.U) (co j) -/ simp [Model.en, apply_ite M.Ex]

lemma IsRing.energy {m l} (R : IsRing M m l) :
    M.E = N * ((m + 2) * M.Ex (co 0 ^ 2) + 3 * l / 4 * M.Ex (co 0 ^ 4) - 2 * M.Ex (co 0 * co 1)) := by
  have : M.E • 1 = M.V + (1 / 2 : ℝ) • ∑ i, (D i (D i M.U) - D i M.U * D i M.U) := by
    ext x; have := M.G.ric x
    --> x : ZMod N → ℝ;  this : (Lap M.U) x = ∑ i, ((D i) M.U) x ^ 2 - 2 * (M.V x - M.E)
    --> ⊢ (M.E • 1) x = (M.V + (1 / 2) • ∑ i, ((D i) ((D i) M.U) - (D i) M.U * (D i) M.U)) x
    simp [Lap_ap, sq] at this ⊢; /-> this : ∑ i, ((D i) ((D i) M.U)) x = ∑ x_1, ((D x_1) M.U) x * ((D x_1) M.U) x - 2 * (M.V x - M.E)  ⊢ M.E = M.V x + 2⁻¹ * (∑ a, ((D a) ((D a) M.U)) x - ∑ a, ((D a) M.U) x * ((D a) M.U) x) -/ linarith
  have := congrArg M.Ex this
  --> this : M.Ex (M.E • 1) = M.Ex (M.V + (1 / 2) • ∑ i, ((D i) ((D i) M.U) - (D i) M.U * (D i) M.U))
  have a : ∀ i n, M.Ex (co i ^ n) = M.Ex (co 0 ^ n) := fun i n => by
    --> i : ZMod N;  n : ℕ  ⊢ M.Ex (co i ^ n) = M.Ex (co 0 ^ n)
    simpa using (R.τ_Ex i (M.pol_int (pow_mem (co_pol 0) n))).2
  have b : ∀ i, M.Ex (co i * co (i + 1)) = M.Ex (co 0 * co 1) := fun i => by
    --> i : ZMod N  ⊢ M.Ex (co i * co (i + 1)) = M.Ex (co 0 * co 1)
    simpa [add_comm] using (R.τ_Ex i (M.pol_int (mul_mem (co_pol 0) (co_pol 1)))).2
  have c : ∀ i, M.Ex (D i (D i M.U)) - M.Ex (D i M.U * D i M.U) =
      (m + 2) * M.Ex (co 0 ^ 2) + l * M.Ex (co 0 ^ 4) - 2 * M.Ex (co 0 * co 1) := fun i => by
    --> i : ZMod N
    --> ⊢ M.Ex ((D i) ((D i) M.U)) - M.Ex ((D i) M.U * (D i) M.U) = (m + 2) * M.Ex (co 0 ^ 2) + l * M.Ex (co 0 ^ 4) - 2 * M.Ex (co 0 * co 1)
    have v := virial (M := M) i i
    --> v : M.Ex ((D i) M.U * (D i) M.U) = M.Ex (co i * (D i) M.V)
    have b' := b (i - 1)
    --> b' : M.Ex (co (i - 1) * co (i - 1 + 1)) = M.Ex (co 0 * co 1)
    rw [sub_add_cancel, mul_comm] at b'
    --> b' : M.Ex (co i * co (i - 1)) = M.Ex (co 0 * co 1)
    simp only [R.V, D_ringV, mul_sub, mul_add, mul_smul_comm, map_sub, map_add, map_smul, smul_eq_mul, ← pow_succ', ← sq (co i), a i, b i, b'] at v
    --> v : M.Ex ((D i) M.U * (D i) M.U) = (m + 2) * M.Ex (co 0 ^ 2) + l * M.Ex (co 0 ^ (3 + 1)) - M.Ex (co 0 * co 1) - M.Ex (co 0 * co 1)
    linarith [by_parts (M.dom_H1 (M.force_dom i)) i]
  have a2 := fun i => a i 2; have a4 := fun i => a i 4
  --> a2 : ∀ (i : ZMod N), M.Ex (co i ^ 2) = M.Ex (co 0 ^ 2)
  --> a4 : ∀ (i : ZMod N), M.Ex (co i ^ 4) = M.Ex (co 0 ^ 4)
  generalize M.Ex (co 0 ^ 2) = x2, M.Ex (co 0 ^ 4) = x4, M.Ex (co 0 * co 1) = x11 at a2 a4 b c ⊢
  --> x2 x4 x11 : ℝ;  a2 : ∀ (i : ZMod N), M.Ex (co i ^ 2) = x2;  a4 : ∀ (i : ZMod N), M.Ex (co i ^ 4) = x4
  --> b : ∀ (i : ZMod N), M.Ex (co i * co (i + 1)) = x11
  --> c : ∀ (i : ZMod N), M.Ex ((D i) ((D i) M.U)) - M.Ex ((D i) M.U * (D i) M.U) = (m + 2) * x2 + l * x4 - 2 * x11
  --> ⊢ M.E = ↑N * ((m + 2) * x2 + 3 * l / 4 * x4 - 2 * x11)
  simp only [R.V, ringV, map_sub, map_add, map_smul, map_sum, smul_eq_mul, a2, a4, b, c, M.Ex_one] at this
  --> this : M.E * 1 = ∑ x, ((m / 2 + 1) * x2 + l / 4 * x4 - x11) + 1 / 2 * ∑ x, ((m + 2) * x2 + l * x4 - 2 * x11)
  simp only [sum_const, card_univ, ZMod.card, nsmul_eq_mul] at this; /-> this : M.E * 1 = ↑N * ((m / 2 + 1) * x2 + l / 4 * x4 - x11) + 1 / 2 * (↑N * ((m + 2) * x2 + l * x4 - 2 * x11)) -/ linarith

def gen (M : Model (ZMod N)) (a : ℕ) : SF (ZMod N) := if gs a = 0 then mono (ga a) else D (gs a : ZMod N) M.U
def form (M : Model (ZMod N)) (f a b : ℕ) : ℝ := if f = 0 then M.Ex (gen M a * gen M b) else M.en (gen M a) (gen M b)

lemma form_eq (R : IsRing M m2 lam) (hN : nw ≤ N) (f) {a b} (ha : gs a + 1 < nw) (hb : gs b ≤ gs a) :
    form M f a b = ∑ t ∈ range (tn f a b), tc f a b t * M.Ex (mono fun i => te f a b t i) := by
  by_cases a0 : gs a = 0
  --> a0 : gs a = 0
  · have b0 : gs b = 0 := by omega
    by_cases f0 : f = 0 <;> simp only [form, gen, tn, tc, te, a0, b0, f0, if_true, if_false]
    --> f0 : f = 0
    --> ⊢ M.Ex (mono (ga a) * mono (ga b)) = ∑ x ∈ range 1, 1 * M.Ex (mono fun i => ga a i + ga b i)
    · simp [mono_mul]
    --> f0 : ¬f = 0
    --> ⊢ M.en (mono (ga a)) (mono (ga b)) = ∑ x ∈ range nw, ↑(ga a x) * ↑(ga b x) / 2 * M.Ex (mono fun i => ga a i - unit x i + (ga b i - unit x i))
    rw [Model.en, sum_div]
    --> ⊢ ∑ i, M.Ex ((D i) (mono (ga a)) * (D i) (mono (ga b))) / 2 = …
    refine (sum_of_injOn (fun i : ℕ => (i : ZMod N)) (fun i hi j hj => cast_inj' hN (by simpa using hi) (by simpa using hj))
      (fun _ _ => by simp) (fun x _ h => ?_) fun t h => ?_).symm
    --> x : ZMod N;  x✝ : x ∈ univ;  h : x ∉ (fun i => ↑i) '' ↑(range nw)
    --> ⊢ M.Ex ((D x) (mono (ga a)) * (D x) (mono (ga b))) / 2 = 0
    · rw [mono, D_prod _ fun i k e => h ⟨i, k, e⟩]; /-> ⊢ M.Ex (0 * (D x) (mono (ga b))) / 2 = 0 -/ simp
    --> t : ℕ;  h : t ∈ range nw
    --> ⊢ ↑(ga a t) * ↑(ga b t) / 2 * M.Ex (mono fun i => ga a i - unit t i + (ga b i - unit t i)) = M.Ex ((D ↑t) (mono (ga a)) * (D ↑t) (mono (ga b))) / 2
    · simp only [D_mono hN (mem_range.1 h), smul_mul_smul_comm, map_smul, mono_mul, smul_eq_mul]; /-> ⊢ … = ↑(ga a t) * ↑(ga b t) * M.Ex (mono fun i => ga a i - unit t i + (ga b i - unit t i)) / 2 -/ ring
  --> a0 : ¬gs a = 0
  have dV : D (gs a : ZMod N) M.V = ∑ t ∈ range 4, vc t • mono fun i => ve (gs a) t i := by
    obtain ⟨j, e⟩ := Nat.exists_eq_add_one_of_ne_zero a0
    --> j : ℕ;  e : gs a = j + 1
    rw [e] at ha ⊢
    --> ha : j + 1 + 1 < nw  ⊢ (D ↑(j + 1)) M.V = ∑ t ∈ range 4, vc t • mono fun i => ve (j + 1) t i
    simp [R.V, D_ringV, sum_range_succ, vc, ve, mono_unit (by omega : j < nw), mono_unit (by omega : j + 1 < nw),
      mono_unit (by omega : j + 2 < nw), mono_pow (by omega : j + 1 < nw), add_assoc (j : ZMod N), one_add_one_eq_two]
    --> ⊢ (m2 + 2) • co (↑j + 1) + lam • co (↑j + 1) ^ 3 - co (↑j + 2) - co ↑j = -co ↑j + (m2 + 2) • co (↑j + 1) + -co (↑j + 2) + lam • co (↑j + 1) ^ 3
    abel
  have hb' : gs b < nw := by omega
  by_cases b0 : gs b = 0 <;> by_cases f0 : f = 0 <;> simp only [form, gen, tn, tc, te, a0, b0, f0, if_true, if_false]
  --> b0 : gs b = 0;  f0 : f = 0
  --> ⊢ M.Ex ((D ↑(gs a)) M.U * mono (ga b)) = ∑ x ∈ range 1, ↑(ga b (gs a)) / 2 * M.Ex (mono fun i => ga b i - unit (gs a) i)
  · rw [mul_comm, by_parts (M.pol_H1 (mono_pol _)), D_mono hN (by omega)]; simp; /-> ⊢ ↑(ga b (gs a)) * … / 2 = ↑(ga b (gs a)) / 2 * M.Ex (mono fun i => ga b i - unit (gs a) i) -/ ring
  --> b0 : gs b = 0;  f0 : ¬f = 0
  --> ⊢ M.en ((D ↑(gs a)) M.U) (mono (ga b)) = ∑ x ∈ range 4, vc x * M.Ex (mono fun i => ga b i + ve (gs a) x i)
  · simp only [en_force (M.pol_H1 (mono_pol _)), dV, Finset.mul_sum, map_sum, mul_smul_comm, map_smul, mono_mul, smul_eq_mul]
  --> b0 : ¬gs b = 0;  f0 : f = 0
  --> ⊢ M.Ex ((D ↑(gs a)) M.U * (D ↑(gs b)) M.U) = ∑ x ∈ range 4, vc x * M.Ex (mono fun i => unit (gs b) i + ve (gs a) x i)
  · simp only [virial, ← mono_unit hb', dV, Finset.mul_sum, map_sum, mul_smul_comm, map_smul, mono_mul, smul_eq_mul]
  --> b0 : ¬gs b = 0;  f0 : ¬f = 0
  --> ⊢ M.en ((D ↑(gs a)) M.U) ((D ↑(gs b)) M.U) = ∑ x ∈ range 4, vc x * ↑(ve (gs a) x (gs b)) / 2 * M.Ex (mono fun i => ve (gs a) x i - unit (gs b) i)
  · rw [en_force (M.dom_H1 (M.force_dom _)), mul_comm, by_parts (M.pol_H1 (D_pol M.pol _))]
    --> ⊢ M.Ex ((D ↑(gs b)) ((D ↑(gs a)) M.V)) / 2 = …
    simp only [dV, map_sum, map_smul, D_mono hN hb', smul_eq_mul, sum_div]
    --> ⊢ ∑ i ∈ range 4, vc i * (↑(ve (gs a) i (gs b)) * M.Ex (mono fun i_1 => ve (gs a) i i_1 - unit (gs b) i_1)) / 2 = …
    exact sum_congr rfl fun _ _ => by ring

theorem energy_bound (F : Facts) (R : IsRing M m2 lam) (hκ : M.κ = kappa) (hL : Numerics.L ≤ N) : N * elow ≤ M.E := by
  obtain ⟨-, ⟨w3, hN, m4, hg⟩, ps, terms, first, ev, -⟩ := F
  --> w3 : 3 ≤ nw;  hN : nw ≤ L;  m4 : 4 ≤ nm;  hg : ∀ a < ng, gs a + 1 < nw
  --> ps : ∀ f < 2, psd ng fun a b => Z f a b
  --> terms : ∀ f < 2, ∀ a < ng, ∀ b < ng, zz f a b = 0 ∨ ∀ t < tn f a b, tc f a b t = 0 ∨ idx f a b t < nm ∧ ∀ i < sh f a b t + nw, (if i < nw then te f a b t i else 0) = if i < sh f a b t then 0 else mo (idx f a b t) (i - sh f a b t)
  --> first : ∀ i < nw, mo 0 i = 0 ∧ mo 1 i = 2 * unit 0 i ∧ mo 2 i = 4 * unit 0 i ∧ mo 3 i = unit 0 i + unit 1 i
  --> ev : ∀ k < nm, deg k % 2 = 0
  replace hN := hN.trans hL
  --> hN : nw ≤ N
  have H : ∀ a, M.H1 (gen M a) := fun a => by
    --> a : ℕ  ⊢ M.H1 (gen M a)
    unfold gen; split; /-> h✝ : gs a = 0  ⊢ M.H1 (mono (ga a)) -/ exacts [M.pol_H1 (mono_pol _), M.dom_H1 (M.force_dom _)]
  have pos : ∀ f < 2, 0 ≤ ∑ a ∈ range ng, ∑ b ∈ range ng, zz f a b * form M f a b := fun f hf => by
    --> f : ℕ;  hf : f < 2  ⊢ 0 ≤ ∑ a ∈ range ng, ∑ b ∈ range ng, zz f a b * form M f a b
    have p : ∀ p : ℕ → SF (ZMod N), (∀ a, p a ∈ L2 M.μ) → 0 ≤ ∑ a ∈ range ng, ∑ b ∈ range ng, Z f a b * M.Ex (p a * p b) := fun p h => by
      --> p : ℕ → SF (ZMod N);  h : ∀ (a : ℕ), p a ∈ L2 M.μ
      --> ⊢ 0 ≤ ∑ a ∈ range ng, ∑ b ∈ range ng, Z f a b * M.Ex (p a * p b)
      refine (integral_nonneg (μ := M.μ) fun x => ps f hf fun a => p a x).trans_eq ?_
      --> ⊢ ∫ (x : ZMod N → ℝ), ∑ i ∈ range ng, ∑ j ∈ range ng, (p i) x * (fun a b => Z f a b) i j * (p j) x ∂M.μ = …
      simp only [mul_comm (p _ _) (Z _ _ _), mul_assoc]
      --> ⊢ ∫ (x : ZMod N → ℝ), ∑ x_1 ∈ range ng, ∑ x_2 ∈ range ng, Z f x_1 x_2 * ((p x_1) x * (p x_2) x) ∂M.μ = …
      rw [integral_finsetSum _ fun a _ => integrable_finsetSum _ fun b _ => (L2_mul (h a) (h b)).const_mul _]
      --> ⊢ ∑ i ∈ range ng, ∫ (a : ZMod N → ℝ), ∑ i_1 ∈ range ng, Z f i i_1 * ((p i) a * (p i_1) a) ∂M.μ = …
      exact sum_congr rfl fun a _ => (integral_finsetSum _ fun b _ => (L2_mul (h a) (h b)).const_mul _).trans
        (sum_congr rfl fun b _ => by rw [integral_const_mul, M.Ex_mul (h a) (h b)])
    refine le_trans (b := ∑ a ∈ range ng, ∑ b ∈ range ng, Z f a b * form M f a b) ?_ ?_
    --> ⊢ 0 ≤ ∑ a ∈ range ng, ∑ b ∈ range ng, Z f a b * form M f a b
    · unfold form; split
      --> h✝ : f = 0  ⊢ 0 ≤ ∑ x ∈ range ng, ∑ x_1 ∈ range ng, Z f x x_1 * M.Ex (gen M x * gen M x_1)
      · exact p _ fun a => (H a).1
      --> h✝ : ¬f = 0  ⊢ 0 ≤ ∑ x ∈ range ng, ∑ x_1 ∈ range ng, Z f x x_1 * M.en (gen M x) (gen M x_1)
      simp only [Model.en, ← mul_div_assoc, ← sum_div, Finset.mul_sum, sum_comm (s := range ng) (t := (univ : Finset (ZMod N)))]
      --> ⊢ 0 ≤ (∑ y, ∑ x ∈ range ng, ∑ x_1 ∈ range ng, Z f x x_1 * M.Ex ((D y) (gen M x) * (D y) (gen M x_1))) / 2
      exact div_nonneg (sum_nonneg fun i _ => p _ fun a => (H a).2 i) two_pos.le
    --> ⊢ ∑ a ∈ range ng, ∑ b ∈ range ng, Z f a b * form M f a b ≤ …
    simp only [sum_range]
    --> ⊢ ∑ i, ∑ i_1, Z f ↑i ↑i_1 * form M f ↑i ↑i_1 ≤ ∑ i, ∑ i_1, zz f ↑i ↑i_1 * form M f ↑i ↑i_1
    refine sym_sum_le fun a b => ?_
    --> a b : Fin ng
    --> ⊢ Z f ↑a ↑b * form M f ↑a ↑b + Z f ↑b ↑a * form M f ↑b ↑a ≤ zz f ↑a ↑b * form M f ↑a ↑b + zz f ↑b ↑a * form M f ↑b ↑a
    rw [show form M f b a = form M f a b by simp only [form, Model.en, mul_comm]]
    --> ⊢ Z f ↑a ↑b * form M f ↑a ↑b + Z f ↑b ↑a * form M f ↑a ↑b ≤ zz f ↑a ↑b * form M f ↑a ↑b + zz f ↑b ↑a * form M f ↑a ↑b
    unfold zz; /-> ⊢ … ≤ ((Z f ↑a ↑b + Z f ↑b ↑a) * if gs ↑a = gs ↑b then 1 / 2 else ↑(if gs ↑b < gs ↑a then 1 else 0)) * form M f ↑a ↑b + ((Z f ↑b ↑a + Z f ↑a ↑b) * if gs ↑b = gs ↑a then 1 / 2 else ↑(if gs ↑a < gs ↑b then 1 else 0)) * form M f ↑a ↑b -/ split_ifs <;> first | omega | (push_cast; linarith)
  have key : ∀ f < 2, ∀ a < ng, ∀ b < ng, ∑ k ∈ range nm, (if zz f a b = 0 then 0 else ∑ t ∈ range (tn f a b),
      if idx f a b t = k then zz f a b * tc f a b t else 0) * M.Ex (mono (mo k)) = zz f a b * form M f a b := fun f hf a ha b hb => by
    --> f : ℕ;  hf : f < 2;  a : ℕ;  ha : a < ng;  b : ℕ;  hb : b < ng
    --> ⊢ ∑ k ∈ range nm, (if zz f a b = 0 then 0 else ∑ t ∈ range (tn f a b), if idx f a b t = k then zz f a b * tc f a b t else 0) * M.Ex (mono (mo k)) = zz f a b * form M f a b
    by_cases z : zz f a b = 0
    --> z : zz f a b = 0
    · simp [z]
    --> z : ¬zz f a b = 0
    simp only [z, if_false, Finset.sum_mul]
    --> ⊢ ∑ x ∈ range nm, ∑ i ∈ range (tn f a b), (if idx f a b i = x then zz f a b * tc f a b i else 0) * M.Ex (mono (mo x)) = zz f a b * form M f a b
    rw [form_eq R hN f (hg a ha) (not_lt.1 fun h => z (by simp [zz, h.ne, h.not_gt])), sum_comm, Finset.mul_sum]
    --> ⊢ ∑ y ∈ range (tn f a b), ∑ x ∈ range nm, (if idx f a b y = x then zz f a b * tc f a b y else 0) * M.Ex (mono (mo x)) = ∑ i ∈ range (tn f a b), zz f a b * (tc f a b i * M.Ex (mono fun i_1 => te f a b i i_1))
    refine sum_congr rfl fun t ht => ?_
    --> t : ℕ;  ht : t ∈ range (tn f a b)
    --> ⊢ ∑ x ∈ range nm, (if idx f a b t = x then zz f a b * tc f a b t else 0) * M.Ex (mono (mo x)) = zz f a b * (tc f a b t * M.Ex (mono fun i => te f a b t i))
    rcases (terms f hf a ha b hb).resolve_left z t (mem_range.1 ht) with h | ⟨h, k⟩
    --> h : tc f a b t = 0
    · simp [h]
    --> h : idx f a b t < nm
    --> k : ∀ i < sh f a b t + nw, (if i < nw then te f a b t i else 0) = if i < sh f a b t then 0 else mo (idx f a b t) (i - sh f a b t)
    rw [mono_shift k, (R.τ_Ex _ (M.pol_int (mono_pol _))).2]; /-> ⊢ … = zz f a b * (tc f a b t * M.Ex (mono (mo (idx f a b t)))) -/ simp [h, mul_assoc]
  rw [R.energy]; gcongr
  --> ⊢ elow ≤ (m2 + 2) * M.Ex (co 0 ^ 2) + 3 * lam / 4 * M.Ex (co 0 ^ 4) - 2 * M.Ex (co 0 * co 1)
  refine le_trans (b := ∑ k ∈ range nm, slack k * M.Ex (mono (mo k))) (sum_le_sum fun k hk => ?_) ?_
  --> k : ℕ;  hk : k ∈ range nm
  --> ⊢ (if k = 0 then slack k else -(|slack k| * Numerics.box k)) ≤ slack k * M.Ex (mono (mo k))
  · split_ifs with h
    --> h : k = 0  ⊢ slack k ≤ slack k * M.Ex (mono (mo k))
    · rw [h, mono_congr fun i k => (first i k).1]; /-> ⊢ slack 0 ≤ slack 0 * M.Ex (mono fun i => 0) -/ simp [mono]
    --> h : ¬k = 0  ⊢ -(|slack k| * Numerics.box k) ≤ slack k * M.Ex (mono (mo k))
    refine le_trans (neg_le_neg ?_) (neg_abs_le _)
    --> ⊢ |slack k * M.Ex (mono (mo k))| ≤ |slack k| * Numerics.box k
    rw [abs_mul, Numerics.box, ← hκ]; gcongr
    --> ⊢ |M.Ex (mono (mo k))| ≤ ↑nw * ∏ j ∈ range (deg k / 2), (2 * ↑j + 1) / (2 * M.κ)
    exact R.box (by omega) (show deg k = _ by have := ev k (mem_range.1 hk); /-> this : deg k % 2 = 0 -/ omega)
  --> ⊢ ∑ k ∈ range nm, slack k * M.Ex (mono (mo k)) ≤ …
  simp only [slack, sub_mul, sum_sub_distrib]
  --> ⊢ ∑ x ∈ range nm, (if x = 1 then m2 + 2 else if x = 2 then 3 * lam / 4 else if x = 3 then -2 else 0) * M.Ex (mono (mo x)) - ∑ x ∈ range nm, (∑ f ∈ range 2, ∑ a ∈ range ng, ∑ b ∈ range ng, if zz f a b = 0 then 0 else ∑ t ∈ range (tn f a b), if idx f a b t = x then zz f a b * tc f a b t else 0) * M.Ex (mono (mo x)) ≤ …
  refine (sub_le_self _ ?_).trans_eq ?_
  --> ⊢ 0 ≤ ∑ x ∈ range nm, (∑ f ∈ range 2, ∑ a ∈ range ng, ∑ b ∈ range ng, if zz f a b = 0 then 0 else ∑ t ∈ range (tn f a b), if idx f a b t = x then zz f a b * tc f a b t else 0) * M.Ex (mono (mo x))
  · simp only [Finset.sum_mul]
    --> ⊢ 0 ≤ ∑ x ∈ range nm, ∑ x_1 ∈ range 2, ∑ x_2 ∈ range ng, ∑ i ∈ range ng, (if zz x_1 x_2 i = 0 then 0 else ∑ t ∈ range (tn x_1 x_2 i), if idx x_1 x_2 i t = x then zz x_1 x_2 i * tc x_1 x_2 i t else 0) * M.Ex (mono (mo x))
    rw [sum_comm]
    --> ⊢ 0 ≤ ∑ y ∈ range 2, ∑ x ∈ range nm, ∑ x_1 ∈ range ng, ∑ i ∈ range ng, (if zz y x_1 i = 0 then 0 else ∑ t ∈ range (tn y x_1 i), if idx y x_1 i t = x then zz y x_1 i * tc y x_1 i t else 0) * M.Ex (mono (mo x))
    refine sum_nonneg fun f hf => (pos f (mem_range.1 hf)).trans_eq ?_
    --> f : ℕ;  hf : f ∈ range 2
    --> ⊢ ∑ a ∈ range ng, ∑ b ∈ range ng, zz f a b * form M f a b = ∑ x ∈ range nm, ∑ x_1 ∈ range ng, ∑ i ∈ range ng, (if zz f x_1 i = 0 then 0 else ∑ t ∈ range (tn f x_1 i), if idx f x_1 i t = x then zz f x_1 i * tc f x_1 i t else 0) * M.Ex (mono (mo x))
    rw [sum_comm (s := range nm)]
    --> ⊢ … = ∑ y ∈ range ng, ∑ x ∈ range nm, ∑ i ∈ range ng, (if zz f y i = 0 then 0 else ∑ t ∈ range (tn f y i), if idx f y i t = x then zz f y i * tc f y i t else 0) * M.Ex (mono (mo x))
    refine sum_congr rfl fun a ha => ?_
    --> a : ℕ;  ha : a ∈ range ng
    --> ⊢ … = ∑ x ∈ range nm, ∑ i ∈ range ng, (if zz f a i = 0 then 0 else ∑ t ∈ range (tn f a i), if idx f a i t = x then zz f a i * tc f a i t else 0) * M.Ex (mono (mo x))
    rw [sum_comm (s := range nm)]
    --> ⊢ … = ∑ y ∈ range ng, ∑ x ∈ range nm, (if zz f a y = 0 then 0 else ∑ t ∈ range (tn f a y), if idx f a y t = x then zz f a y * tc f a y t else 0) * M.Ex (mono (mo x))
    exact sum_congr rfl fun b hb => (key f (mem_range.1 hf) a (mem_range.1 ha) b (mem_range.1 hb)).symm
  --> ⊢ ∑ x ∈ range nm, (if x = 1 then m2 + 2 else if x = 2 then 3 * lam / 4 else if x = 3 then -2 else 0) * M.Ex (mono (mo x)) = (m2 + 2) * M.Ex (co 0 ^ 2) + 3 * lam / 4 * M.Ex (co 0 ^ 4) - 2 * M.Ex (co 0 * co 1)
  rw [← sum_subset (range_subset_range.2 m4) fun k _ h => by
    --> k : ℕ;  x✝ : k ∈ range nm;  h : k ∉ range 4
    --> ⊢ (if k = 1 then m2 + 2 else if k = 2 then 3 * lam / 4 else if k = 3 then -2 else 0) * M.Ex (mono (mo k)) = 0
    rw [mem_range] at h; /-> h : ¬k < 4 -/ rw [if_neg (by omega), if_neg (by omega), if_neg (by omega), zero_mul]]
  --> ⊢ ∑ x ∈ range 4, … = …
  have w0 : 0 < nw := by omega
  simp [sum_range_succ, mono_congr fun i k => (first i k).2.1, mono_congr fun i k => (first i k).2.2.1,
    mono_congr fun i k => (first i k).2.2.2, mono_pow w0, ← mono_mul, mono_unit w0, mono_unit (by omega : 1 < nw), sub_eq_add_neg]

end Gap
end

namespace Gap
open Filter Numerics

theorem enclosure (F : Facts) {a b : ℝ} (h : a ≤ lo ∧ hi ≤ b) : Claim a ∧ ¬Claim b := by
  have hm : m2 = massSquared := by norm_num [m2, massSquared]
  have hl : lam = quartic := by norm_num [lam, quartic]
  obtain ⟨st, -, -, -, -, -, σ0, G, sp, bl, q, N, T, W, fin, -⟩ := id F
  --> st : 0 < kappa ∧ 0 < bend ∧ 0 < lam ∧ kappa ^ 2 ≤ m2 + 3 * bend / (2 * √(kappa ^ 2 + 2)) ∧ bend * (2 + 5 * bend / (4 * √(kappa ^ 2 + 2) ^ 3)) ≤ lam
  --> σ0 : 0 < sig ∧ ∀ j < loc, ∀ n < nh, (j + n) % 2 = 0 ∨ hu j n = 0
  --> G : ∀ P < 3, ∀ Q < 3, ∀ j < 2 * half P, ∀ k < 2 * half Q, (P + Q + k + j) % 2 = 0 ∨ O P Q j k = 0
  --> sp : ∀ a < bond, ∀ j < 2 * loc, ∀ s < 2, used j s a ≤ hd ∧ (∀ c < hd, c < used j s a ∨ Mc j s a c = 0) ∧ ∀ b < a + 1, used j s a ≤ reach j b
  --> bl : bond = nz * nb
  --> q : nl ≤ loc ∧ qq ≤ 1 ∧ eta * chain * (3 + growth) ≤ 1 ∧ ∀ P < 3, ∀ Q < 3, size P Q ≤ eb
  --> N : ∀ s < 2, er < nrm s
  --> W : mid + span < L ∧ span ≤ mid ∧ vv 0 = 1 ∧ vv (L - 1) = 1 ∧ ww 0 ≤ om ∧ ww (L - 1) ≤ om ∧ ∀ i < L, 0 < ww i ∧ ww i ≤ 1 ∧ 0 < vv i ∧ vv i ≤ 1 ∧ (i < mid ∨ mid + span < i ∨ ww i = 1) ∧ (mid - span ≤ i ∧ i < mid + span ∨ vv i = 1) ∧ ww ((i + 1) % L) + ww ((i + L - 1) % L) ≤ bb * ww i ∧ 1 / ww ((i + 1) % L) + 1 / ww ((i + L - 1) % L) ≤ bb * (1 / ww i) ∧ vv ((i + 1) % L) + vv ((i + L - 1) % L) ≤ bb * vv i
  --> fin : 0 < kw ∧ kw ≤ kappa ∧ 1 / kw ≤ KK ∧ 1 ≤ KK ∧ 1 ≤ zr ∧ 0 ≤ lo ∧ lo < gl ∧ gh < hi ∧ err < (zr + kw) / (zr + lo) - (zr + kw) / (zr + gl) ∧ err < (zr + kw) / (zr + gh) - (zr + kw) / (zr + hi)
  have L2 : 2 ≤ L := Nat.le_add_left _ _
  obtain ⟨M, R, hκ⟩ := exists_ring (m := m2) (l := lam) (κ := kappa) (β := bend) st L2
  --> M : Model (ZMod L);  R : IsRing M m2 lam;  hκ : M.κ = kappa
  obtain ⟨Δ, ℓ, S⟩ := R.spec
  --> Δ : ℝ;  ℓ : SF (ZMod L) →ₗ[ℝ] ℝ;  S : Spec M Δ ℓ
  obtain ⟨Ψ0, Ψ1, t0, t1, ev, inv, l2, hP, hT⟩ := trial_states σ0 ⟨G, sp, bl, tra_field σ0⟩ q N T.2.2.2.2.2.1
  --> Ψ0 Ψ1 : SF (ZMod L);  t0 : Trial (ringV m2 lam L) Ψ0 (↑L * (e0 + move 0)) aa (spread 0)
  --> t1 : Trial (ringV m2 lam L) Ψ1 (↑L * (e0 + move 0) + gap) aa (spread 1);  ev : flp Ψ0 = Ψ0
  --> inv : Ψ1 ∈ Sect L;  l2 : co 0 * Ψ1 ∈ Gap.L2 volume
  --> hP : ∫ (x : ZMod L → ℝ), (co 0 * Ψ1) x * (co 0 * Ψ1) x ≤ PP
  --> hT : TT ≤ ∫ (x : ZMod L → ℝ), Ψ0 x * (co 0 * Ψ1) x
  rw [← R.V] at t0 t1
  --> t0 : Trial M.V Ψ0 (↑L * (e0 + move 0)) aa (spread 0)
  --> t1 : Trial M.V Ψ1 (↑L * (e0 + move 0) + gap) aa (spread 1)
  have ok : TempleOK L kappa gap aa (spread 0) (spread 1) XX YY eps0 eps1 PP TT ss cc := T
  have fo : FiniteOK L nr kappa kw KK zr om (vv mid) gl gh lo hi err := by
    obtain ⟨a, b, c, d, e, f, g, h, i⟩ := fin
    --> h✝ : a✝ ≤ lo ∧ hi ≤ b✝;  a : 0 < kw;  b : kw ≤ kappa;  c : 1 / kw ≤ KK;  d : 1 ≤ KK;  e : 1 ≤ zr
    --> f : 0 ≤ lo;  g : lo < gl;  h : gh < hi
    --> i : err < (zr + kw) / (zr + lo) - (zr + kw) / (zr + gl) ∧ err < (zr + kw) / (zr + gh) - (zr + kw) / (zr + hi)
    exact ⟨a, b, c, d, e, f, g, h, le_of_eq (by rw [err]), i⟩
  rw [← hκ] at ok fo
  --> ok : TempleOK L M.κ gap aa (spread 0) (spread 1) XX YY eps0 eps1 PP TT ss cc
  --> fo : FiniteOK L nr M.κ kw KK zr om (vv mid) gl gh lo hi err
  have small := S.temple R t0 t1 ev inv l2 hP hT (by unfold XX; linarith [energy_bound F R hκ le_rfl]) ok
  --> small : gap - aa - eps1 ≤ Δ ∧ Δ ≤ gap + eps0 + aa
  have big : ∀ L' ≥ L, ∀ [NeZero L'], ClaimAt L' a ∧ ¬ClaimAt L' b := fun L' hL _ => by
    --> L' : ℕ;  hL : L' ≥ L;  x✝ : NeZero L'  ⊢ ClaimAt L' a ∧ ¬ClaimAt L' b
    obtain ⟨M', R', hκ'⟩ := exists_ring (m := m2) (l := lam) (κ := kappa) (β := bend) st (L2.trans hL)
    --> M' : Model (ZMod L');  R' : IsRing M' m2 lam;  hκ' : M'.κ = kappa
    obtain ⟨Δ', ℓ', S'⟩ := R'.spec
    --> Δ' : ℝ;  ℓ' : SF (ZMod L') →ₗ[ℝ] ℝ;  S' : Spec M' Δ' ℓ'
    have := finite_size R R' hL (hκ'.trans hκ.symm) S S' (w := ww) (v := vv) (by rw [hκ]; exact W) fo small
    --> this : lo < Δ' ∧ Δ' < hi
    rw [hm, hl] at R'
    --> R' : IsRing M' massSquared quartic
    exact ⟨S'.claim R' (h.1.trans_lt this.1), S'.not_claim R' (this.2.trans_le h.2)⟩
  refine ⟨eventually_atTop.2 ⟨L, fun L' hL _ => (big L' hL).1⟩, fun c => ?_⟩
  --> c : Claim b  ⊢ False
  obtain ⟨L', c, hL⟩ := (Eventually.and c (eventually_ge_atTop L)).exists
  --> L' : ℕ
  --> c : ∀ [inst : NeZero L'], ∃ ψ, IsState L' ψ ∧ ∀ (χ : (ZMod L' → ℝ) → ℝ), IsState L' χ → ∫ (φ : ZMod L' → ℝ), ψ φ * χ φ = 0 → energy ψ + b ≤ energy χ
  --> hL : L ≤ L'
  have : NeZero L' := ⟨by omega⟩
  exact (big L' hL).2 c

end Gap

theorem main : Facts → Claim (1.4037828687990587388087696271253559812372673290422753) ∧ ¬Claim (1.4037828687990587388087696271253559812372673290488045) :=
  fun F => Gap.enclosure F F.2.2.2.2.2.2.2.2.2.2.2.2.2.2.2.1
```
